# Sherrington–Kirkpatrick spin glass in a field: bounds proved in Lean

## Problem

I want a rigorous lower bound on the ground-state energy per spin of the Sherrington–Kirkpatrick spin glass in a magnetic field. It has N classical spins sᵢ = ±1, and each pair has its own coupling Jᵢⱼ, an independent Gaussian of mean 0 and variance 1. The energy is minus the sum of Jᵢⱼ sᵢsⱼ/√N over all pairs, minus h Σᵢ sᵢ, with h = 0.3. The bound is on the least energy per spin, averaged over the couplings, in the limit of large N. The known value, from my own evaluation of Parisi's formula, is -0.8054168.

## Result

The exact value is -0.80541681426032864158943739792289580868022882674473933821091441423279991431932… The proved lower and upper bounds agree to 332 decimal places. The bounds differ by 3.7e-333 of the size of the lower one. The known value quoted above is only approximate.

## The claim in Lean 4

```lean
import Mathlib

open MeasureTheory

/-- The magnetic field. -/
noncomputable def field : ℝ := 0.3

/-- The value of an Ising spin. -/
def spin (up : Bool) : ℝ := if up then 1 else -1

/-- The energy of the spins `s`, if each pair `j < i` has the coupling `J (i, j)`. -/
noncomputable def energy {N : ℕ} (J : Fin N × Fin N → ℝ) (s : Fin N → Bool) : ℝ :=
  -∑ i, spin (s i) * (field + ∑ j ∈ Finset.Iio i, J (i, j) * spin (s j) / √N)

/-- The law of the couplings: independent Gaussians of mean 0 and variance 1. -/
noncomputable def couplings (N : ℕ) : Measure (Fin N × Fin N → ℝ) :=
  Measure.pi fun _ => ProbabilityTheory.gaussianReal 0 1

/-- For every large enough number of spins, the mean of the least energy per spin is at least
`bound`. -/
def Claim (bound : ℝ) : Prop :=
  ∀ᶠ N : ℕ in Filter.atTop, N * bound ≤ ∫ J, (⨅ s, energy J s) ∂couplings N
```

## Numerical facts

These assertions were checked in ball arithmetic. The proof assumes them, as the proposition `Facts` about exact real numbers, with their definitions in the namespace `Numerics`. A body of `...` stands for an array in the certificate.

```python
bits = 1216
# ======================================================================================================
# This part only unpacks data.npz into exact dyadic coefficients, `stored`. The proof never looks at how:
# all that it needs to know about them is asserted in the second part.
# ======================================================================================================
def counts(i: Nat) -> Nat: ...
def floats(i: Nat) -> Real: ...
def sOffset(k: Nat) -> Real: ...
def xE(j: Nat) -> Real: ...
def dD(g: Nat, k: Nat) -> Nat: ...
def dn(g: Nat, j: Nat) -> Nat: ...
def mT(k: Nat) -> Nat: ...
def mX(j: Nat) -> Nat: ...
def col(f: Nat, j: Nat) -> Nat: ...
def colF(i: Nat) -> Nat: ...
def colJ(i: Nat) -> Nat: ...
def colB(i: Nat) -> Nat: ...
def colP(i: Nat) -> Nat: ...
def dropped(p: Nat) -> Nat: ...
def basis(g: Nat, i: Nat) -> Real: ...
def inSize(g: Nat, i: Nat) -> Nat: ...
def place(i: Nat) -> Nat: ...
def scale(i: Nat) -> Nat: ...
def outScale(g: Nat, j: Nat) -> Nat: ...
def slot(g: Nat, j: Nat, b: Nat) -> Nat: ...
def share(k: Nat, j: Nat) -> Real: ...
def lowByte(i: Nat) -> Nat: ...
def highByte(i: Nat) -> Nat: ...
def word(i: Nat) -> Nat: ...

nK = counts(0)
nJ = counts(1)
nA = counts(2)
nCol = counts(3)
nMax = counts(4)
mMax = counts(5)
mXMax = counts(6)
nInit = counts(7)
nTaylor = counts(8)
iMean = counts(9)
nRows = counts(11)
nWide = counts(12)
nDeep = counts(13)
jTaylor = counts(14)
inRows = max(inSize(0, 0), inSize(1, 0))
inCols = max(inSize(0, 1), inSize(1, 1))
eps = floats(0)
tRamp = floats(1)
bMean = floats(2)
hShift = floats(3)

@table(4096)
def two(i: Nat) -> Real:
    return real(2) ** i
def coarse(p: Nat) -> Real:
    return 0 if dropped(p) == 0 else two(dropped(p))
def shorten(x: Real) -> Real:
    return x + coarse(3) - coarse(3)

# A stream of integers of varying length.
@table(place(6))
def lastWidth(i: Nat) -> Nat:
    return (0 if i == 0 else lastWidth(i - 1)) + (2176 if highByte(i) == 0 else lowByte(i) + 256 * highByte(i)) - 2176
def width(i: Nat) -> Nat:
    return 0 if highByte(i) == 0 else lastWidth(i)
@table(place(6))
def position(i: Nat) -> Nat:
    return 0 if i == 0 else position(i - 1) + width(i - 1)
def bitsAt(i: Nat, n: Nat) -> Nat:
    return (word(i // 32) + 4294967296 * word(i // 32 + 1)) // 2 ** (i % 32) % 2 ** min(n, 32)
@table(place(6))
def integer(i: Nat) -> Real:
    return 0 if width(i) == 0 else (1 - 2.0 * bitsAt(position(i), 1)) * (two(width(i) - 1) + sum(
        bitsAt(position(i) + 1 + 32 * l, width(i) - 1 - 32 * l) * two(32 * l) for l in range((width(i) + 30) // 32)))
def number(part: Nat, i: Nat) -> Real:
    return integer(place(part) + i) / two(scale(part))
def sE(k: Nat) -> Real:
    return number(3, 0) + sOffset(k)

# Rounding, by comparisons.
def search(x: Real, lo: Nat, step: Nat) -> Nat:
    return lo if step == 0 else search(x, lo if x < lo + step else lo + step, step // 2)
def floorOf(x: Real, n: Nat) -> Real:
    high = 0 if n == 0 else 0 if x < 4294967296 else floorOf(x / 4294967296, n - 1) * 4294967296
    return high + search(x - high, 0, 2147483648)
def rounded(x: Real, n: Nat) -> Real:
    y = floorOf(abs(x) * two(n) + 0.49, 100) / two(n)
    return 0 if y == 0 else y if 0 < x else -y

# Rows are the pairs (slab, degree in u), and columns are the pairs (panel, degree in v).
@table(6, nK + 1)
def row0(g: Nat, k: Nat) -> Nat:
    return sum(dD(g, l) for l in range(k))
@table(6, nJ + 1)
def col0(g: Nat, j: Nat) -> Nat:
    return sum(dn(g, l) for l in range(j))
@table(2, nRows)
def slabOf(g: Nat, r: Nat) -> Nat:
    return sum(1 if row0(g, k + 1) <= r else 0 for k in range(nK))
@table(2, nWide)
def panelOf(g: Nat, c: Nat) -> Nat:
    return sum(1 if col0(g, j + 1) <= c else 0 for j in range(nJ))

# The data for phi - E|xi + Z| and for p are double Chebyshev series in stretched variables, which need fewer terms.
# Each matrix of coefficients is stored as a sum of products.
def chebT(b: Nat, x: Real) -> Real:
    return cos(b * (pi / 2 - arcsin(x))) if -1 < x else (-1) ** b * ((sqrt(x * x - 1) - x) ** b + 1 / (sqrt(x * x - 1) - x) ** b) / 2
def gauss(n: Nat, b: Nat, i: Nat) -> Real:
    return cos(b * (2 * i + 1) * pi / (2 * n))
def arsinh(x: Real) -> Real:
    return log(x + sqrt(x * x + 1))
def xiOf(g: Nat, j: Nat, i: Nat) -> Real:
    return xE(j) + (xE(j + 1) - xE(j)) * (1 + gauss(dn(g, j), 1, i)) / 2
def lastPanel(g: Nat) -> Nat:
    return nA - 1 if g == 0 else nJ - 2
def stretchS(g: Nat, s: Real) -> Real:
    return log(1 + s / basis(g, 2)) + basis(g, 3) * log(1 + s / basis(g, 4)) + basis(g, 5) * log(1 + s / basis(g, 6))
def stretchX(g: Nat, x: Real) -> Real:
    return arsinh(x / basis(g, 9)) + basis(g, 10) * arsinh(x / basis(g, 11))
@table(2, nRows)
def angle(g: Nat, r: Nat) -> Real:
    k = min(slabOf(g, r), nK - 1)
    s = sOffset(k) + (sOffset(k + 1) - sOffset(k)) * (1 + gauss(dD(g, k), 1, r - row0(g, k))) / 2
    return 0 if basis(g, 0) < s else pi / 2 - arcsin(
        sin(basis(g, 1) * (2 * stretchS(g, s) / stretchS(g, basis(g, 0)) - 1)) / sin(basis(g, 1)))
@table(2, nRows, inRows)
def timeBasis(g: Nat, r: Nat, a: Nat) -> Real:
    return shorten(cos(a * angle(g, r))) if a < inSize(g, 0) and r < row0(g, nK) else 0
@table(2, nWide)
def abscissa(g: Nat, c: Nat) -> Real:
    j = panelOf(g, c)
    return 0 if lastPanel(g) < j + g else 1 - 2 * (
        sin(basis(g, 8) * stretchX(g, xiOf(g, j, c - col0(g, j))) / stretchX(g, basis(g, 7))) / sin(basis(g, 8))) ** 2
@table(2, inCols, nWide)
def spaceBasis(g: Nat, b: Nat, c: Nat) -> Real:
    return 0 if lastPanel(g) < panelOf(g, c) + g else shorten(chebT(b, abscissa(g, c)))
@table(2, nK + nJ, 4 * max(nDeep, nMax))
def roots(g: Nat, l: Nat, i: Nat) -> Real:
    n = dD(g, l) if l < nK else dn(g, l - nK)
    return shorten(gauss(n, i, 0) * 2 / n) if i < 4 * n else 0
@table(2, inCols, nWide)
def spaceFolded(g: Nat, b: Nat, c: Nat) -> Real:
    j = min(panelOf(g, c), nJ - 1)
    d = col0(g, j) + col0(g, j + 1) - 1 - c
    return spaceBasis(g, b, c) if c == d else spaceBasis(g, b, d) + spaceBasis(g, b, c) if c < d else spaceBasis(g, b, d) - spaceBasis(g, b, c)
@table(2, nWide, inCols)
def spaceMatrix(g: Nat, c: Nat, b: Nat) -> Real:
    j = min(panelOf(g, c), nJ - 1)
    n = dn(g, j)
    d = c - col0(g, j)
    return 0 if lastPanel(g) < j + g or inSize(g, 1) <= b else rounded(sum(
        spaceFolded(g, b, col0(g, j) + (i if d % 2 == 0 else n - 1 - i)) * roots(g, nK + j, d * (2 * i + 1) % (4 * n))
        for i in range((n + 1 - d % 2) // 2)) / (2 if d == 0 else 1), outScale(g, j))
@table(nWide)
def plainValue(c: Nat) -> Real:
    j = min(panelOf(0, c), nJ - 1)
    x = xiOf(0, j, c - col0(0, j))
    return x * erf(x / sqrt(2)) + sqrt(2 / pi) * exp(-x * x / 2)
@table(nWide)
def plain(c: Nat) -> Real:
    j = min(panelOf(0, c), nJ - 1)
    d = c - col0(0, j)
    return sum(plainValue(col0(0, j) + i) * roots(0, nK + j, d * (2 * i + 1) % (4 * dn(0, j))) for i in range(dn(0, j))) / (2 if d == 0 else 1)

@table(2, inCols, max(inSize(0, 2), inSize(1, 2)))
def spaceFactor(g: Nat, b: Nat, l: Nat) -> Real:
    return shorten(integer(place(g) + inSize(g, 2) * (1 + inSize(g, 0)) + l * inSize(g, 1) + b) / integer(place(g) + l)) if b < inSize(g, 1) and l < inSize(g, 2) else 0
@table(2, inCols, inRows)
def inSeries(g: Nat, b: Nat, a: Nat) -> Real:
    i = place(g) + inSize(g, 2) + a
    n = inSize(g, 0)
    return rounded(sum(integer(i + l * n) * spaceFactor(g, b, l) for l in range(inSize(g, 2))), 2) if a < n else 0
def inLength(g: Nat, b: Nat, n: Nat) -> Nat:
    return 0 if n == 0 else n if 4 < abs(inSeries(g, b, n - 1)) else inLength(g, b, n - 1)
@table(2, inCols)
def inLengths(g: Nat, b: Nat) -> Nat:
    return inLength(g, b, inSize(g, 0)) if b < inSize(g, 1) else 0
@table(2, nRows, inCols)
def atNodes(g: Nat, r: Nat, b: Nat) -> Real:
    return shorten(sum(inSeries(g, b, a) * timeBasis(g, r, a) for a in range(inLengths(g, b))) / two(scale(g))) if r < row0(g, nK) else 0
@table(2, inCols, nRows)
def folded(g: Nat, b: Nat, r: Nat) -> Real:
    k = min(slabOf(g, r), nK - 1)
    d = row0(g, k) + row0(g, k + 1) - 1 - r
    return atNodes(g, r, b) if r == d or row0(g, nK) <= r else atNodes(g, d, b) + atNodes(g, r, b) if r < d else atNodes(g, d, b) - atNodes(g, r, b)
@table(2, nRows, inCols)
def inSlabs(g: Nat, r: Nat, b: Nat) -> Real:
    k = min(slabOf(g, r), nK - 1)
    n = dD(g, k)
    a = r - row0(g, k)
    return 0 if row0(g, nK - g) <= r or inLengths(g, b) == 0 else rounded(sum(
        folded(g, b, row0(g, k) + (i if a % 2 == 0 else n - 1 - i)) * roots(g, k, a * (2 * i + 1) % (4 * n))
        for i in range((n + 1 - a % 2) // 2)) / (2 if a == 0 else 1), scale(g) + 3)
def rowLength(g: Nat, r: Nat, n: Nat) -> Nat:
    return 0 if n == 0 else n if inSlabs(g, r, n - 1) != 0 else rowLength(g, r, n - 1)
@table(2, nRows)
def rowLengths(g: Nat, r: Nat) -> Nat:
    return rowLength(g, r, inCols)
def colStart(g: Nat, c: Nat, n: Nat) -> Nat:
    return inCols if n == 0 else inCols - n if spaceMatrix(g, c, inCols - n) != 0 else colStart(g, c, n - 1)
@table(2, nWide)
def colStarts(g: Nat, c: Nat) -> Nat:
    return colStart(g, c, inCols)
@table(2, nRows, nWide)
def inTiles(g: Nat, r: Nat, c: Nat) -> Real:
    j = panelOf(g, c)
    lo = colStarts(g, c)
    a = r - row0(g, slabOf(g, r))
    return (0 if j == nJ else (0 if 0 < g + a else (xE(j + 1) + (xE(j) if c == col0(g, j) else -xE(j))) / 2) if lastPanel(g) < j + g else rounded(
        sum(inSlabs(g, r, lo + b) * spaceMatrix(g, c, lo + b) for b in range(rowLengths(g, r) - lo)) + (plain(c) if g + a == 0 else 0), outScale(g, j)))

# Tiny corrections make the tiles join exactly, first in time and then in space.
@table(2, nK, nWide)
def timeJump(g: Nat, k: Nat, c: Nat) -> Real:
    return 0 if k == 0 else (sum(inTiles(g, row0(g, k - 1) + a, c) for a in range(dD(g, k - 1)))
                             - sum((1 - 2.0 * (a % 2)) * inTiles(g, row0(g, k) + a, c) for a in range(dD(g, k)))) / 2
def joined(g: Nat, r: Nat, c: Nat) -> Real:
    k = min(slabOf(g, r), nK - 1)
    return inTiles(g, r, c) if row0(g, k) + 1 < r else inTiles(g, r, c) + (timeJump(g, k, c) if row0(g, k) == r else -timeJump(g, k, c))
@table(2, 5, nMax)
def jetOf(side: Nat, i: Nat, b: Nat) -> Real:
    return (-1) ** ((1 - side) * (b + i)) * prod(real(b * b) - l * l for l in range(i)) / prod((2 * l + 1) * (l + 1) for l in range(i))
def jetAt(g: Nat, r: Nat, j: Nat, side: Nat, i: Nat) -> Real:
    return sum(joined(g, r, col0(g, j) + b) * jetOf(side, i, b) for b in range(dn(g, j)))
@table(2, nRows, nJ, 2, 5)
def spaceJump(g: Nat, r: Nat, j: Nat, side: Nat, i: Nat) -> Real:
    return (0 if lastPanel(g) < j or 4 < i + g or (side == 1 and j < lastPanel(g)) or (side + j == 0 and i % 2 == 0) else
            (0 if side + j == 0 else jetAt(g, r, j + 2 * side - 1, 1 - side, i) * (xE(j + 1) - xE(j)) ** i / (xE(j + 2 * side) - xE(j + 2 * side - 1)) ** i)
            - jetAt(g, r, j, side, i))
@table(2, nRows, nJ, 20)
def spaceFix(g: Nat, r: Nat, j: Nat, l: Nat) -> Real:
    return sum(spaceJump(g, r, j, i // 5, i % 5) * number(5, ((g * nJ + j) * 10 + i) * 20 + l) for i in range(10))
def value(g: Nat, r: Nat, j: Nat, b: Nat) -> Real:
    return joined(g, r, col0(g, j) + b) if slot(g, j, b) == 0 else joined(g, r, col0(g, j) + b) + spaceFix(g, r, j, slot(g, j, b) - 1)

# Derivatives, stored backwards and with the constant term doubled.
@table(2, nRows, 2, nWide)
def byV(g: Nat, r: Nat, d: Nat, c: Nat) -> Real:
    j = min(panelOf(g, c), nJ - 1)
    b = col0(g, j + 1) - c
    return 0 if c == 0 else 0 if b == 0 or c == col0(g, j) else (
        2 * b * (value(g, r, j, b) if d == 0 else byV(g, r, 0, c - 1)) + (0 if c == col0(g, j) + 1 else byV(g, r, d, c - 2)))
@table(2, nRows, nWide)
def byU(g: Nat, r: Nat, c: Nat) -> Real:
    k = min(slabOf(g, r), nK - 1)
    j = panelOf(g, c)
    a = row0(g, k + 1) - r
    return 0 if r == 0 else 0 if a == 0 or j == nJ or r == row0(g, k) else (
        2 * a * value(g, row0(g, k) + a, j, c - col0(g, j)) + (0 if r == row0(g, k) + 1 else byU(g, r - 2, c)))
def direct(g: Nat, k: Nat, j: Nat, a: Nat, b: Nat) -> Real:
    return number(g, 1 + (col0(g, j) + b) * row0(g, nK) + row0(g, k) + a)
def directByU(g: Nat, k: Nat, j: Nat, a: Nat, b: Nat) -> Real:
    return (1 if a == 0 else 2) * sum((a + 1 + 2 * l) * direct(g, k, j, a + 1 + 2 * l, b) for l in range((dD(g, k) - a) // 2))
@table(2, nK, 128 * mMax)
def lineByU(g: Nat, k: Nat, a: Nat) -> Real:
    return directByU(g + 3, k, 0, a, 0)
def stored(f: Nat, k: Nat, j: Nat, a: Nat, b: Nat) -> Real:
    g = f // 4
    d = f % 4
    r = row0(g, k) + a
    return ((value(g, r, j, b) if d == 0 else
             (byU(g, row0(g, k + 1) - 1, col0(g, j) + b) / 2 if a == 0 else byU(g, row0(g, k + 1) - 1 - a, col0(g, j) + b)) if d == 3 else
             byV(g, r, d - 1, col0(g, j + 1) - 1) / 2 if b == 0 else byV(g, r, d - 1, col0(g, j + 1) - 1 - b)) if g < 2 else
            0 if d == 1 or d == 2 else (lineByU(0, k, a) if g == 5 else direct(g, k, j, a, b)) if d == 0 else
            directByU(g, k, j, a, b) if g == 2 else lineByU(g - 3, k, a) if g < 5 else
            (1 if a == 0 else 2) * sum((a + 1 + 2 * l) * lineByU(0, k, a + 1 + 2 * l) for l in range((dD(3, k) - a) // 2)))

# ======================================================================================================
# The facts. On slab k of s and panel j of xi, each function is a Chebyshev series in u and v in [-1, 1].
# Its coefficients are co(4 g + d, k, j, a, b), where d is 0, d/dv, d^2/dv^2 or d/du, and g is
#   0: phi = Phi / r    1: p = rho / r    2: about sqrt(phi'')    3: G = Gamma / r    4: C = J / r^3    5: dG/du.
# ======================================================================================================
hField = 0.3
xInit = hField + hShift
aboveP = 0.805416814260328641589437…(338 characters)
belowP = 0.805416814260328641589437…(338 characters)
twoSided = 1

def co(f: Nat, k: Nat, j: Nat, a: Nat, b: Nat) -> Real:
    return stored(f, k, j, a, b) if a < dD(f // 4, k) and b < dn(f // 4, j) else 0
@table(nK)
def hs(k: Nat) -> Real:
    return (sE(k + 1) - sE(k)) / 2
@table(nJ)
def hw(j: Nat) -> Real:
    return (xE(j + 1) - xE(j)) / 2
def xiAt(j: Nat, v: Real) -> Real:
    return xE(j) + hw(j) + hw(j) * v
def sg(a: Nat) -> Real:
    return 1 if a % 2 == 0 else -1

# The grid.
assert 0 < eps and eps <= 0.1 and 0 < nK and nA < nJ and xE(0) == 0 and 1 <= xE(nA) and xE(nA) <= 50
assert all(xE(i) < xE(j) for j in range(nJ + 1) for i in range(j))
assert all(0 < sE(k) and sE(k) < sE(k + 1) and sE(k + 1) <= 1024 for k in range(nK))
assert all(0 < dD(0, k) and 0 < dD(3, k) and dD(5, k) == dD(3, k) and 2 * dD(2, k) < mT(k) * 128 and dD(4, k) < mT(k) * 128
           and dD(1, k) + 2 * dD(0, k) + dD(3, k) < mT(k) * 128 for k in range(nK))
assert all(0 < dn(0, j) and 2 * dn(2, j) < mX(j) * 128 and dn(1, j) + 2 * dn(0, j) < mX(j) * 128 for j in range(nJ))
assert all(colF(col(f, j) + b) == f and colJ(col(f, j) + b) == j and colB(col(f, j) + b) == b
           for f in range(20) for j in range(nJ) for b in range(0 if 8 < f and f < 12 else dn(f // 4, j)))

# The derivatives are exact.
assert all(2 * (real(b) + 1) * co(4 * g + d, k, j, a, b + 1) == (2.0 if b == 0 else 1.0) * co(4 * g + d + 1, k, j, a, b) - co(4 * g + d + 1, k, j, a, b + 2)
           for k in range(nK) for g in range(2) for d in range(2) for j in range(nJ) for a in range(dD(g, k)) for b in range(dn(g, j)))
assert all(2 * (real(a) + 1) * co(4 * g, k, j, a + 1, b) == (2.0 if a == 0 else 1.0) * co(4 * g + 3, k, j, a, b) - co(4 * g + 3, k, j, a + 2, b)
           for k in range(nK) for g in range(6) for j in range(nJ) for b in range(dn(g, j)) for a in range(dD(g, k)))
assert all(co(20, k, 0, a, 0) == co(15, k, 0, a, 0) for k in range(nK) for a in range(dD(3, k)))

# The panels join into even functions, with four derivatives for phi and three for p. Far away, phi = xi and p = 0.
@table(5, nMax)
def endSlope(i: Nat, b: Nat) -> Real:
    return prod(real(b) ** 2 - real(l) ** 2 for l in range(i)) / prod(2 * real(l) + 1 for l in range(i))
def atRight(g: Nat, k: Nat, j: Nat, a: Nat, i: Nat) -> Real:
    return sum(co(4 * g, k, j, a, b) * endSlope(i, b) for b in range(dn(g, j)))
def atLeft(g: Nat, k: Nat, j: Nat, a: Nat, i: Nat) -> Real:
    return sum(co(4 * g, k, j, a, b) * (sg(b + i) * endSlope(i, b)) for b in range(dn(g, j)))
assert all((i % 2 == 0 or atLeft(g, k, 0, a, i) == 0)
           and all(atRight(g, k, j, a, i) * hw(j + 1) ** i == atLeft(g, k, j + 1, a, i) * hw(j) ** i for j in range(nJ - 1))
           for k in range(nK) for g in range(2) for a in range(dD(g, k)) for i in range(5 - g))
assert dn(1, nJ - 1) == 0 and all(j < nA or (dn(0, j) == 2 and all(
    co(0, k, j, a, 0) == (xE(j) + hw(j) if a == 0 else 0) and co(0, k, j, a, 1) == (hw(j) if a == 0 else 0)
    for k in range(nK) for a in range(dD(0, k)))) for j in range(nJ))

# The slabs join continuously, except that gamma may jump up. At the end nothing is left.
def atEnd(f: Nat, k: Nat, j: Nat, b: Nat) -> Real:
    return sum(co(f, k, j, a, b) for a in range(dD(f // 4, k)))
def atStart(f: Nat, k: Nat, j: Nat, b: Nat) -> Real:
    return sum(co(f, k, j, a, b) * sg(a) for a in range(dD(f // 4, k)))
assert all(g == 2 or atEnd(4 * g, k, j, b) == atStart(4 * g, k + 1, j, b)
           for k in range(nK - 1) for g in range(5) for j in range(nJ) for b in range(dn(g, j)))
assert all(atStart(15, k + 1, 0, 0) / hs(k + 1) <= atEnd(15, k, 0, 0) / hs(k) for k in range(nK - 1))
assert all(atEnd(4, nK - 1, j, b) == 0 for j in range(nJ) for b in range(dn(1, j)))
assert (exp(-sE(nK)) <= eps ** 2 / 20000 and abs(atEnd(16, nK - 1, 0, 0)) <= 1)

# Crude bounds on phi' and phi''. Gamma and gamma are positive and bounded, and gamma increases.
def norm2(f: Nat, k: Nat, j: Nat) -> Real:
    return sum(abs(co(f, k, j, a, b)) for a in range(dD(f // 4, k)) for b in range(dn(f // 4, j)))
assert all(norm2(1, k, j) <= 2 * hw(j) and norm2(2, k, j) <= 2 * hw(j) ** 2 for k in range(nK) for j in range(nJ))
def series(l: Nat, k: Nat, a: Nat) -> Real:
    return (co(12, k, 0, a, 0) - (0 if l == 0 else co(15, k, 0, a, 0) / hs(k) if l == 1 else co(23, k, 0, a, 0) / hs(k) ** 2)) / 2
def norm1(l: Nat, k: Nat) -> Real:
    return sum(abs(series(l, k, a)) for a in range(dD(3, k)))
assert all(norm1(l, k) < 2 * series(l, k, 0) and (l == 2 or norm1(l, k) <= 1) for k in range(nK) for l in range(3))

# Chebyshev nodes, Fejer's weights, and the factors of a fast cosine transform. Adding and subtracting
# coarse(p) shortens a ball's midpoint, which saves time where half of the digits are enough.
def nodes(m: Nat) -> Nat:
    return nInit if m == 0 else m * 128
@table(mMax + 1, 4 * max(nInit, mMax * 128))
def cosine(m: Nat, i: Nat) -> Real:
    return cos(i * pi / (2 * real(nodes(m)))) if i < 4 * nodes(m) else 0
def cheb(m: Nat, b: Nat, i: Nat) -> Real:
    return cosine(m, b * (4 * i + 1) % (4 * nodes(m)))
@table(3, 3, mMax + 1, mMax * 512)
def shortCosine(n: Nat, p: Nat, m: Nat, i: Nat) -> Real:
    return n * cosine(m, i) + coarse(p) - coarse(p)
def twiddle(n: Nat, p: Nat, m: Nat, b: Nat, i: Nat) -> Real:
    return shortCosine(n, p, m, b * (4 * i + 1) % (4 * nodes(m)))
def second(l: Nat, y: Real) -> Real:
    return 1 if l == 0 else 2 * y if l == 1 else 2 * y * second(l - 1, y) - second(l - 2, y)
@table(3, mMax + 1, mMax, mMax + 1)
def chebU(p: Nat, m: Nat, i: Nat, l: Nat) -> Real:
    return second(l, cheb(m, 128, i)) + coarse(p) - coarse(p)
@table(max(nInit, mMax * 128))
def moment(b: Nat) -> Real:
    return (1.0 if b == 0 else 2.0) * (2 / (1 - real(b) ** 2))
@table(mMax + 1, max(nInit, mMax * 128))
def fejer(m: Nat, i: Nat) -> Real:
    return sum(moment(b) * cheb(m, b, i) if b % 2 == 0 else 0 for b in range(nodes(m))) / nodes(m) if i < nodes(m) else 0
@table(nJ, mXMax * 128)
def xiNode(j: Nat, i: Nat) -> Real:
    return xiAt(j, cheb(mX(j), 1, i))

# The tolerances of the residuals.
@table(nJ)
def weight(j: Nat) -> Real:
    return min(1, 4 * hw(j) * exp((xE(nA) ** 2 - xE(j) ** 2) / 2))
def tolF(j: Nat) -> Real:
    return eps * min(1 / 100, hw(j) / (2600 * sqrt((real(dn(0, j) * 2) + 1) ** 5 / 5 / real(mX(j) * 128))))
def tolP(k: Nat, j: Nat) -> Real:
    return eps * (99 / 100) * share(k, j) / exp(-sE(k)) / weight(j)
def rate(k: Nat) -> Real:
    return sum(share(k, j) for j in range(nJ))
assert (all(0 < share(k, j) for k in range(nK) for j in range(nJ)) and sum(rate(k) * (sE(k + 1) - sE(k)) for k in range(nK)) <= 1 / 1400)

# The start of the first slab, where the law of the local field is Gaussian.
rInit = exp(-sE(0))
qInit = 1 - rInit ** 2
def bell(x: Real) -> Real:
    return exp(-x ** 2 / 2) / sqrt(2 * pi)
def density(x: Real) -> Real:
    return (bell((x - xInit) / sqrt(qInit)) + bell((-x - xInit) / sqrt(qInit))) / (2 * sqrt(qInit))
def reach(j: Nat) -> Real:
    return ((rInit * xE(j + 1) + xInit) / sqrt(qInit)) ** 2 / 2
@table(nJ)
def taylor(j: Nat) -> Real:
    return (reach(j) ** nTaylor / factorial(nTaylor) * 2 if j < jTaylor and 2 * reach(j) <= nTaylor else
            exp(-(max(0, rInit * xE(j) - xInit) / sqrt(qInit)) ** 2 / 2)) / sqrt(qInit)
assert 0 <= hField and 0 <= hShift and all(2 * nTaylor + dn(0, j) < nInit and dn(1, j) + 2 * dn(0, j) < nInit for j in range(nJ))
@table(5, nJ, nMax)
def initCo(f: Nat, j: Nat, b: Nat) -> Real:
    return atStart(f, 0, j, b)
@table(3, nJ, nInit)
def initial(f: Nat, j: Nat, i: Nat) -> Real:
    return sum(initCo(f * f, j, b) * cheb(0, b, i) for b in range(dn(f * f // 4, j)))
@table(nJ, nInit)
def initDensity(j: Nat, i: Nat) -> Real:
    return density(rInit * xiAt(j, cheb(0, 1, i)))
initError = (sum((taylor(j) + sqrt(2 * sum((abs(initDensity(j, i) - rInit * initial(2, j, i)) + taylor(j)) ** 2 for i in range(nInit)))) * weight(j)
                for j in range(nJ)) + exp((xE(nA) ** 2 - xE(nJ) ** 2) / 2) / rInit)
initOverlap = (rInit ** 2 * (2 * sum(hw(j) * sum(fejer(0, i) * (initial(2, j, i) * (1 - (initial(1, j, i) / hw(j)) ** 2))
                for i in range(nInit)) for j in range(nJ))) - rInit ** 2)
initValue = (2 * sqrt(qInit) * bell(xInit / sqrt(qInit)) + xInit * erf(xInit / sqrt(qInit) / sqrt(2)) + 2 * rInit ** 2 * sum(
    hw(j) * sum(fejer(0, i) * (initDensity(j, i) * (initial(0, j, i) - xiAt(j, cheb(0, 1, i)))) for i in range(nInit)) for j in range(nJ)))
initSlop = (2 * rInit ** 2 * sum(hw(j) * (taylor(j) * 400 * (2 + sum(abs(fejer(0, i)) for i in range(nInit)))) for j in range(nJ)))
parisi = initValue + rInit ** 3 * atStart(16, 0, 0, 0)
assert (initError <= eps / 4000000 and show(parisi) + initSlop + 2200 * eps ** 2 < aboveP)

# What the upper bound on the energy needs besides.
drift = max(5 / 2 * eps + 11 / 10 * (eps / rInit), eps / rInit + eps / sqrt(qInit))
initMean = (initial(1, 0, iMean) / hw(0))
assert (twoSided == 0 or (abs(initOverlap) <= eps / 10 and 12 * drift <= tRamp and tRamp <= qInit and -1024 <= log(drift ** 2)
    and drift <= rInit * atStart(12, 0, 0, 0) and rInit * xiAt(0, cheb(0, 1, iMean)) <= xInit and 0 <= bMean and sqrt(qInit) * bMean <= xInit
    and sqrt(2 * tRamp) + eps + xInit / rInit / real(10) ** 8 <= bMean * bell(bMean) * initMean
    and belowP < parisi - initSlop - drift ** 2 * (810 + (rInit * atStart(12, 0, 0, 0) + drift) * (1030 + 16 / tRamp)) - hShift * (eps + 2 / rInit * xInit)))

# The sum of the squared residuals, relative to their tolerances, over 128 time nodes of slab k and all space nodes.
# Seven halvings in u evaluate all the series at one time node, and seven in v then evaluate them at all space nodes.
def block(k: Nat, c7: Nat) -> Real:
    @table(nCol, 128)
    def t7(i: Nat, a: Nat) -> Real:
        return co(colF(i), k, colJ(i), a, colB(i)) + sum(
            twiddle(1, colP(i), mT(k), 128 * (l + 1), c7) * co(colF(i), k, colJ(i), 128 * (l + 1), colB(i)) if a == 0 else
            chebU(colP(i), mT(k), c7, l + 1) * co(colF(i), k, colJ(i), 128 * (l + 1) + a, colB(i))
            - chebU(colP(i), mT(k), c7, l) * co(colF(i), k, colJ(i), 128 * (l + 2) - a, colB(i))
            for l in range((dD(colF(i) // 4, k) - 1) // 128))
    def level6(c6: Nat) -> Real:
        @table(nCol, 64)
        def t6(i: Nat, a: Nat) -> Real:
            return (t7(i, 0) + twiddle(1, colP(i), mT(k), 64, c6) * t7(i, 64) if a == 0 else
                    t7(i, a) + twiddle(2, colP(i), mT(k), 64, c6) * t7(i, 64 + a) - t7(i, 2 * 64 - a))
        def level5(c5: Nat) -> Real:
            @table(nCol, 32)
            def t5(i: Nat, a: Nat) -> Real:
                return (t6(i, 0) + twiddle(1, colP(i), mT(k), 32, c5) * t6(i, 32) if a == 0 else
                        t6(i, a) + twiddle(2, colP(i), mT(k), 32, c5) * t6(i, 32 + a) - t6(i, 2 * 32 - a))
            def level4(c4: Nat) -> Real:
                @table(nCol, 16)
                def t4(i: Nat, a: Nat) -> Real:
                    return (t5(i, 0) + twiddle(1, colP(i), mT(k), 16, c4) * t5(i, 16) if a == 0 else
                            t5(i, a) + twiddle(2, colP(i), mT(k), 16, c4) * t5(i, 16 + a) - t5(i, 2 * 16 - a))
                def level3(c3: Nat) -> Real:
                    @table(nCol, 8)
                    def t3(i: Nat, a: Nat) -> Real:
                        … (16 more lines like those above)
                                            t1(i, a) + twiddle(2, colP(i), mT(k), 1, c0) * t1(i, 1 + a) - t1(i, 2 * 1 - a))
                                def now(f: Nat, j: Nat, b: Nat) -> Real:
                                    return t0(col(f, j) + b, 0) if b < dn(f // 4, j) else 0
                                @table(nJ, 7, nMax + 128)
                                def x8(j: Nat, f: Nat, b: Nat) -> Real:
                                    return (now(3, j, b) / hs(k) - now(0, j, b) if f == 0 else now(1, j, b) / hw(j) if f == 1 else now(2, j, b) / hw(j) ** 2 if f == 2
                                            else now(7, j, b) / hs(k) - now(4, j, b) - now(6, j, b) / hw(j) ** 2 if f == 3
                                            else now(4, j, b) if f == 4 else now(5, j, b) / hw(j) if f == 5 else now(8, j, b))
                                @table(nJ, 7, mXMax, 128)
                                def x7(j: Nat, f: Nat, c: Nat, b: Nat) -> Real:
                                    return x8(j, f, b) + sum(
                                        twiddle(1, f // 3, mX(j), 128 * (l + 1), c) * x8(j, f, 128 * (l + 1)) if b == 0 else
                                        chebU(f // 3, mX(j), c, l + 1) * x8(j, f, 128 * (l + 1) + b) - chebU(f // 3, mX(j), c, l) * x8(j, f, 128 * (l + 2) - b)
                                        for l in range((dn(f // 3, j) - 1) // 128)) if c < mX(j) * 1 else 0
                                @table(nJ, 7, mXMax * 2, 64)
                                def x6(j: Nat, f: Nat, c: Nat, b: Nat) -> Real:
                                    return (x7(j, f, c % (mX(j) * 1), 0) + twiddle(1, f // 3, mX(j), 64, c) * x7(j, f, c % (mX(j) * 1), 64) if b == 0 else
                                            x7(j, f, c % (mX(j) * 1), b) + twiddle(2, f // 3, mX(j), 64, c) * x7(j, f, c % (mX(j) * 1), 64 + b)
                                            - x7(j, f, c % (mX(j) * 1), 2 * 64 - b)) if c < mX(j) * 2 else 0
                                @table(nJ, 7, mXMax * 4, 32)
                                def x5(j: Nat, f: Nat, c: Nat, b: Nat) -> Real:
                                    return (x6(j, f, c % (mX(j) * 2), 0) + twiddle(1, f // 3, mX(j), 32, c) * x6(j, f, c % (mX(j) * 2), 32) if b == 0 else
                                            x6(j, f, c % (mX(j) * 2), b) + twiddle(2, f // 3, mX(j), 32, c) * x6(j, f, c % (mX(j) * 2), 32 + b)
                                            - x6(j, f, c % (mX(j) * 2), 2 * 32 - b)) if c < mX(j) * 4 else 0
                                @table(nJ, 7, mXMax * 8, 16)
                                def x4(j: Nat, f: Nat, c: Nat, b: Nat) -> Real:
                                    return (x5(j, f, c % (mX(j) * 4), 0) + twiddle(1, f // 3, mX(j), 16, c) * x5(j, f, c % (mX(j) * 4), 16) if b == 0 else
                                            x5(j, f, c % (mX(j) * 4), b) + twiddle(2, f // 3, mX(j), 16, c) * x5(j, f, c % (mX(j) * 4), 16 + b)
                                            - x5(j, f, c % (mX(j) * 4), 2 * 16 - b)) if c < mX(j) * 8 else 0
                                @table(nJ, 7, mXMax * 16, 8)
                                def x3(j: Nat, f: Nat, c: Nat, b: Nat) -> Real:
                                    return (x4(j, f, c % (mX(j) * 8), 0) + twiddle(1, f // 3, mX(j), 8, c) * x4(j, f, c % (mX(j) * 8), 8) if b == 0 else
                                            … (16 more lines like those above)
                                            - x1(j, f, c % (mX(j) * 64), 2 * 1 - b)) if c < mX(j) * 128 else 0
                                g = (now(12, 0, 0) - now(15, 0, 0) / hs(k)) / 2
                                @table(nJ, mXMax * 128)
                                def resF(j: Nat, i: Nat) -> Real:
                                    return x0(j, 0, i, 0) + xiNode(j, i) * x0(j, 1, i, 0) + x0(j, 2, i, 0) + g * (x0(j, 1, i, 0) ** 2 - 1) if i < mX(j) * 128 else 0
                                return (sum((sum(resF(j, i) ** 2 for i in range(mX(j) * 128)) / tolF(j) ** 2)
                                            + (sum((x0(j, 3, i, 0) + xiNode(j, i) * x0(j, 5, i, 0) + 2 * g * (x0(j, 2, i, 0) * x0(j, 4, i, 0) + x0(j, 1, i, 0) * x0(j, 5, i, 0))) ** 2
                                                  for i in range(mX(j) * 128)) / tolP(k, j) ** 2)
                                            + (sum((x0(j, 2, i, 0) - x0(j, 6, i, 0) ** 2) ** 2 for i in range(mX(j) * 128)) / (1 / real(10) ** 8) ** 2) for j in range(nJ))
                                        + ((2 * sum(hw(j) * sum(fejer(mX(j), i) * (x0(j, 4, i, 0) * x0(j, 2, i, 0) ** 2) for i in range(mX(j) * 128)) for j in range(nJ))
                                           - 1) ** 2 / (eps / 2 / exp(-sE(k))) ** 2)
                                        + ((2 * sum(hw(j) * sum(fejer(mX(j), i) * (x0(j, 4, i, 0) * x0(j, 2, i, 0)) for i in range(mX(j) * 128)) for j in range(nJ))
                                           - now(12, 0, 0)) ** 2 / (eps / 2 / exp(-sE(k)) ** 2) ** 2)
                                        + (2 * sum(hw(j) * sum(fejer(mX(j), i) * (x0(j, 4, i, 0) * resF(j, i)) for i in range(mX(j) * 128)) for j in range(nJ))
                                           + (now(19, 0, 0) / hs(k) - 3 * now(16, 0, 0) + g)) ** 2 / (eps ** 2 / exp(-sE(k)) ** 3) ** 2)
                            return sum(level0(c1 + mT(k) * 64 * l) for l in range(2))
                        return sum(level1(c2 + mT(k) * 32 * l) for l in range(2))
                    return sum(level2(c3 + mT(k) * 16 * l) for l in range(2))
                return sum(level3(c4 + mT(k) * 8 * l) for l in range(2))
            return sum(level4(c5 + mT(k) * 4 * l) for l in range(2))
        return sum(level5(c6 + mT(k) * 2 * l) for l in range(2))
    return sum(level6(c7 + mT(k) * 1 * l) for l in range(2))
@table(nK, mMax)
def blocks(k: Nat, c: Nat) -> Real:
    return block(k, c) if c < mT(k) else 0
assert (all(sum(blocks(k, c) for c in range(mT(k))) <= 1 / 4 for k in range(nK)))
```

The certificate's arrays, by value or by size: place = [0, 276020, 1373648, 1396161, 1398672, 1409925, 1413525]; lowByte: 1413525; highByte: 1413525; word: 4920393; counts = [12, 9, 2, 10480, 559, 13, 13, 7126, 3283, 2926, 1, 2801, 1461, 404, 6]; floats = [1.5444837798795472e-169, 0.0023289272489890396, 0.4478035281577596, 0.0]; sOffset = [0.0, 0.015625, 0.0625, 0.25, 1.0, 3.0, 7.0, 18.0, 48.0, 124.0, 177.0, 421.0, 842.0]; xE: 10; dD: 6 × 12; dn: 6 × 9; mT = [6, 7, 9, 11, 11, 9, 10, 10, 9, 4, 1, 1]; mX = [13, 13, 2, 1, 1, 1, 1, 1, 1]; col: 20 × 9; colF: 10480; colJ: 10480; colB: 10480; colP: 10480; basis: 2 × 12; slot: 2 × 9 × 559; dropped = [0, 585, 1116, 481]; inSize = [[896, 595, 185], [1361, 682, 537]]; share: 12 × 9; scale = [625, 607, 48, 665, 1162, 192]; outScale = [[661, 661, 661, 476, 393, 305, 184, 48, 0], [643, 643, 643, 458, 375, 287, 166, 30, 0]].

The calls to `show` printed:

```text
[0.8054168142603286415894374 +/- 2.08e-27]
```

## Proof

Comments that start with `-->` or `/->` are Lean's own output: what is new in the first goal and its hypotheses before the next tactic, apart from very long entries. In them, … is a subterm that hasn't changed since that goal or hypothesis was last shown.

```lean
/-! ## Gaussian integrals, and the Sudakov–Fernique inequality -/
noncomputable section
namespace SK
open ProbabilityTheory Real Finset

abbrev G1 : Measure ℝ := gaussianReal 0 1
abbrev GI (I : Type) [Fintype I] : Measure (I → ℝ) := Measure.pi fun _ => G1

section Moments
variable {Ω : Type} [MeasurableSpace Ω] {μ : Measure Ω} {f g : Ω → ℝ}

/-- A measurable function with all moments finite. -/
@[fun_prop] def Mom (μ : Measure Ω) (f : Ω → ℝ) : Prop :=
  Measurable f ∧ ∀ n : ℕ, Integrable (fun x => |f x| ^ n) μ

lemma Mom.int (h : Mom μ f) : Integrable f μ :=
  (h.2 1).mono' h.1.aestronglyMeasurable (ae_of_all _ (by simp))

lemma Mom.mono (h : Mom μ g) (hf : Measurable f) (hle : ∀ x, |f x| ≤ g x) : Mom μ f :=
  ⟨hf, fun n => (h.2 n).mono' (by fun_prop) (ae_of_all _ fun x => by
    --> ⊢ ‖|f x| ^ n‖ ≤ |g x| ^ n
    simpa using pow_le_pow_left₀ (abs_nonneg _) ((hle x).trans (le_abs_self _)) n)⟩

@[fun_prop] lemma Mom.const [IsFiniteMeasure μ] (c : ℝ) : Mom μ fun _ => c :=
  ⟨measurable_const, fun _ => integrable_const _⟩

@[fun_prop] lemma Mom.abs (h : Mom μ f) : Mom μ fun x => |f x| :=
  ⟨by have := h.1; fun_prop, by simpa using h.2⟩

@[fun_prop] lemma Mom.neg (h : Mom μ f) : Mom μ fun x => -f x := ⟨h.1.neg, by simpa using h.2⟩

@[fun_prop] lemma Mom.add (h : Mom μ f) (k : Mom μ g) : Mom μ fun x => f x + g x := by
  have := h.1; have := k.1
  --> this✝ : Measurable f;  this : Measurable g
  refine ⟨by fun_prop, fun n => (((h.2 n).add (k.2 n)).const_mul (2 ^ (n - 1))).mono' (by fun_prop)
    (ae_of_all _ fun x => ?_)⟩
  --> n : ℕ;  x : Ω
  --> ⊢ ‖|(fun x => f x + g x) x| ^ n‖ ≤ 2 ^ (n - 1) * ((fun x => |f x| ^ n) + fun x => |g x| ^ n) x
  simpa using (pow_le_pow_left₀ (abs_nonneg _) (abs_add_le (f x) (g x)) n).trans
    (add_pow_le (abs_nonneg _) (abs_nonneg _) n)

@[fun_prop] lemma Mom.mul (h : Mom μ f) (k : Mom μ g) : Mom μ fun x => f x * g x := by
  have := h.1; have := k.1
  --> this✝ : Measurable f;  this : Measurable g
  refine ⟨by fun_prop, fun n => ((h.2 (n * 2)).add (k.2 (n * 2))).mono' (by fun_prop)
    (ae_of_all _ fun x => ?_)⟩
  --> n : ℕ;  x : Ω
  --> ⊢ ‖|(fun x => f x * g x) x| ^ n‖ ≤ ((fun x => |f x| ^ (n * 2)) + fun x => |g x| ^ (n * 2)) x
  simp only [Real.norm_eq_abs, abs_pow, abs_abs, abs_mul, mul_pow, Pi.add_apply, pow_mul]
  --> ⊢ |f x| ^ n * |g x| ^ n ≤ (|f x| ^ n) ^ 2 + (|g x| ^ n) ^ 2
  nlinarith [sq_nonneg (|f x| ^ n - |g x| ^ n), sq_nonneg (|f x| ^ n), sq_nonneg (|g x| ^ n)]

@[fun_prop] lemma Mom.sub (h : Mom μ f) (k : Mom μ g) : Mom μ fun x => f x - g x := by
  simpa [sub_eq_add_neg] using h.add k.neg

variable [IsFiniteMeasure μ]

@[fun_prop] lemma Mom.div (h : Mom μ f) (c : ℝ) : Mom μ fun x => f x / c := by
  simpa [div_eq_mul_inv] using h.mul (Mom.const c⁻¹)

@[fun_prop] lemma Mom.pow (h : Mom μ f) (n : ℕ) : Mom μ fun x => f x ^ n := by
  induction n with
  --> ⊢ Mom μ fun x => f x ^ 0
  | zero => simpa using Mom.const 1
  --> ih : Mom μ fun x => f x ^ n  ⊢ Mom μ fun x => f x ^ (n + 1)
  | succ n ih => simpa [pow_succ] using ih.mul h

@[fun_prop] lemma Mom.sum {ι : Type} (s : Finset ι) {f : ι → Ω → ℝ} (h : ∀ i, Mom μ (f i)) :
    Mom μ fun x => ∑ i ∈ s, f i x := by
  classical
  induction s using Finset.induction_on with
  --> ⊢ Mom μ fun x => ∑ i ∈ ∅, f i x
  | empty => simpa using Mom.const 0
  --> a : ι;  ha : a ∉ s;  ih : Mom μ fun x => ∑ i ∈ s, f i x  ⊢ Mom μ fun x => ∑ i ∈ insert a s, f i x
  | insert a s ha ih => simpa [sum_insert ha] using (h a).add ih

@[fun_prop] lemma Mom.prod {ι : Type} (s : Finset ι) {f : ι → Ω → ℝ} (h : ∀ i, Mom μ (f i)) :
    Mom μ fun x => ∏ i ∈ s, f i x := by
  classical
  induction s using Finset.induction_on with
  --> ⊢ Mom μ fun x => ∏ i ∈ ∅, f i x
  | empty => simpa using Mom.const 1
  --> a : ι;  ha : a ∉ s;  ih : Mom μ fun x => ∏ i ∈ s, f i x  ⊢ Mom μ fun x => ∏ i ∈ insert a s, f i x
  | insert a s ha ih => simpa [prod_insert ha] using (h a).mul ih

@[fun_prop] lemma Mom.max (h : Mom μ f) (k : Mom μ g) : Mom μ fun x => max (f x) (g x) :=
  (h.abs.add k.abs).mono (h.1.max k.1) fun x => by
    --> ⊢ |Max.max (f x) (g x)| ≤ |f x| + |g x|
    rcases max_cases (f x) (g x) with h | h <;> simp [h.1]

lemma le_sup' {A : Type} [Fintype A] (f : A → ℝ) (a : A) : f a ≤ ⨆ a, f a :=
  le_ciSup (Set.finite_range f).bddAbove a

@[fun_prop] lemma Mom.iSup {A : Type} [Fintype A] [Nonempty A] {f : A → Ω → ℝ}
    (h : ∀ a, Mom μ (f a)) : Mom μ fun x => ⨆ a, f a x :=
  (Mom.sum univ fun a => (h a).abs).mono (Measurable.iSup fun a => (h a).1) fun x => by
    --> ⊢ |⨆ a, f a x| ≤ ∑ i, |f i x|
    obtain ⟨a, ha⟩ := exists_eq_ciSup_of_finite (f := fun a => f a x)
    --> a : A;  ha : f a x = ⨆ i, f i x
    rw [← ha]; /-> ⊢ |f a x| ≤ ∑ i, |f i x| -/ exact single_le_sum (f := fun a => |f a x|) (fun _ _ => abs_nonneg _) (mem_univ a)

/-- Bounded and measurable. -/
def BM (f : ℝ → ℝ) (B : ℝ) : Prop := Measurable f ∧ ∀ x, |f x| ≤ B

lemma BM.mom {F : ℝ → ℝ} {B : ℝ} (h : BM F B) (μ : Measure Ω) [IsFiniteMeasure μ]
    (hf : Measurable f) : Mom μ fun x => F (f x) :=
  (Mom.const B).mono (h.1.comp hf) fun _ => h.2 _

lemma BM.mom' {F : ℝ → ℝ} {B : ℝ} (h : BM F B) (μ : Measure ℝ) [IsFiniteMeasure μ] : Mom μ F :=
  h.mom μ measurable_id

lemma Mom.comp {Ω' : Type} [MeasurableSpace Ω'] {ν : Measure Ω'} {T : Ω' → Ω} (h : Mom μ f)
    (hT : MeasurePreserving T ν μ) : Mom ν fun x => f (T x) :=
  ⟨h.1.comp hT.measurable, fun n => hT.integrable_comp_of_integrable (h.2 n)⟩

lemma int_comp {Ω' : Type} [MeasurableSpace Ω'] {ν : Measure Ω'} {T : Ω' → Ω}
    (hT : MeasurePreserving T ν μ) (h : Measurable f) : ∫ x, f (T x) ∂ν = ∫ x, f x ∂μ := by
  rw [← hT.map_eq, integral_map hT.measurable.aemeasurable h.aestronglyMeasurable]

/-- `f` is integrable with integral `a`. -/
structure HI (μ : Measure Ω) (f : Ω → ℝ) (a : ℝ) : Prop where
  int : Integrable f μ
  eq : ∫ x, f x ∂μ = a

omit [IsFiniteMeasure μ]
variable {a b : ℝ}
lemma hi (μ : Measure Ω) (f : Ω → ℝ) (h : Mom μ f := by fun_prop) : HI μ f (∫ x, f x ∂μ) := ⟨h.int, rfl⟩
lemma HI.add (h : HI μ f a) (k : HI μ g b) : HI μ (fun x => f x + g x) (a + b) :=
  ⟨h.1.add k.1, by rw [integral_add h.1 k.1, h.2, k.2]⟩
lemma HI.sub (h : HI μ f a) (k : HI μ g b) : HI μ (fun x => f x - g x) (a - b) :=
  ⟨h.1.sub k.1, by rw [integral_sub h.1 k.1, h.2, k.2]⟩
lemma HI.mul (h : HI μ f a) (c : ℝ) : HI μ (fun x => c * f x) (c * a) :=
  ⟨h.1.const_mul c, by rw [integral_const_mul, h.2]⟩
lemma HI.const [IsProbabilityMeasure μ] (c : ℝ) : HI μ (fun _ => c) c := ⟨integrable_const _, by simp⟩
lemma HI.addc [IsProbabilityMeasure μ] (h : HI μ f a) (c : ℝ) : HI μ (fun x => f x + c) (a + c) :=
  h.add (.const c)
lemma HI.sum {ι : Type} (s : Finset ι) {f : ι → Ω → ℝ} {a : ι → ℝ} (h : ∀ i, HI μ (f i) (a i)) :
    HI μ (fun x => ∑ i ∈ s, f i x) (∑ i ∈ s, a i) := …  -- left out, as it's much like another proof
lemma HI.le (h : HI μ f a) (k : HI μ g b) (hle : ∀ x, f x ≤ g x) : a ≤ b :=
  h.2 ▸ k.2 ▸ integral_mono h.1 k.1 hle
lemma HI.abs_le (h : HI μ f a) (k : HI μ g b) (hle : ∀ x, |f x| ≤ g x) : |a| ≤ b :=
  h.2 ▸ k.2 ▸ norm_integral_le_of_norm_le (f := f) k.1 (ae_of_all _ hle)
lemma HI.congr (h : HI μ f a) (e : ∀ x, g x = f x) (e' : b = a) : HI μ g b := by
  rwa [funext e, e']
lemma HI.comp {Ω' : Type} [MeasurableSpace Ω'] {ν : Measure Ω'} {T : Ω' → Ω} (h : HI μ f a)
    (hT : MeasurePreserving T ν μ) : HI ν (fun x => f (T x)) a :=
  ⟨hT.integrable_comp_of_integrable h.1, by
    rw [← h.2, ← integral_map hT.measurable.aemeasurable (hT.map_eq ▸ h.1.1), hT.map_eq]⟩
lemma abs_int_le [IsProbabilityMeasure μ] (h : ∀ x, |f x| ≤ b) : |∫ x, f x ∂μ| ≤ b := by
  simpa using norm_integral_le_of_norm_le_const (μ := μ) (f := f) (ae_of_all _ h)

lemma cauchy [IsFiniteMeasure μ] (h : Mom μ f) (k : Mom μ g) :
    (∫ x, f x * g x ∂μ) ^ 2 ≤ (∫ x, f x ^ 2 ∂μ) * ∫ x, g x ^ 2 ∂μ := by
  have := discrim_le_zero (a := ∫ x, f x ^ 2 ∂μ) (b := 2 * ∫ x, f x * g x ∂μ) (c := ∫ x, g x ^ 2 ∂μ)
    fun t => by
      --> t : ℝ
      --> ⊢ 0 ≤ (∫ (x : Ω), f x ^ 2 ∂μ) * (t * t) + (2 * ∫ (x : Ω), f x * g x ∂μ) * t + ∫ (x : Ω), g x ^ 2 ∂μ
      have := ((hi μ fun x => f x * g x).mul (-2 * t)).le (((hi μ fun x => f x ^ 2).mul (t * t)).add
        (hi μ fun x => g x ^ 2)) fun x => by nlinarith [sq_nonneg (t * f x + g x)]
      --> this : -2 * t * ∫ (x : Ω), f x * g x ∂μ ≤ t * t * ∫ (x : Ω), f x ^ 2 ∂μ + ∫ (x : Ω), g x ^ 2 ∂μ
      linarith
  --> this : discrim (∫ (x : Ω), f x ^ 2 ∂μ) (2 * ∫ (x : Ω), f x * g x ∂μ) (∫ (x : Ω), g x ^ 2 ∂μ) ≤ 0
  unfold discrim at this; /-> this : (2 * ∫ (x : Ω), f x * g x ∂μ) ^ 2 - (4 * ∫ (x : Ω), f x ^ 2 ∂μ) * ∫ (x : Ω), g x ^ 2 ∂μ ≤ 0 -/ linarith

lemma sq_int_le [IsProbabilityMeasure μ] (h : Mom μ f) : (∫ x, f x ∂μ) ^ 2 ≤ ∫ x, f x ^ 2 ∂μ := by
  simpa using cauchy h (Mom.const 1)
end Moments

@[fun_prop] lemma mom_id : Mom G1 fun x => x :=
  ⟨measurable_id, fun n => by
    --> ⊢ Integrable (fun x => |(fun x => x) x| ^ n) G1
    simpa using (memLp_id_gaussianReal' (μ := 0) (v := 1) n (by simp)).integrable_norm_pow'⟩

lemma hi_id : HI G1 (fun x => x) 0 := ⟨mom_id.int, by simp⟩
lemma hi_sq : HI G1 (fun x => x ^ 2) 1 := ⟨(mom_id.pow 2).int, by
  --> ⊢ ∫ (x : ℝ), x ^ 2 ∂G1 = 1
  have := variance_fun_id_gaussianReal (μ := 0) (v := 1)
  --> this : Var[fun x => x; gaussianReal 0 1] = ↑1
  rw [variance_eq_integral (by fun_prop)] at this
  --> this : ∫ (ω : ℝ), (ω - ∫ (x : ℝ), x ∂gaussianReal 0 1) ^ 2 ∂gaussianReal 0 1 = ↑1
  simpa using this⟩

def pdf (x : ℝ) : ℝ := exp (-x ^ 2 / 2) / √(2 * π)
lemma pdf_eq (x : ℝ) : gaussianPDFReal 0 1 x = pdf x := by
  simp [gaussianPDFReal, pdf]; /-> ⊢ (√π)⁻¹ * (√2)⁻¹ * rexp (-x ^ 2 / 2) = rexp (-x ^ 2 / 2) / (√2 * √π) -/ ring
lemma pdf_pos (x : ℝ) : 0 < pdf x := by unfold pdf; positivity
lemma int_G1 (f : ℝ → ℝ) : ∫ x, f x ∂G1 = ∫ x, pdf x * f x := by
  simp [integral_gaussianReal_eq_integral_smul, pdf_eq]
lemma integrable_G1 {f : ℝ → ℝ} (h : Integrable f G1) : Integrable fun x => pdf x * f x := by
  rw [G1, gaussianReal_of_var_ne_zero _ one_ne_zero, integrable_withDensity_iff_integrable_smul'
    (by fun_prop) (ae_of_all _ fun _ => gaussianPDF_lt_top)] at h
  --> h : Integrable (fun x => (gaussianPDF 0 1 x).toReal • f x) ℙ
  simpa [pdf_eq] using h
lemma pdf_deriv (x : ℝ) : HasDerivAt pdf (-x * pdf x) x :=
  (((hasDerivAt_pow 2 x).fun_neg.div_const 2).exp.div_const (√(2 * π))).congr_deriv (by
    unfold pdf; push_cast; ring)

lemma stein {f f' : ℝ → ℝ} (h : ∀ x, HasDerivAt f (f' x) x) (hf : Mom G1 f) (hf' : Mom G1 f') :
    ∫ x, x * f x ∂G1 = ∫ x, f' x ∂G1 := by
  have k := (hi G1 f').sub (hi G1 fun x => x * f x)
  --> k : HI G1 (fun x => f' x - x * f x) (∫ (x : ℝ), f' x ∂G1 - ∫ (x : ℝ), x * f x ∂G1)
  have := integral_eq_zero_of_hasDerivAt_of_integrable
    (fun x => ((pdf_deriv x).fun_mul (h x)).congr_deriv (by ring)) (integrable_G1 k.1) (integrable_G1 hf.int)
  --> this : ∫ (x : ℝ), pdf x * (f' x - x * f x) = 0
  rw [← int_G1, k.2] at this; /-> this : ∫ (x : ℝ), f' x ∂G1 - ∫ (x : ℝ), x * f x ∂G1 = 0 -/ linarith

variable {I J A : Type} [Fintype I] [Fintype J] [Fintype A] [Nonempty A]

lemma mp_eval (i : I) : MeasurePreserving (fun g : I → ℝ => g i) (GI I) G1 :=
  measurePreserving_eval (fun _ => G1) i
@[fun_prop] lemma mom_eval (i : I) : Mom (GI I) fun g => g i := mom_id.comp (mp_eval i)
@[fun_prop] lemma mom_dot (a : I → ℝ) : Mom (GI I) fun g => a ⬝ᵥ g :=
  Mom.sum _ fun i => (Mom.const _).mul (mom_eval i)
lemma hi_dot (a : I → ℝ) : HI (GI I) (fun g => a ⬝ᵥ g) 0 :=
  (HI.sum univ fun i => (hi_id.comp (mp_eval i)).mul (a i)).congr (fun _ => rfl) (by simp)

lemma mp_sum : MeasurePreserving (fun p : (I → ℝ) × (J → ℝ) => Sum.elim p.1 p.2)
    ((GI I).prod (GI J)) (GI (I ⊕ J)) :=
  measurePreserving_sumPiEquivProdPi_symm (fun _ : I ⊕ J => G1)

lemma mp_inj {e : J → I} (he : Function.Injective e) :
    MeasurePreserving (fun (g : I → ℝ) j => g (e j)) (GI I) (GI J) := by
  refine ⟨by fun_prop, ?_⟩
  --> ⊢ Measure.map (fun g j => g (e j)) (GI I) = GI J
  have := (iIndepFun_pi (μ := fun _ : I => G1) (X := fun _ => id) (fun _ => aemeasurable_id)).precomp he
  --> this : iIndepFun (fun i ω => id (ω (e i))) (Measure.pi fun x => G1)
  have := (iIndepFun_iff_map_fun_eq_pi_map fun j => (measurable_pi_apply (e j)).aemeasurable).1 this
  --> this : Measure.map (fun ω i => ω (e i)) (Measure.pi fun x => G1) = Measure.pi fun i => Measure.map (fun f => f (e i)) (Measure.pi fun x => G1)
  simpa [(mp_eval _).map_eq] using this

lemma mp_update [DecidableEq I] (i : I) :
    MeasurePreserving (fun p : (I → ℝ) × ℝ => Function.update p.1 i p.2) ((GI I).prod G1) (GI I) := by
  have h1 := mp_inj (I := I ⊕ Unit) (e := fun j : I => if j = i then .inr () else .inl j)
    (by intro a b; /-> a b : I  ⊢ (fun j => if j = i then Sum.inr () else Sum.inl j) a = (fun j => if j = i then Sum.inr () else Sum.inl j) b → a = b -/ grind)
  --> h1 : MeasurePreserving (fun g j => g (if j = i then Sum.inr () else Sum.inl j)) (GI (I ⊕ Unit)) (GI I)
  convert h1.comp (mp_sum.comp ((MeasurePreserving.id (GI I)).prod
    (measurePreserving_funUnique G1 Unit).symm)) using 1
  --> ⊢ … = (fun g j => g (if j = i then Sum.inr () else Sum.inl j)) ∘ (fun p => Sum.elim p.1 p.2) ∘ Prod.map id ⇑(MeasurableEquiv.funUnique Unit ℝ).symm
  ext p j; /-> p : (I → ℝ) × ℝ;  j : I  ⊢ Function.update p.1 i p.2 j = (… ∘ …) p j -/ by_cases h : j = i <;> simp [h]

def soft (v : A → ℝ) (α : A) : ℝ := exp (v α) / ∑ β, exp (v β)
lemma Zpos (v : A → ℝ) : 0 < ∑ β, exp (v β) := sum_pos (fun _ _ => exp_pos _) univ_nonempty
lemma soft_pos (v : A → ℝ) (α : A) : 0 < soft v α := div_pos (exp_pos _) (Zpos v)
lemma soft_sum (v : A → ℝ) : ∑ α, soft v α = 1 := by simp [soft, ← sum_div, (Zpos v).ne']
lemma soft_le (v : A → ℝ) (α : A) : |soft v α| ≤ 1 := by
  rw [abs_of_pos (soft_pos v α), ← soft_sum v]
  --> ⊢ soft v α ≤ ∑ α, soft v α
  exact single_le_sum (fun β _ => (soft_pos v β).le) (mem_univ α)
lemma mom_soft {Ω : Type} [MeasurableSpace Ω] (μ : Measure Ω) [IsFiniteMeasure μ] {v : Ω → A → ℝ}
    (h : ∀ α, Measurable fun x => v x α) (α : A) : Mom μ fun x => soft (v x) α :=
  (Mom.const 1).mono ((h α).exp.div (Finset.measurable_sum _ fun β _ => (h β).exp)) fun _ => soft_le _ _

def lse (v : A → ℝ) : ℝ := log (∑ β, exp (v β))
lemma sup_le_lse (v : A → ℝ) : ⨆ α, v α ≤ lse v := ciSup_le fun α =>
  (le_log_iff_exp_le (Zpos v)).2 (single_le_sum (fun β _ => (exp_pos (v β)).le) (mem_univ α))
lemma lse_le (v : A → ℝ) : lse v ≤ (⨆ α, v α) + log (Fintype.card A) := by
  rw [lse, log_le_iff_le_exp (Zpos v), exp_add, exp_log (by exact_mod_cast Fintype.card_pos)]
  --> ⊢ ∑ β, rexp (v β) ≤ rexp (⨆ α, v α) * ↑(Fintype.card A)
  exact (sum_le_sum fun α _ => exp_le_exp.2 (le_sup' v α)).trans (by simp [mul_comm])
lemma mom_lse (c : A → ℝ) (a : A → I → ℝ) : Mom (GI I) fun g => lse fun α => c α + a α ⬝ᵥ g := by
  refine Mom.mono (g := fun g => |⨆ α, c α + a α ⬝ᵥ g| + |log (Fintype.card A)|) (by fun_prop)
    (by unfold lse dotProduct; fun_prop) fun g => ?_
  --> g : I → ℝ  ⊢ |lse fun α => c α + a α ⬝ᵥ g| ≤ |⨆ α, c α + a α ⬝ᵥ g| + |log ↑(Fintype.card A)|
  have := sup_le_lse fun α => c α + a α ⬝ᵥ g
  --> this : ⨆ α, c α + a α ⬝ᵥ g ≤ lse fun α => c α + a α ⬝ᵥ g
  have := lse_le fun α => c α + a α ⬝ᵥ g
  --> this : (lse fun α => c α + a α ⬝ᵥ g) ≤ (⨆ α, c α + a α ⬝ᵥ g) + log ↑(Fintype.card A)
  grind

lemma stein_soft (c : A → ℝ) (a : A → I → ℝ) (α : A) (i : I) :
    ∫ g, g i * soft (fun α => c α + a α ⬝ᵥ g) α ∂GI I = ∑ β, (a α i - a β i) *
      ∫ g, soft (fun α => c α + a α ⬝ᵥ g) α * soft (fun α => c α + a α ⬝ᵥ g) β ∂GI I := by
  classical
  have hm := mom_soft (GI I) (v := fun g α => c α + a α ⬝ᵥ g) (fun α => (mom_dot _).1.const_add _)
  --> hm : ∀ (α : A), Mom (GI I) fun x => soft (fun α => c α + a α ⬝ᵥ x) α
  have h1 := (hi _ _ ((mom_eval i).mul (hm α))).comp (mp_update i)
  --> h1 : HI ((GI I).prod G1) (fun x => Function.update x.1 i x.2 i * soft (fun α => c α + a α ⬝ᵥ Function.update x.1 i x.2) α) (∫ (x : I → ℝ), x i * soft (fun α => c α + a α ⬝ᵥ x) α ∂GI I)
  have h2 := (HI.sum univ fun β => (hi _ _ ((hm α).mul (hm β))).mul (a α i - a β i)).comp (mp_update i)
  --> h2 : HI ((GI I).prod G1) (fun x => ∑ i_1, (a α i - a i_1 i) * (soft (fun α => c α + a α ⬝ᵥ Function.update x.1 i x.2) α * soft (fun α => c α + a α ⬝ᵥ Function.update x.1 i x.2) i_1)) (∑ i_1, (a α i - a i_1 i) * ∫ (x : I → ℝ), soft (fun α => c α + a α ⬝ᵥ x) α * soft (fun α => c α + a α ⬝ᵥ x) i_1 ∂GI I)
  rw [← h1.2, ← h2.2, integral_prod _ h1.1, integral_prod _ h2.1]
  --> ⊢ ∫ (x : I → ℝ), ∫ (y : ℝ), Function.update (x, y).1 i (x, y).2 i * soft (fun α => c α + a α ⬝ᵥ Function.update (x, y).1 i (x, y).2) α ∂G1 ∂GI I = ∫ (x : I → ℝ), ∫ (y : ℝ), ∑ i_1, (a α i - a i_1 i) * (soft (fun α => c α + a α ⬝ᵥ Function.update (x, y).1 i (x, y).2) α * soft (fun α => c α + a α ⬝ᵥ Function.update (x, y).1 i (x, y).2) i_1) ∂G1 ∂GI I
  congr 1; ext g
  --> g : I → ℝ
  --> ⊢ ∫ (y : ℝ), Function.update (g, y).1 i (g, y).2 i * soft (fun α => c α + a α ⬝ᵥ Function.update (g, y).1 i (g, y).2) α ∂G1 = ∫ (y : ℝ), ∑ i_1, (a α i - a i_1 i) * (soft (fun α => c α + a α ⬝ᵥ Function.update (g, y).1 i (g, y).2) α * soft (fun α => c α + a α ⬝ᵥ Function.update (g, y).1 i (g, y).2) i_1) ∂G1
  simp only [Function.update_self]
  --> ⊢ ∫ (y : ℝ), y * soft (fun α => c α + a α ⬝ᵥ Function.update g i y) α ∂G1 = ∫ (y : ℝ), ∑ x, (a α i - a x i) * (soft (fun α => c α + a α ⬝ᵥ Function.update g i y) α * soft (fun α => c α + a α ⬝ᵥ Function.update g i y) x) ∂G1
  have hd (β) (t : ℝ) : HasDerivAt (fun t => c β + a β ⬝ᵥ Function.update g i t) (a β i) t :=
    ((HasDerivAt.fun_sum fun j _ => (hasDerivAt_pi.1 (hasDerivAt_update g i t) j).const_mul
      (a β j)).const_add _).congr_deriv (by simp [Pi.single_apply])
  have hs := mom_soft G1 (v := fun t β => c β + a β ⬝ᵥ Function.update g i t)
    fun β => (continuous_iff_continuousAt.2 fun t => (hd β t).continuousAt).measurable
  --> hs : ∀ (α : A), Mom G1 fun x => soft (fun β => c β + a β ⬝ᵥ Function.update g i x) α
  refine stein (fun t => ?_) (hs α) (Mom.sum _ fun β => (Mom.const _).mul ((hs α).mul (hs β)))
  --> t : ℝ
  --> ⊢ HasDerivAt (fun y => …) (∑ x, (a α i - a x i) * (soft (fun α => c α + a α ⬝ᵥ Function.update g i t) α * soft (fun α => c α + a α ⬝ᵥ Function.update g i t) x)) t
  refine ((hd α t).exp.fun_div (HasDerivAt.fun_sum fun β _ => (hd β t).exp) (Zpos _).ne').congr_deriv ?_
  --> ⊢ (rexp (c α + a α ⬝ᵥ Function.update g i t) * a α i * ∑ i_1, rexp (c i_1 + a i_1 ⬝ᵥ Function.update g i t) - rexp (c α + a α ⬝ᵥ Function.update g i t) * ∑ i_1, rexp (c i_1 + a i_1 ⬝ᵥ Function.update g i t) * a i_1 i) / (∑ i_1, rexp (c i_1 + a i_1 ⬝ᵥ Function.update g i t)) ^ 2 = ∑ x, …
  rw [mul_sum, mul_sum, ← sum_sub_distrib, sum_div]
  --> ⊢ ∑ i_1, (… * … - … * (… * a i_1 i)) / (∑ i_2, rexp (c i_2 + a i_2 ⬝ᵥ Function.update g i t)) ^ 2 = …
  exact sum_congr rfl fun β _ => by unfold soft; /-> β : A;  x✝ : β ∈ univ  ⊢ (… * rexp (c β + a β ⬝ᵥ Function.update g i t) - … * (rexp (c β + a β ⬝ᵥ Function.update g i t) * a β i)) / (∑ i_1, …) ^ 2 = (a α i - a β i) * ((rexp (… α) / ∑ β, rexp (… β)) * (rexp ((fun α => c α + a α ⬝ᵥ Function.update g i t) β) / ∑ β, rexp ((fun α => c α + a α ⬝ᵥ Function.update g i t) β))) -/ ring

/-- The expected maximum of a finite Gaussian family. -/
def GM (c : A → ℝ) (a : A → I → ℝ) : ℝ := ∫ g, ⨆ α, c α + a α ⬝ᵥ g ∂GI I
lemma hi_GM (c : A → ℝ) (a : A → I → ℝ) : HI (GI I) (fun g => ⨆ α, c α + a α ⬝ᵥ g) (GM c a) := hi _ _
def inc (a : A → I → ℝ) (α β : A) : ℝ := a α ⬝ᵥ a α + a β ⬝ᵥ a β - 2 * a α ⬝ᵥ a β

lemma lse_mono (c : A → ℝ) (a b : A → I → ℝ) (ho : ∀ α β, a α ⬝ᵥ b β = 0)
    (h : ∀ α β, inc a α β ≤ inc b α β) :
    ∫ g, lse (fun α => c α + a α ⬝ᵥ g) ∂GI I ≤ ∫ g, lse (fun α => c α + b α ⬝ᵥ g) ∂GI I := by
  let w (θ : ℝ) (α : A) : I → ℝ := cos θ • a α + sin θ • b α
  let w' (θ : ℝ) (α : A) : I → ℝ := (-sin θ) • a α + cos θ • b α
  let p (θ : ℝ) (g : I → ℝ) := soft fun α => c α + w θ α ⬝ᵥ g
  have hm (θ α) : Mom (GI I) fun g => p θ g α := mom_soft _ (fun α => (mom_dot _).1.const_add _) α
  have hd (θ : ℝ) : HasDerivAt (fun θ => ∫ g, lse (fun α => c α + w θ α ⬝ᵥ g) ∂GI I)
      (∫ g, ∑ α, p θ g α * w' θ α ⬝ᵥ g ∂GI I) θ := by
    refine (hasDerivAt_integral_of_dominated_loc_of_deriv_le (s := Set.univ)
      (F' := fun θ g => ∑ α, p θ g α * w' θ α ⬝ᵥ g) (bound := fun g => ∑ α, (|a α ⬝ᵥ g| + |b α ⬝ᵥ g|))
      Filter.univ_mem (.of_forall fun θ => (mom_lse _ _).int.1) (mom_lse _ _).int
      (Mom.sum _ fun α => (hm θ α).mul (mom_dot _)).int.1 (ae_of_all _ fun g θ _ => ?_)
      (Mom.int (by fun_prop)) (ae_of_all _ fun g θ _ => ?_)).2
    --> g : I → ℝ;  x✝ : θ ∈ Set.univ  ⊢ ‖∑ α, p θ g α * w' θ α ⬝ᵥ g‖ ≤ ∑ α, (|a α ⬝ᵥ g| + |b α ⬝ᵥ g|)
    · refine norm_sum_le_of_le _ fun α _ => ?_
      --> α : A;  x✝ : α ∈ univ  ⊢ ‖p θ g α * w' θ α ⬝ᵥ g‖ ≤ |a α ⬝ᵥ g| + |b α ⬝ᵥ g|
      rw [norm_mul]
      --> ⊢ ‖p θ g α‖ * ‖w' θ α ⬝ᵥ g‖ ≤ |a α ⬝ᵥ g| + |b α ⬝ᵥ g|
      refine (mul_le_of_le_one_left (norm_nonneg _) (soft_le _ _)).trans ?_
      --> ⊢ ‖w' θ α ⬝ᵥ g‖ ≤ |a α ⬝ᵥ g| + |b α ⬝ᵥ g|
      simp only [w', add_dotProduct, smul_dotProduct, smul_eq_mul]
      --> ⊢ ‖-sin θ * a α ⬝ᵥ g + cos θ * b α ⬝ᵥ g‖ ≤ |a α ⬝ᵥ g| + |b α ⬝ᵥ g|
      refine norm_add_le_of_le ?_ ?_ <;> rw [norm_mul] <;> apply mul_le_of_le_one_left (abs_nonneg _) <;>
        simp [abs_sin_le_one, abs_cos_le_one]
    --> g : I → ℝ;  x✝ : θ ∈ Set.univ
    --> ⊢ HasDerivAt (fun x => lse fun α => c α + w x α ⬝ᵥ g) (∑ α, p θ g α * w' θ α ⬝ᵥ g) θ
    · simp only [p, w, w', add_dotProduct, smul_dotProduct, smul_eq_mul]
      --> ⊢ HasDerivAt (fun x => lse fun α => c α + (cos x * a α ⬝ᵥ g + sin x * b α ⬝ᵥ g)) (∑ x, soft (fun α => c α + (cos θ * a α ⬝ᵥ g + sin θ * b α ⬝ᵥ g)) x * (-sin θ * a x ⬝ᵥ g + cos θ * b x ⬝ᵥ g)) θ
      refine ((HasDerivAt.fun_sum fun α _ => ((((hasDerivAt_cos θ).mul_const _).fun_add
        ((hasDerivAt_sin θ).mul_const _)).const_add _).exp).log (Zpos _).ne').congr_deriv ?_
      --> ⊢ (∑ i, rexp (c i + (cos θ * a i ⬝ᵥ g + sin θ * b i ⬝ᵥ g)) * (-sin θ * a i ⬝ᵥ g + cos θ * b i ⬝ᵥ g)) / ∑ i, rexp (c i + (cos θ * a i ⬝ᵥ g + sin θ * b i ⬝ᵥ g)) = ∑ x, …
      rw [sum_div]; /-> ⊢ ∑ i, rexp (c i + (cos θ * a i ⬝ᵥ g + sin θ * b i ⬝ᵥ g)) * (-sin θ * a i ⬝ᵥ g + cos θ * b i ⬝ᵥ g) / ∑ i, rexp (c i + (cos θ * a i ⬝ᵥ g + sin θ * b i ⬝ᵥ g)) = ∑ x, soft (fun α => c α + (cos θ * a α ⬝ᵥ g + sin θ * b α ⬝ᵥ g)) x * (-sin θ * a x ⬝ᵥ g + cos θ * b x ⬝ᵥ g) -/ exact sum_congr rfl fun β _ => by unfold soft; /-> β : A;  x✝ : β ∈ univ  ⊢ rexp (c β + (cos θ * a β ⬝ᵥ g + sin θ * b β ⬝ᵥ g)) * (-sin θ * a β ⬝ᵥ g + cos θ * b β ⬝ᵥ g) / … = (rexp (… β) / ∑ β, rexp ((fun α => c α + (cos θ * a α ⬝ᵥ g + sin θ * b α ⬝ᵥ g)) β)) * (-sin θ * a β ⬝ᵥ g + cos θ * b β ⬝ᵥ g) -/ ring
  obtain ⟨θ, hθ, e⟩ := exists_hasDerivAt_eq_slope _ _ pi_div_two_pos
    (fun θ _ => (hd θ).continuousAt.continuousWithinAt) fun θ _ => hd θ
  --> θ : ℝ;  hθ : θ ∈ Set.Ioo 0 (π / 2)
  --> e : ∫ (g : I → ℝ), ∑ α, p θ g α * w' θ α ⬝ᵥ g ∂GI I = (∫ (g : I → ℝ), lse fun α => c α + w (π / 2) α ⬝ᵥ g ∂GI I - ∫ (g : I → ℝ), lse fun α => c α + w 0 α ⬝ᵥ g ∂GI I) / (π / 2 - 0)
  suffices 0 ≤ ∫ g, ∑ α, p θ g α * w' θ α ⬝ᵥ g ∂GI I by
    --> this : 0 ≤ ∫ (g : I → ℝ), ∑ α, p θ g α * w' θ α ⬝ᵥ g ∂GI I
    rw [e, le_div_iff₀ (by simp [pi_pos])] at this; /-> this : 0 * (π / 2 - 0) ≤ ∫ (g : I → ℝ), lse fun α => c α + w (π / 2) α ⬝ᵥ g ∂GI I - ∫ (g : I → ℝ), lse fun α => c α + w 0 α ⬝ᵥ g ∂GI I -/ simpa [w] using this
  let P (α β) := ∫ g, p θ g α * p θ g β ∂GI I
  have e1 : ∫ g, ∑ α, p θ g α * w' θ α ⬝ᵥ g ∂GI I = ∑ α, ∑ β, w' θ α ⬝ᵥ (w θ α - w θ β) * P α β := by
    refine (HI.sum univ fun α => (HI.sum univ fun i =>
      (hi _ _ ((mom_eval i).mul (hm θ α))).mul (w' θ α i)).congr (fun g => ?_) ?_).2
    --> α : A;  g : I → ℝ  ⊢ p θ g α * w' θ α ⬝ᵥ g = ∑ i, w' θ α i * (g i * p θ g α)
    · rw [dotProduct, mul_sum]; /-> ⊢ ∑ i, p θ g α * (w' θ α i * g i) = ∑ i, w' θ α i * (g i * p θ g α) -/ exact sum_congr rfl fun i _ => by ring
    --> α : A  ⊢ ∑ β, w' θ α ⬝ᵥ (w θ α - w θ β) * P α β = ∑ i, w' θ α i * ∫ (x : I → ℝ), x i * p θ x α ∂GI I
    · simp only [p, stein_soft, mul_sum]; rw [sum_comm]
      --> ⊢ … = ∑ y, ∑ x, w' θ α x * ((w θ α x - w θ y x) * ∫ (g : I → ℝ), soft (fun α => c α + w θ α ⬝ᵥ g) α * soft (fun α => c α + w θ α ⬝ᵥ g) y ∂GI I)
      refine sum_congr rfl fun β _ => ?_
      --> β : A;  x✝ : β ∈ univ
      --> ⊢ w' θ α ⬝ᵥ (w θ α - w θ β) * P α β = ∑ x, w' θ α x * ((w θ α x - w θ β x) * ∫ (g : I → ℝ), soft (fun α => c α + w θ α ⬝ᵥ g) α * soft (fun α => c α + w θ α ⬝ᵥ g) β ∂GI I)
      rw [dotProduct, sum_mul]; /-> ⊢ ∑ i, w' θ α i * (w θ α - w θ β) i * P α β = … -/ exact sum_congr rfl fun i _ => mul_assoc _ _ _
  have e2 := e1.trans sum_comm
  --> e2 : ∫ (g : I → ℝ), ∑ α, p θ g α * w' θ α ⬝ᵥ g ∂GI I = ∑ y, ∑ x, w' θ x ⬝ᵥ (w θ x - w θ y) * P x y
  have : 0 ≤ ∑ α, ∑ β, (w' θ α ⬝ᵥ (w θ α - w θ β) * P α β + w' θ β ⬝ᵥ (w θ β - w θ α) * P β α) := by
    refine sum_nonneg fun α _ => sum_nonneg fun β _ => ?_
    --> α : A;  x✝¹ : α ∈ univ;  β : A;  x✝ : β ∈ univ
    --> ⊢ 0 ≤ w' θ α ⬝ᵥ (w θ α - w θ β) * P α β + w' θ β ⬝ᵥ (w θ β - w θ α) * P β α
    have h1 : P β α = P α β := by simp only [P, mul_comm]
    have h2 : 0 ≤ P α β := integral_nonneg fun g => (mul_pos (soft_pos _ _) (soft_pos _ _)).le
    have h3 := sin_nonneg_of_nonneg_of_le_pi hθ.1.le (by linarith [hθ.2, pi_pos])
    --> h3 : 0 ≤ sin θ
    have h4 := cos_nonneg_of_neg_pi_div_two_le_of_le (by linarith [hθ.1, pi_pos]) hθ.2.le
    --> h4 : 0 ≤ cos θ
    refine (mul_nonneg (mul_nonneg (mul_nonneg h3 h4) (sub_nonneg.2 (h α β))) h2).trans_eq ?_
    --> ⊢ sin θ * cos θ * (inc b α β - inc a α β) * P α β = …
    simp only [h1, w, w', inc, add_dotProduct, smul_dotProduct, dotProduct_sub, dotProduct_add,
      dotProduct_smul, smul_eq_mul, ho, dotProduct_comm (b _) (a _)]
    rw [dotProduct_comm (a β) (a α), dotProduct_comm (b β) (b α)]; ring
  simp only [sum_add_distrib] at this; /-> this : 0 ≤ ∑ x, ∑ x_1, w' θ x ⬝ᵥ (w θ x - w θ x_1) * P x x_1 + ∑ x, ∑ x_1, w' θ x_1 ⬝ᵥ (w θ x_1 - w θ x) * P x_1 x -/ linarith

lemma GM_sum (c : A → ℝ) (a : A → I → ℝ) (b : A → J → ℝ) :
    HI (GI I) (fun g => GM (fun α => c α + a α ⬝ᵥ g) b) (GM c fun α => Sum.elim (a α) (b α)) := by
  have := (hi_GM c fun α => Sum.elim (a α) (b α)).comp mp_sum
  --> this : HI ((GI I).prod (GI J)) (fun x => ⨆ α, c α + Sum.elim (a α) (b α) ⬝ᵥ Sum.elim x.1 x.2) (GM c fun α => Sum.elim (a α) (b α))
  simp only [sumElim_dotProduct_sumElim, ← add_assoc] at this
  --> this : HI ((GI I).prod (GI J)) (fun x => ⨆ α, c α + a α ⬝ᵥ x.1 + b α ⬝ᵥ x.2) (GM c fun α => Sum.elim (a α) (b α))
  exact ⟨this.1.integral_prod_left, (integral_prod _ this.1).symm.trans this.2⟩

theorem sudakov (c : A → ℝ) (a : A → I → ℝ) (b : A → J → ℝ) (h : ∀ α β, inc a α β ≤ inc b α β) :
    GM c a ≤ GM c b := by
  have key (k : ℝ) (hk : 0 < k) : k * GM c a ≤ k * GM c b + log (Fintype.card A) := by
    refine le_trans ?_ ((lse_mono (fun α => k * c α) (fun α => Sum.elim (k • a α) (0 : J → ℝ))
      (fun α => Sum.elim (0 : I → ℝ) (k • b α)) (by simp) fun α β => ?_).trans ?_)
    --> ⊢ k * GM c a ≤ ∫ (g : I ⊕ J → ℝ), lse fun α => k * c α + Sum.elim (k • a α) 0 ⬝ᵥ g ∂GI (I ⊕ J)
    · refine (((hi_GM c a).comp (mp_inj (Sum.inl_injective (β := J)))).mul k).le (hi _ _ (mom_lse _ _))
        fun g => le_trans (le_of_eq ?_) (sup_le_lse _)
      --> g : I ⊕ J → ℝ
      --> ⊢ (k * ⨆ α, c α + a α ⬝ᵥ fun j => g (Sum.inl j)) = ⨆ α, k * c α + Sum.elim (k • a α) 0 ⬝ᵥ g
      simp [Real.mul_iSup_of_nonneg hk.le, dotProduct, mul_add, mul_sum, mul_assoc]
    --> α β : A  ⊢ inc (fun α => Sum.elim (k • a α) 0) α β ≤ inc (fun α => Sum.elim 0 (k • b α)) α β
    · have := mul_le_mul_of_nonneg_left (h α β) (mul_self_nonneg k)
      --> this : k * k * inc a α β ≤ k * k * inc b α β
      simp [inc] at this ⊢; /-> this : k * k * (a α ⬝ᵥ a α + a β ⬝ᵥ a β - 2 * a α ⬝ᵥ a β) ≤ k * k * (b α ⬝ᵥ b α + b β ⬝ᵥ b β - 2 * b α ⬝ᵥ b β)  ⊢ k * (k * a α ⬝ᵥ a α) + k * (k * a β ⬝ᵥ a β) ≤ k * (k * b α ⬝ᵥ b α) + k * (k * b β ⬝ᵥ b β) - 2 * (k * (k * b α ⬝ᵥ b β)) + 2 * (k * (k * a α ⬝ᵥ a β)) -/ linarith
    --> ⊢ ∫ (g : I ⊕ J → ℝ), lse fun α => k * c α + Sum.elim 0 (k • b α) ⬝ᵥ g ∂GI (I ⊕ J) ≤ k * GM c b + log ↑(Fintype.card A)
    · refine (hi _ _ (mom_lse _ _)).le ((((hi_GM c b).comp (mp_inj (Sum.inr_injective (α := I)))).mul k).addc _)
        fun g => (lse_le _).trans (le_of_eq ?_)
      --> g : I ⊕ J → ℝ
      --> ⊢ (⨆ α, k * c α + Sum.elim 0 (k • b α) ⬝ᵥ g) + log ↑(Fintype.card A) = (k * ⨆ α, c α + b α ⬝ᵥ fun j => g (Sum.inr j)) + log ↑(Fintype.card A)
      simp [Real.mul_iSup_of_nonneg hk.le, dotProduct, mul_add, mul_sum, mul_assoc]
  by_contra! hc
  --> hc : GM c b < GM c a  ⊢ False
  have hc := sub_pos.2 hc
  --> hc : 0 < GM c a - GM c b
  have := key ((|log (Fintype.card A)| + 1) / (GM c a - GM c b)) (by positivity)
  --> this : (|log ↑(Fintype.card A)| + 1) / (GM c a - GM c b) * GM c a ≤ (|log ↑(Fintype.card A)| + 1) / (GM c a - GM c b) * GM c b + log ↑(Fintype.card A)
  linarith [div_mul_cancel₀ (|log (Fintype.card A)| + 1) hc.ne', le_abs_self (log (Fintype.card A))]

lemma le_GM (c : A → ℝ) (a : A → I → ℝ) (α : A) : c α ≤ GM c a := by
  simpa using ((HI.const (c α)).add (hi_dot (a α))).le (hi_GM c a)
    fun g => le_sup' (fun α => c α + a α ⬝ᵥ g) α

lemma GM_sub {B : Type} [Fintype B] [Nonempty B] (c : A → ℝ) (a : A → I → ℝ) (d : B → ℝ)
    (b : B → J → ℝ) (e : B → A) (k : ℝ) (hc : ∀ β, c (e β) = k + d β)
    (h : ∀ α β, a (e α) ⬝ᵥ a (e β) = b α ⬝ᵥ b β) : k + GM d b ≤ GM c a := by
  have h1 := sudakov d b (fun β => a (e β)) (by simp [inc, h])
  --> h1 : GM d b ≤ GM d fun β => a (e β)
  have := (hi_GM d fun β => a (e β)).le ((hi_GM c a).addc (-k)) fun g => ciSup_le fun β => by
    --> g : I → ℝ;  β : B  ⊢ d β + a (e β) ⬝ᵥ g ≤ (⨆ α, c α + a α ⬝ᵥ g) + -k
    linarith [le_sup' (fun α => c α + a α ⬝ᵥ g) (e β), hc β]
  --> this : (GM d fun β => a (e β)) ≤ GM c a + -k
  linarith

/-! ### The spin glass as a Gaussian family -/
variable {N : ℕ}
def sp (σ : Fin N → Bool) (i : Fin N) : ℝ := spin (σ i)
lemma sp_sq (σ : Fin N → Bool) (i : Fin N) : sp σ i * sp σ i = 1 := by
  unfold sp spin; split_ifs <;> simp
lemma sp_abs (σ : Fin N → Bool) (i : Fin N) : |sp σ i| = 1 := by
  unfold sp spin; split_ifs <;> simp
lemma sp_dot (σ : Fin N → Bool) : sp σ ⬝ᵥ sp σ = N := by simp [dotProduct, sp_sq]
def cpl (σ : Fin N → Bool) (p : Fin N × Fin N) : ℝ := if p.2 < p.1 then sp σ p.1 * sp σ p.2 / √N else 0
/-- Minus the expected ground-state energy in the field `h`. -/
def gs (h : ℝ) (N : ℕ) : ℝ := GM (fun σ : Fin N → Bool => h * ∑ i, sp σ i) cpl

lemma gs_eq (N : ℕ) : ∫ J, (⨅ s, energy J s) ∂couplings N = -gs field N := by
  rw [gs, GM, ← integral_neg]; congr 1; ext J
  --> J : Fin N × Fin N → ℝ  ⊢ ⨅ s, energy J s = -⨆ α, field * ∑ i, sp α i + cpl α ⬝ᵥ J
  rw [← neg_one_mul, Real.mul_iSup_of_nonpos (by norm_num)]; congr 1; ext σ
  --> σ : Fin N → Bool  ⊢ energy J σ = -1 * (field * ∑ i, sp σ i + cpl σ ⬝ᵥ J)
  simp only [energy, neg_one_mul, neg_inj, dotProduct, Fintype.sum_prod_type]
  --> ⊢ ∑ i, spin (σ i) * (field + ∑ j < i, J (i, j) * spin (σ j) / √↑N) = field * ∑ i, sp σ i + ∑ x, ∑ y, cpl σ (x, y) * J (x, y)
  rw [mul_sum, ← sum_add_distrib]
  --> ⊢ … = ∑ x, (field * sp σ x + ∑ y, cpl σ (x, y) * J (x, y))
  refine sum_congr rfl fun i _ => ?_
  --> i : Fin N;  x✝ : i ∈ univ
  --> ⊢ spin (σ i) * (field + ∑ j < i, J (i, j) * spin (σ j) / √↑N) = field * sp σ i + ∑ y, cpl σ (i, y) * J (i, y)
  rw [mul_add, mul_sum, ← filter_gt_eq_Iio, sum_filter, mul_comm]; congr 1
  --> ⊢ (∑ a, if a < i then spin (σ i) * (J (i, a) * spin (σ a) / √↑N) else 0) = ∑ y, cpl σ (i, y) * J (i, y)
  exact sum_congr rfl fun j _ => by unfold cpl sp; /-> j : Fin N;  x✝ : j ∈ univ  ⊢ (if j < i then spin (σ i) * (J (i, j) * spin (σ j) / √↑N) else 0) = (if (i, j).2 < (i, j).1 then spin (σ (i, j).1) * spin (σ (i, j).2) / √↑N else 0) * J (i, j) -/ split_ifs <;> ring

lemma cpl_dot (hN : 0 < N) (σ τ : Fin N → Bool) : cpl σ ⬝ᵥ cpl τ = (sp σ ⬝ᵥ sp τ) ^ 2 / (2 * N) - 1 / 2 := by
  have hN' : (0 : ℝ) < N := by exact_mod_cast hN
  have e (i j : Fin N) : sp σ i * sp τ i * (sp σ j * sp τ j) =
      N * (cpl σ (i, j) * cpl τ (i, j)) + N * (cpl σ (j, i) * cpl τ (j, i)) + if i = j then 1 else 0 := by
    unfold cpl
    --> ⊢ sp σ i * sp τ i * (sp σ j * sp τ j) = ↑N * ((if (i, j).2 < (i, j).1 then sp σ (i, j).1 * sp σ (i, j).2 / √↑N else 0) * if (i, j).2 < (i, j).1 then sp τ (i, j).1 * sp τ (i, j).2 / √↑N else 0) + ↑N * ((if (j, i).2 < (j, i).1 then sp σ (j, i).1 * sp σ (j, i).2 / √↑N else 0) * if (j, i).2 < (j, i).1 then sp τ (j, i).1 * sp τ (j, i).2 / √↑N else 0) + if i = j then 1 else 0
    rcases lt_trichotomy i j with h | rfl | h
    --> h : i < j
    · simp [h, h.ne, h.not_gt]; field_simp; /-> ⊢ sp σ i * sp τ i * sp σ j * sp τ j * √↑N ^ 2 = sp σ i * sp τ i * sp σ j * sp τ j * ↑N -/ simp
    --> ⊢ sp σ i * sp τ i * (sp σ i * sp τ i) = ↑N * ((if (i, i).2 < (i, i).1 then sp σ (i, i).1 * sp σ (i, i).2 / √↑N else 0) * if (i, i).2 < (i, i).1 then sp τ (i, i).1 * sp τ (i, i).2 / √↑N else 0) + ↑N * ((if (i, i).2 < (i, i).1 then sp σ (i, i).1 * sp σ (i, i).2 / √↑N else 0) * if (i, i).2 < (i, i).1 then sp τ (i, i).1 * sp τ (i, i).2 / √↑N else 0) + if i = i then 1 else 0
    · simp; /-> ⊢ sp σ i * sp τ i * (sp σ i * sp τ i) = 1 -/ rw [mul_mul_mul_comm, sp_sq, sp_sq, one_mul]
    --> h : j < i
    · simp [h, h.ne', h.not_gt]; field_simp; simp
  have : (sp σ ⬝ᵥ sp τ) ^ 2 = N * cpl σ ⬝ᵥ cpl τ + N * cpl σ ⬝ᵥ cpl τ + N := by
    rw [sq, dotProduct, sum_mul_sum]
    --> ⊢ ∑ i, ∑ j, sp σ i * sp τ i * (sp σ j * sp τ j) = ↑N * cpl σ ⬝ᵥ cpl τ + ↑N * cpl σ ⬝ᵥ cpl τ + ↑N
    simp only [e, sum_add_distrib, ← mul_sum]
    --> ⊢ (↑N * ∑ i, ∑ i_1, cpl σ (i, i_1) * cpl τ (i, i_1) + ↑N * ∑ i, ∑ i_1, cpl σ (i_1, i) * cpl τ (i_1, i) + ∑ x, ∑ x_1, if x = x_1 then 1 else 0) = …
    congr 1
    --> ⊢ ↑N * ∑ i, ∑ i_1, cpl σ (i, i_1) * cpl τ (i, i_1) + ↑N * ∑ i, ∑ i_1, cpl σ (i_1, i) * cpl τ (i_1, i) = ↑N * cpl σ ⬝ᵥ cpl τ + ↑N * cpl σ ⬝ᵥ cpl τ
    · congr 2
      --> ⊢ ∑ i, ∑ i_1, cpl σ (i, i_1) * cpl τ (i, i_1) = cpl σ ⬝ᵥ cpl τ
      exacts [(Fintype.sum_prod_type fun p => cpl σ p * cpl τ p).symm,
        (Fintype.sum_prod_type_right fun p => cpl σ p * cpl τ p).symm]
    --> ⊢ (∑ x, ∑ x_1, if x = x_1 then 1 else 0) = ↑N
    · simp
  rw [this]; field_simp; /-> ⊢ cpl σ ⬝ᵥ cpl τ * 2 = cpl σ ⬝ᵥ cpl τ * (1 + 1) + 1 - 1 -/ ring

end SK
end

/-! ## Guerra's bound, by comparison with finite trees -/
noncomputable section
namespace SK
open ProbabilityTheory Real Finset

lemma tail_ge {u : ℝ} (hu : 0 ≤ u) : G1.real (Set.Iic u) ≤ 1 - pdf (u + 1) := by
  have h1 : HI G1 ((Set.Iic u).indicator 1) (G1.real (Set.Iic u)) :=
    ⟨(integrable_const _).indicator measurableSet_Iic, integral_indicator_one measurableSet_Iic⟩
  have h2 := (HI.const 1).sub h1
  --> h2 : HI G1 (fun x => 1 - (Set.Iic u).indicator 1 x) (1 - G1.real (Set.Iic u))
  have h3 : HI volume ((Set.Ioc u (u + 1)).indicator fun _ => pdf (u + 1)) (pdf (u + 1)) :=
    ⟨(integrable_indicator_iff measurableSet_Ioc).2 (integrableOn_const (by simp)), by simp⟩
  --> h3 : HI ℙ ((Set.Ioc u (u + 1)).indicator fun x => pdf (u + 1)) (pdf (u + 1))
  have := h3.le ⟨integrable_G1 h2.1, (int_G1 _).symm.trans h2.2⟩ fun x => by
    --> x : ℝ
    --> ⊢ (Set.Ioc u (u + 1)).indicator (fun x => pdf (u + 1)) x ≤ pdf x * (1 - (Set.Iic u).indicator 1 x)
    simp only [Set.indicator, Set.mem_Ioc, Set.mem_Iic]
    --> ⊢ (if u < x ∧ x ≤ u + 1 then pdf (u + 1) else 0) ≤ pdf x * (1 - if x ≤ u then 1 x else 0)
    split_ifs with a b b
    --> a : u < x ∧ x ≤ u + 1;  b : x ≤ u  ⊢ pdf (u + 1) ≤ pdf x * (1 - 1 x)
    · linarith [a.1]
    --> a : u < x ∧ x ≤ u + 1;  b : ¬x ≤ u  ⊢ pdf (u + 1) ≤ pdf x * (1 - 0)
    · simp only [pdf, sub_zero, mul_one]; gcongr; linarith [a.1]; /-> ⊢ x ≤ u + 1 -/ exact a.2
    --> a : ¬(u < x ∧ x ≤ u + 1);  b : x ≤ u  ⊢ 0 ≤ pdf x * (1 - 1 x)
    · simp
    --> a : ¬(u < x ∧ x ≤ u + 1);  b : ¬x ≤ u  ⊢ 0 ≤ pdf x * (1 - 0)
    · simpa using (pdf_pos x).le
  --> this : pdf (u + 1) ≤ 1 - G1.real (Set.Iic u)
  linarith

lemma many {u : ℝ} (hu : 0 ≤ u) : ∃ n : ℕ, (n + 1 : ℝ) ≤ exp ((u + 5) ^ 2 / 2) ∧
    u - 1 ≤ ∫ g, ⨆ a, g a ∂GI (Fin (n + 1)) := by
  have e0 : 1 ≤ exp ((u + 4) ^ 2 / 2) := one_le_exp (by positivity)
  obtain ⟨n, hn1, hn2⟩ : ∃ n : ℕ, n ≤ exp ((u + 4) ^ 2 / 2) ∧ exp ((u + 4) ^ 2 / 2) < n + 1 :=
    ⟨_, Nat.floor_le (exp_pos _).le, Nat.lt_floor_add_one _⟩
  refine ⟨n, ?_, ?_⟩
  --> ⊢ ↑n + 1 ≤ rexp ((u + 5) ^ 2 / 2)
  · rw [show (u + 5) ^ 2 / 2 = (u + 4) ^ 2 / 2 + (u + 9 / 2) by ring, exp_add]
    --> ⊢ ↑n + 1 ≤ rexp ((u + 4) ^ 2 / 2) * rexp (u + 9 / 2)
    nlinarith [add_one_le_exp (u + 9 / 2)]
  --> ⊢ u - 1 ≤ ∫ (g : Fin (n + 1) → ℝ), ⨆ a, g a ∂GI (Fin (n + 1))
  have h1 : HI (GI (Fin (n + 1))) (fun g => ∏ a, (Set.Iic u).indicator (1 : ℝ → ℝ) (g a))
      (G1.real (Set.Iic u) ^ (n + 1)) :=
    ⟨Integrable.fintype_prod (f := fun _ => (Set.Iic u).indicator (1 : ℝ → ℝ))
      fun _ => (integrable_const _).indicator measurableSet_Iic, by
      --> ⊢ ∫ (x : Fin (n + 1) → ℝ), ∏ a, (Set.Iic u).indicator 1 (x a) ∂GI (Fin (n + 1)) = G1.real (Set.Iic u) ^ (n + 1)
      rw [integral_fintype_prod_eq_pow, integral_indicator_one measurableSet_Iic]; /-> ⊢ G1.real (Set.Iic u) ^ Fintype.card (Fin (n + 1)) = G1.real (Set.Iic u) ^ (n + 1) -/ simp⟩
  have h2 := ((hi_sq.sub (hi_id.mul (2 * u))).addc (u ^ 2)).comp (mp_eval (0 : Fin (n + 1)))
  --> h2 : HI (GI (Fin (n + 1))) (fun x => x 0 ^ 2 - 2 * u * x 0 + u ^ 2) (1 - 2 * u * 0 + u ^ 2)
  have hl : 0 < u ^ 2 + 1 := by positivity
  have h3 := (((HI.const u).sub (hi (GI (Fin (n + 1))) fun g => ⨆ a, g a)).mul (2 * (u ^ 2 + 1))).le
    (h2.add (h1.mul ((u ^ 2 + 1) ^ 2))) fun g => by
      --> g : Fin (n + 1) → ℝ
      --> ⊢ 2 * (u ^ 2 + 1) * (u - ⨆ a, g a) ≤ g 0 ^ 2 - 2 * u * g 0 + u ^ 2 + (u ^ 2 + 1) ^ 2 * ∏ a, (Set.Iic u).indicator 1 (g a)
      by_cases! h : ∀ a, g a ≤ u
      --> h : ∀ (a : Fin (n + 1)), g a ≤ u
      · simp only [Set.indicator, Set.mem_Iic, h, if_true, Pi.one_apply, prod_const_one]
        --> ⊢ 2 * (u ^ 2 + 1) * (u - ⨆ a, g a) ≤ g 0 ^ 2 - 2 * u * g 0 + u ^ 2 + (u ^ 2 + 1) ^ 2 * 1
        nlinarith [mul_le_mul_of_nonneg_left (le_sup' g 0) hl.le, sq_nonneg (u - g 0 - (u ^ 2 + 1))]
      --> h : ∃ a, u < g a
      · obtain ⟨a, ha⟩ := h
        --> a : Fin (n + 1);  ha : u < g a
        rw [prod_eq_zero (mem_univ a) (by simp [ha])]
        --> ⊢ 2 * (u ^ 2 + 1) * (u - ⨆ a, g a) ≤ g 0 ^ 2 - 2 * u * g 0 + u ^ 2 + (u ^ 2 + 1) ^ 2 * 0
        nlinarith [mul_le_mul_of_nonneg_left (ha.le.trans (le_sup' g a)) hl.le, sq_nonneg (u - g 0)]
  --> h3 : 2 * (u ^ 2 + 1) * (u - ∫ (x : Fin (n + 1) → ℝ), ⨆ a, x a ∂GI (Fin (n + 1))) ≤ 1 - 2 * u * 0 + u ^ 2 + (u ^ 2 + 1) ^ 2 * G1.real (Set.Iic u) ^ (n + 1)
  have h4 : G1.real (Set.Iic u) ^ (n + 1) ≤ exp (-pdf (u + 1)) ^ (n + 1) := by
    gcongr; /-> ⊢ G1.real (Set.Iic u) ≤ rexp (-pdf (u + 1)) -/ linarith [tail_ge hu, add_one_le_exp (-pdf (u + 1))]
  have h5 : u ^ 2 ≤ (n + 1) * pdf (u + 1) := by
    refine le_trans ?_ (mul_le_mul_of_nonneg_right hn2.le (pdf_pos _).le)
    --> ⊢ u ^ 2 ≤ rexp ((u + 4) ^ 2 / 2) * pdf (u + 1)
    rw [pdf, ← mul_div_assoc, ← exp_add, le_div_iff₀ (by positivity),
      show (u + 4) ^ 2 / 2 + -(u + 1) ^ 2 / 2 = 3 * u + 15 / 2 by ring]
    --> ⊢ u ^ 2 * √(2 * π) ≤ rexp (3 * u + 15 / 2)
    have : √(2 * π) ≤ 3 := sqrt_le_iff.2 ⟨by norm_num, by linarith [pi_le_four]⟩
    nlinarith [quadratic_le_exp_of_nonneg (x := 3 * u + 15 / 2) (by positivity), sq_nonneg u]
  have h6 : (u ^ 2 + 1) * G1.real (Set.Iic u) ^ (n + 1) ≤ 1 := by
    refine (mul_le_mul (add_one_le_exp _) h4 (by positivity) (exp_pos _).le).trans ?_
    --> ⊢ rexp (u ^ 2) * rexp (-pdf (u + 1)) ^ (n + 1) ≤ 1
    rw [← exp_nat_mul, ← exp_add, exp_le_one_iff]; push_cast; /-> ⊢ u ^ 2 + (↑n + 1) * -pdf (u + 1) ≤ 0 -/ linarith
  refine le_of_mul_le_mul_left ?_ hl
  --> ⊢ (u ^ 2 + 1) * (u - 1) ≤ (u ^ 2 + 1) * ∫ (g : Fin (n + 1) → ℝ), ⨆ a, g a ∂GI (Fin (n + 1))
  nlinarith [mul_le_mul_of_nonneg_left h6 hl.le]

/-- A tree of fields `z` for the overlaps from `t` to `1`, whose best branch is bounded by `φ`. -/
def Tr (N : ℕ) (t m : ℝ) (φ : ℝ → ℝ) (e : ℝ) : Prop :=
  ∃ (A I J : Type) (_ : Fintype A) (_ : Nonempty A) (_ : Fintype I) (_ : Fintype J)
    (z : A → Fin N → I → ℝ) (y : A → J → ℝ) (Q : A → A → ℝ), (∀ α, Q α α = 1) ∧
    (∀ α β i j, z α i ⬝ᵥ z β j = if i = j then Q α β - t else 0) ∧
    (∀ α β, y α ⬝ᵥ y β = N * (Q α β ^ 2 - t ^ 2) / 2) ∧
    ∀ x : Fin N → ℝ, ∫⁻ g, .ofReal (exp (m * ⨆ α, ∑ i, |x i + z α i ⬝ᵥ g|)) ∂GI I ≤
      .ofReal (exp (m * (∑ i, φ (x i) + GM 0 y + e)))

def Up (t m : ℝ) (φ : ℝ → ℝ) : Prop := ∃ C D : ℝ, ∀ N : ℕ, Tr N t m φ (C * √N + D)

lemma Up.base (m : ℝ) : Up 1 m fun x => |x| :=
  ⟨0, 0, fun N => ⟨Unit, Unit, Unit, inferInstance, inferInstance, inferInstance, inferInstance,
    0, 0, 1, by simp, by simp, by simp, by simp [GM]⟩⟩

lemma Up.mono {t m : ℝ} {φ ψ : ℝ → ℝ} (h : Up t m φ) (hm : 0 < m) (hle : ∀ x, φ x ≤ ψ x) : Up t m ψ := by
  obtain ⟨C, D, h⟩ := h
  --> C D : ℝ;  h : ∀ (N : ℕ), Tr N t m φ (C * √↑N + D)
  refine ⟨C, D, fun N => ?_⟩
  --> N : ℕ  ⊢ Tr N t m ψ (C * √↑N + D)
  obtain ⟨A, I, J, a, b, c, d, z, y, Q, h1, h2, h3, h4⟩ := h N
  --> A I J : Type;  a : Fintype A;  b : Nonempty A;  c : Fintype I;  d : Fintype J;  z : A → Fin N → I → ℝ
  --> y : A → J → ℝ;  Q : A → A → ℝ;  h1 : ∀ (α : A), Q α α = 1
  --> h2 : ∀ (α β : A) (i j : Fin N), z α i ⬝ᵥ z β j = if i = j then Q α β - t else 0
  --> h3 : ∀ (α β : A), y α ⬝ᵥ y β = ↑N * (Q α β ^ 2 - t ^ 2) / 2
  --> h4 : ∀ (x : Fin N → ℝ), ∫⁻ (g : I → ℝ), ENNReal.ofReal (rexp (m * ⨆ α, ∑ i, |x i + z α i ⬝ᵥ g|)) ∂GI I ≤ ENNReal.ofReal (rexp (m * (∑ i, φ (x i) + GM 0 y + (C * √↑N + D))))
  exact ⟨A, I, J, a, b, c, d, z, y, Q, h1, h2, h3, fun x => (h4 x).trans (by gcongr; /-> x : Fin N → ℝ;  i : Fin N;  a✝ : i ∈ univ  ⊢ φ (x i) ≤ ψ (x i) -/ exact hle _)⟩

lemma of_lint {Ω : Type} [MeasurableSpace Ω] {μ : Measure Ω} {X : Ω → ℝ} (hX : Measurable X) {m c : ℝ}
    (h : ∫⁻ g, .ofReal (exp (m * X g)) ∂μ ≤ .ofReal (exp (m * c))) :
    ∃ a ≤ 1, HI μ (fun g => exp (m * (X g - c))) a := by
  have h0 : 0 ≤ᵐ[μ] fun g => exp (m * X g) := ae_of_all _ fun _ => (exp_pos _).le
  have h1 : Integrable (fun g => exp (m * X g)) μ :=
    ⟨by fun_prop, (hasFiniteIntegral_iff_ofReal h0).2 (h.trans_lt ENNReal.ofReal_lt_top)⟩
  rw [← ofReal_integral_eq_lintegral_ofReal h1 h0, ENNReal.ofReal_le_ofReal_iff (exp_pos _).le] at h
  --> h : ∫ (x : Ω), rexp (m * X x) ∂μ ≤ rexp (m * c)
  exact ⟨_, inv_mul_le_one_of_le₀ h (exp_pos _).le, ((HI.mk h1 rfl).mul _).congr
    (fun g => by rw [mul_sub, exp_sub]; ring) rfl⟩

lemma exp_conv {θ : ℝ} (h0 : 0 ≤ θ) (h1 : θ ≤ 1) (y : ℝ) : exp (θ * y) ≤ θ * exp y + (1 - θ) := by
  simpa using convexOn_exp.2 (Set.mem_univ y) (Set.mem_univ 0) h0 (sub_nonneg.2 h1) (by ring)

lemma Up.lower {t m m' : ℝ} {φ : ℝ → ℝ} (h : Up t m φ) (hm : 0 < m') (hle : m' ≤ m) : Up t m' φ := by
  obtain ⟨C, D, h⟩ := h
  --> C D : ℝ;  h : ∀ (N : ℕ), Tr N t m φ (C * √↑N + D)
  refine ⟨C, D, fun N => ?_⟩
  --> N : ℕ  ⊢ Tr N t m' φ (C * √↑N + D)
  obtain ⟨A, I, J, a, b, c, d, z, y, Q, h1, h2, h3, h4⟩ := h N
  --> A I J : Type;  a : Fintype A;  b : Nonempty A;  c : Fintype I;  d : Fintype J;  z : A → Fin N → I → ℝ
  --> y : A → J → ℝ;  Q : A → A → ℝ;  h1 : ∀ (α : A), Q α α = 1
  --> h2 : ∀ (α β : A) (i j : Fin N), z α i ⬝ᵥ z β j = if i = j then Q α β - t else 0
  --> h3 : ∀ (α β : A), y α ⬝ᵥ y β = ↑N * (Q α β ^ 2 - t ^ 2) / 2
  --> h4 : ∀ (x : Fin N → ℝ), ∫⁻ (g : I → ℝ), ENNReal.ofReal (rexp (m * ⨆ α, ∑ i, |x i + z α i ⬝ᵥ g|)) ∂GI I ≤ ENNReal.ofReal (rexp (m * (∑ i, φ (x i) + GM 0 y + (C * √↑N + D))))
  refine ⟨A, I, J, a, b, c, d, z, y, Q, h1, h2, h3, fun x => ?_⟩
  --> x : Fin N → ℝ
  --> ⊢ ∫⁻ (g : I → ℝ), ENNReal.ofReal (rexp (m' * ⨆ α, ∑ i, |x i + z α i ⬝ᵥ g|)) ∂GI I ≤ ENNReal.ofReal (rexp (m' * (∑ i, φ (x i) + GM 0 y + (C * √↑N + D))))
  obtain ⟨v, hv, h⟩ := of_lint (And.left (show Mom (GI I) _ by fun_prop)) (h4 x)
  --> v : ℝ;  hv : v ≤ 1
  --> h : HI (GI I) (fun g => rexp (m * ((⨆ α, ∑ i, |x i + z α i ⬝ᵥ g|) - (∑ i, φ (x i) + GM 0 y + (C * √↑N + D))))) v
  generalize ∑ i, φ (x i) + GM 0 y + (C * √N + D) = k at *
  --> k : ℝ;  h : HI (GI I) (fun g => rexp (m * ((⨆ α, ∑ i, |x i + z α i ⬝ᵥ g|) - k))) v
  --> ⊢ … ≤ ENNReal.ofReal (rexp (m' * k))
  have m0 := hm.trans_le hle
  --> m0 : 0 < m
  have t0 := (div_pos hm m0).le
  --> t0 : 0 ≤ m' / m
  have t1 := (div_le_one m0).2 hle
  --> t1 : m' / m ≤ 1
  have t2 := sub_nonneg.2 t1
  --> t2 : 0 ≤ 1 - m' / m
  have h5 := ((h.mul (m' / m)).addc (1 - m' / m)).mul (exp (m' * k))
  --> h5 : HI (GI I) (fun x_1 => rexp (m' * k) * (m' / m * rexp (m * ((⨆ α, ∑ i, |x i + z α i ⬝ᵥ x_1|) - k)) + (1 - m' / m))) (rexp (m' * k) * (m' / m * v + (1 - m' / m)))
  refine le_trans (lintegral_mono fun g => ENNReal.ofReal_le_ofReal ?_)
    ((ofReal_integral_eq_lintegral_ofReal h5.1 (ae_of_all _ fun _ => by positivity)).ge.trans
      (ENNReal.ofReal_le_ofReal ?_))
  --> g : I → ℝ
  --> ⊢ rexp (m' * ⨆ α, ∑ i, |x i + z α i ⬝ᵥ g|) ≤ rexp (m' * k) * (m' / m * rexp (m * ((⨆ α, ∑ i, |x i + z α i ⬝ᵥ g|) - k)) + (1 - m' / m))
  · refine le_trans (le_of_eq ?_) (mul_le_mul_of_nonneg_left (exp_conv t0 t1 _) (exp_pos _).le)
    --> ⊢ … = rexp (m' * k) * rexp (m' / m * …)
    rw [← exp_add]; congr 1; field_simp; /-> ⊢ ⨆ α, ∑ i, |x i + z α i ⬝ᵥ g| = k + ((⨆ α, ∑ i, |x i + z α i ⬝ᵥ g|) - k) -/ ring
  --> ⊢ ∫ (x_1 : I → ℝ), rexp (m' * k) * (m' / m * rexp (m * ((⨆ α, ∑ i, |x i + z α i ⬝ᵥ x_1|) - k)) + (1 - m' / m)) ∂GI I ≤ rexp (m' * k)
  · rw [h5.2]; /-> ⊢ rexp (m' * k) * (m' / m * v + (1 - m' / m)) ≤ rexp (m' * k) -/ exact mul_le_of_le_one_right (exp_pos _).le (by nlinarith)

def blk {B I : Type} [DecidableEq B] (b : B) (v : I → ℝ) (p : B × I) : ℝ := if p.1 = b then v p.2 else 0
lemma blk_dot {B I : Type} [DecidableEq B] [Fintype B] [Fintype I] (b : B) (v : I → ℝ) (g : B × I → ℝ) :
    blk b v ⬝ᵥ g = v ⬝ᵥ fun i => g (b, i) := by
  simp [dotProduct, blk, Fintype.sum_prod_type_right]
lemma blk_blk {B I : Type} [DecidableEq B] [Fintype B] [Fintype I] (b c : B) (v w : I → ℝ) :
    blk b v ⬝ᵥ blk c w = if b = c then v ⬝ᵥ w else 0 := by
  rw [blk_dot]; unfold blk; /-> ⊢ (v ⬝ᵥ fun i => if (b, i).1 = c then w (b, i).2 else 0) = if b = c then v ⬝ᵥ w else 0 -/ split_ifs with h <;> simp [h]

lemma Up.step {t η m : ℝ} {φ ψ : ℝ → ℝ} (h : Up (t + η ^ 2) m φ) (hm : 0 < m) (ht : 0 ≤ t)
    (hint : ∀ x, Integrable (fun g => exp (m * φ (x + η * g))) G1)
    (hle : ∀ x, ∫ g, exp (m * φ (x + η * g)) ∂G1 ≤ exp (m * (ψ x + m * (t * η ^ 2 + η ^ 4 / 2) / 2))) : Up t m ψ := by
  obtain ⟨C, D, h⟩ := h
  --> C D : ℝ;  h : ∀ (N : ℕ), Tr N (t + η ^ 2) m φ (C * √↑N + D)
  obtain ⟨v, v0, hv⟩ : ∃ v : ℝ, 0 ≤ v ∧ v ^ 2 = t * η ^ 2 + η ^ 4 / 2 := ⟨_, sqrt_nonneg _, sq_sqrt (by positivity)⟩
  rw [← hv] at hle
  --> hle : ∀ (x : ℝ), ∫ (g : ℝ), rexp (m * φ (x + η * g)) ∂G1 ≤ rexp (m * (ψ x + m * v ^ 2 / 2))
  refine ⟨C + 6 * v, D + 25 / 2 / m, fun N => ?_⟩
  --> N : ℕ  ⊢ Tr N t m ψ ((C + 6 * v) * √↑N + (D + 25 / 2 / m))
  obtain ⟨A, I, J, a, b, c, d, z, y, Q, h1, h2, h3, h4⟩ := h N
  --> A I J : Type;  a : Fintype A;  b : Nonempty A;  c : Fintype I;  d : Fintype J;  z : A → Fin N → I → ℝ
  --> y : A → J → ℝ;  Q : A → A → ℝ;  h1 : ∀ (α : A), Q α α = 1
  --> h2 : ∀ (α β : A) (i j : Fin N), z α i ⬝ᵥ z β j = if i = j then Q α β - (t + η ^ 2) else 0
  --> h3 : ∀ (α β : A), y α ⬝ᵥ y β = ↑N * (Q α β ^ 2 - (t + η ^ 2) ^ 2) / 2
  --> h4 : ∀ (x : Fin N → ℝ), ∫⁻ (g : I → ℝ), ENNReal.ofReal (rexp (m * ⨆ α, ∑ i, |x i + z α i ⬝ᵥ g|)) ∂GI I ≤ ENNReal.ofReal (rexp (m * (∑ i, φ (x i) + GM 0 y + (C * √↑N + D))))
  obtain ⟨n, hn1, hn2⟩ := many (u := m * (v * √N)) (by positivity)
  --> n : ℕ;  hn1 : ↑n + 1 ≤ rexp ((m * (v * √↑N) + 5) ^ 2 / 2)
  --> hn2 : m * (v * √↑N) - 1 ≤ ∫ (g : Fin (n + 1) → ℝ), ⨆ a, g a ∂GI (Fin (n + 1))
  let z1 (α : A) (i : Fin N) : Fin N ⊕ I → ℝ := Sum.elim (Pi.single i η) (z α i)
  let y' (p : Fin (n + 1) × A) : Fin (n + 1) ⊕ Fin (n + 1) × J → ℝ :=
    Sum.elim (Pi.single p.1 (v * √N)) (blk p.1 (y p.2))
  refine ⟨Fin (n + 1) × A, Fin (n + 1) × (Fin N ⊕ I), _, inferInstance, inferInstance, inferInstance,
    inferInstance, fun p i => blk p.1 (z1 p.2 i), y', fun p q => if p.1 = q.1 then Q p.2 q.2 else t,
    by simp [h1], fun p q i j => ?_, fun p q => ?_, fun x => ?_⟩
  --> p q : Fin (n + 1) × A;  i j : Fin N
  --> ⊢ (fun p i => blk p.1 (z1 p.2 i)) p i ⬝ᵥ (fun p i => blk p.1 (z1 p.2 i)) q j = if i = j then (fun p q => if p.1 = q.1 then Q p.2 q.2 else t) p q - t else 0
  · rw [blk_blk]; by_cases e : p.1 = q.1 <;> by_cases f : i = j <;> simp [z1, h2, e, f]; /-> e : p.1 = q.1;  f : i = j  ⊢ η * η + (Q p.2 q.2 - (t + η ^ 2)) = Q p.2 q.2 - t -/ ring
  --> p q : Fin (n + 1) × A
  --> ⊢ y' p ⬝ᵥ y' q = ↑N * ((fun p q => if p.1 = q.1 then Q p.2 q.2 else t) p q ^ 2 - t ^ 2) / 2
  · simp only [y', sumElim_dotProduct_sumElim, blk_blk]
    --> ⊢ (Pi.single p.1 (v * √↑N) ⬝ᵥ Pi.single q.1 (v * √↑N) + if p.1 = q.1 then y p.2 ⬝ᵥ y q.2 else 0) = ↑N * ((if p.1 = q.1 then Q p.2 q.2 else t) ^ 2 - t ^ 2) / 2
    by_cases e : p.1 = q.1 <;> simp [h3, e]
    --> e : p.1 = q.1
    --> ⊢ v * √↑N * (v * √↑N) + ↑N * (Q p.2 q.2 ^ 2 - (t + η ^ 2) ^ 2) / 2 = ↑N * (Q p.2 q.2 ^ 2 - t ^ 2) / 2
    linear_combination N * hv + v ^ 2 * sq_sqrt (Nat.cast_nonneg (α := ℝ) N)
  --> x : Fin N → ℝ
  --> ⊢ ∫⁻ (g : Fin (n + 1) × (Fin N ⊕ I) → ℝ), ENNReal.ofReal (rexp (m * ⨆ α, ∑ i, |x i + (fun p i => blk p.1 (z1 p.2 i)) α i ⬝ᵥ g|)) ∂GI (Fin (n + 1) × (Fin N ⊕ I)) ≤ ENNReal.ofReal (rexp (m * (∑ i, ψ (x i) + GM 0 y' + …)))
  have hy := (((hi (GI (Fin (n + 1))) fun g => ⨆ a, g a).mul (v * √N)).addc (GM 0 y)).le
    (show HI _ _ (GM 0 y') from GM_sum 0 _ _) fun g => by
      --> g : Fin (n + 1) → ℝ
      --> ⊢ (v * √↑N * ⨆ a, g a) + GM 0 y ≤ GM (fun α => 0 α + Pi.single α.1 (v * √↑N) ⬝ᵥ g) fun p => blk p.1 (y p.2)
      obtain ⟨k, hk⟩ := exists_eq_ciSup_of_finite (f := g)
      --> k : Fin (n + 1);  hk : g k = ⨆ i, g i
      exact GM_sub _ _ _ _ (fun α => (k, α)) _ (by simp [hk]) (by simp [blk_blk])
  --> hy : v * √↑N * ∫ (x : Fin (n + 1) → ℝ), ⨆ a, x a ∂GI (Fin (n + 1)) + GM 0 y ≤ GM 0 y'
  let F (g : Fin N ⊕ I → ℝ) := ENNReal.ofReal (exp (m * ⨆ α, ∑ i, |x i + z1 α i ⬝ᵥ g|))
  have hF : Measurable F := ((And.left (show Mom (GI (Fin N ⊕ I)) _ by fun_prop)).const_mul m).exp.ennreal_ofReal
  have h5 : ∫⁻ g, F g ∂GI _ ≤ .ofReal (exp (m * (∑ i, (ψ (x i) + m * v ^ 2 / 2) + GM 0 y + (C * √N + D)))) := by
    rw [← mp_sum.lintegral_comp hF]
    --> ⊢ ∫⁻ (a : (Fin N → ℝ) × (I → ℝ)), F (Sum.elim a.1 a.2) ∂(GI (Fin N)).prod (GI I) ≤ …
    have e (f : Fin N → ℝ) : exp (m * (∑ i, f i + GM 0 y + (C * √N + D))) =
        exp (m * (GM 0 y + (C * √N + D))) * ∏ i, exp (m * f i) := by
      rw [← exp_sum, ← exp_add, ← mul_sum]; congr 1; /-> ⊢ m * (∑ i, f i + GM 0 y + (C * √↑N + D)) = m * (GM 0 y + (C * √↑N + D)) + m * ∑ i, f i -/ ring
    have k := (HI.mk (Integrable.fintype_prod (μ := fun _ : Fin N => G1) fun i => hint (x i))
      (integral_fintype_prod_eq_prod fun i g => exp (m * φ (x i + η * g)))).mul (exp (m * (GM 0 y + (C * √N + D))))
    --> k : HI (Measure.pi fun x => G1) (fun x_1 => rexp (m * (GM 0 y + (C * √↑N + D))) * ∏ i, rexp (m * φ (x i + η * x_1 i))) (rexp (m * (GM 0 y + (C * √↑N + D))) * ∏ i, ∫ (x_1 : ℝ), rexp (m * φ (x i + η * x_1)) ∂G1)
    refine (lintegral_prod_le _).trans (le_trans (lintegral_mono fun g => ?_)
      ((ofReal_integral_eq_lintegral_ofReal k.1 (ae_of_all _ fun _ => by positivity)).ge.trans
      (ENNReal.ofReal_le_ofReal ?_)))
    --> g : Fin N → ℝ
    --> ⊢ ∫⁻ (y : I → ℝ), F (Sum.elim (g, y).1 (g, y).2) ∂GI I ≤ ENNReal.ofReal (rexp (m * (GM 0 y + (C * √↑N + D))) * ∏ i, rexp (m * φ (x i + η * g i)))
    · rw [← e]; refine le_trans (le_of_eq ?_) (h4 fun i => x i + η * g i)
      --> ⊢ … = ∫⁻ (g_1 : I → ℝ), ENNReal.ofReal (rexp (m * ⨆ α, ∑ i, |x i + η * g i + z α i ⬝ᵥ g_1|)) ∂GI I
      simp [F, z1, add_assoc]
    --> ⊢ (∫ (x_1 : Fin N → ℝ), rexp (m * (GM 0 y + (C * √↑N + D))) * ∏ i, rexp (m * φ (x i + η * x_1 i)) ∂Measure.pi fun x => G1) ≤ rexp …
    · rw [k.2, e]; gcongr with i; /-> i : Fin N;  a✝ : i ∈ univ  ⊢ ∫ (x_1 : ℝ), rexp (m * φ (x i + η * x_1)) ∂G1 ≤ rexp (m * (ψ (x i) + m * v ^ 2 / 2)) -/ exact hle _
  --> h5 : ∫⁻ (g : Fin N ⊕ I → ℝ), F g ∂GI (Fin N ⊕ I) ≤ ENNReal.ofReal (rexp (m * (∑ i, (ψ (x i) + m * v ^ 2 / 2) + GM 0 y + (C * √↑N + D))))
  refine le_trans (lintegral_mono (g := fun g => ∑ k, F fun i => g (k, i)) fun g => ?_) ?_
  --> g : Fin (n + 1) × (Fin N ⊕ I) → ℝ  ⊢ … ≤ (fun g => ∑ k, F fun i => g (k, i)) g
  · obtain ⟨p, hp⟩ := exists_eq_ciSup_of_finite (f := fun p : Fin (n + 1) × A => ∑ i, |x i + blk p.1 (z1 p.2 i) ⬝ᵥ g|)
    --> p : Fin (n + 1) × A
    --> hp : ∑ i, |x i + blk p.1 (z1 p.2 i) ⬝ᵥ g| = ⨆ i, ∑ i_1, |x i_1 + blk i.1 (z1 i.2 i_1) ⬝ᵥ g|
    refine le_trans ?_ (single_le_sum (fun _ _ => bot_le) (mem_univ p.1))
    --> ⊢ ENNReal.ofReal (rexp (m * ⨆ α, ∑ i, |x i + (fun p i => blk p.1 (z1 p.2 i)) α i ⬝ᵥ g|)) ≤ F fun i => g (p.1, i)
    dsimp only [F]; rw [← hp]; simp only [blk_dot]
    --> ⊢ ENNReal.ofReal (rexp (m * ∑ x_1, |x x_1 + z1 p.2 x_1 ⬝ᵥ fun i => g (p.1, i)|)) ≤ ENNReal.ofReal (rexp (m * ⨆ α, ∑ i, |x i + z1 α i ⬝ᵥ fun i => g (p.1, i)|))
    exact ENNReal.ofReal_le_ofReal (exp_le_exp.2 (mul_le_mul_of_nonneg_left
      (le_sup' (fun α => ∑ i, |x i + z1 α i ⬝ᵥ fun i => g (p.1, i)|) p.2) hm.le))
  --> ⊢ ∫⁻ (a : Fin (n + 1) × (Fin N ⊕ I) → ℝ), ∑ k, F fun i => a (k, i) ∂GI (Fin (n + 1) × (Fin N ⊕ I)) ≤ …
  rw [lintegral_finsetSum _ (by fun_prop), sum_congr rfl fun k _ => (mp_inj (Prod.mk_right_injective k)).lintegral_comp hF]
  --> ⊢ ∑ k, ∫⁻ (b : Fin N ⊕ I → ℝ), F b ∂GI (Fin N ⊕ I) ≤ …
  refine (sum_le_sum fun _ _ => h5).trans ?_
  --> ⊢ ∑ i, ENNReal.ofReal (rexp (m * (∑ i, (ψ (x i) + m * v ^ 2 / 2) + GM 0 y + (C * √↑N + D)))) ≤ …
  rw [← ENNReal.ofReal_sum_of_nonneg fun _ _ => (exp_pos _).le]
  --> ⊢ ENNReal.ofReal (∑ i, rexp …) ≤ …
  refine ENNReal.ofReal_le_ofReal ?_
  --> ⊢ ∑ i, … ≤ rexp …
  simp only [sum_add_distrib, sum_const, card_univ, Fintype.card_fin, nsmul_eq_mul, Nat.cast_add, Nat.cast_one]
  --> ⊢ (↑n + 1) * rexp (m * (∑ x_1, ψ (x x_1) + ↑N * (m * v ^ 2 / 2) + GM 0 y + (C * √↑N + D))) ≤ rexp (m * (∑ x_1, ψ (x x_1) + GM 0 y' + …))
  refine (mul_le_mul_of_nonneg_right hn1 (exp_pos _).le).trans ?_
  --> ⊢ rexp ((m * (v * √↑N) + 5) ^ 2 / 2) * … ≤ …
  rw [← exp_add, exp_le_exp]
  --> ⊢ (m * (v * √↑N) + 5) ^ 2 / 2 + m * … ≤ m * …
  have := mul_le_mul_of_nonneg_left hn2 (show 0 ≤ m * (v * √N) by positivity)
  --> this : m * (v * √↑N) * (m * (v * √↑N) - 1) ≤ m * (v * √↑N) * ∫ (g : Fin (n + 1) → ℝ), ⨆ a, g a ∂GI (Fin (n + 1))
  linarith [mul_le_mul_of_nonneg_left hy hm.le, div_mul_cancel₀ (25 / 2) hm.ne',
    congrArg (m ^ 2 * v ^ 2 * ·) (sq_sqrt (Nat.cast_nonneg (α := ℝ) N))]

lemma sqrt_small (C D : ℝ) {ε : ℝ} (h : 0 < ε) : ∀ᶠ N : ℕ in Filter.atTop, 0 < N ∧ C * √N + D < N * ε := by
  filter_upwards [Filter.eventually_gt_atTop 0, (tendsto_sqrt_atTop.comp tendsto_natCast_atTop_atTop).eventually_gt_atTop
    ((C + |D|) / ε)] with N h0 h1
  --> N : ℕ;  h0 : 0 < N;  h1 : (C + |D|) / ε < ((fun x => √x) ∘ Nat.cast) N
  have h2 : 1 ≤ √N := one_le_sqrt.2 (by exact_mod_cast h0)
  simp only [Function.comp, div_lt_iff₀ h] at h1
  --> h1 : C + |D| < √↑N * ε
  refine ⟨h0, ?_⟩
  --> ⊢ C * √↑N + D < ↑N * ε
  nth_rw 2 [← sq_sqrt (Nat.cast_nonneg (α := ℝ) N)]
  --> ⊢ C * √↑N + D < √↑N ^ 2 * ε
  nlinarith [le_abs_self D, abs_nonneg D]

theorem Up.final {t m h h' P : ℝ} {φ : ℝ → ℝ} (hU : Up t m φ) (hm : 0 < m) (ht : 0 ≤ t) (hh : |h'| ≤ h)
    (hint : Integrable (fun g => φ (h + √t * g)) G1) (hP : ∫ g, φ (h + √t * g) ∂G1 < P) :
    ∀ᶠ N : ℕ in Filter.atTop, gs h' N ≤ N * P := by
  obtain ⟨C, D, hU⟩ := hU
  --> C D : ℝ;  hU : ∀ (N : ℕ), Tr N t m φ (C * √↑N + D)
  filter_upwards [sqrt_small C D (sub_pos.2 hP)] with N ⟨hN, hs⟩
  --> N : ℕ;  hN : 0 < N;  hs : C * √↑N + D < ↑N * (P - ∫ (g : ℝ), φ (h + √t * g) ∂G1)
  have hN' : (0 : ℝ) < N := by exact_mod_cast hN
  obtain ⟨A, I, J, a, b, c, d, z, y, Q, h1, h2, h3, h4⟩ := hU N
  --> A I J : Type;  a : Fintype A;  b : Nonempty A;  c : Fintype I;  d : Fintype J;  z : A → Fin N → I → ℝ
  --> y : A → J → ℝ;  Q : A → A → ℝ;  h1 : ∀ (α : A), Q α α = 1
  --> h2 : ∀ (α β : A) (i j : Fin N), z α i ⬝ᵥ z β j = if i = j then Q α β - t else 0
  --> h3 : ∀ (α β : A), y α ⬝ᵥ y β = ↑N * (Q α β ^ 2 - t ^ 2) / 2
  --> h4 : ∀ (x : Fin N → ℝ), ∫⁻ (g : I → ℝ), ENNReal.ofReal (rexp (m * ⨆ α, ∑ i, |x i + z α i ⬝ᵥ g|)) ∂GI I ≤ ENNReal.ofReal (rexp (m * (∑ i, φ (x i) + GM 0 y + (C * √↑N + D))))
  let f (p : (Fin N → Bool) × A) := h * ∑ i, sp p.1 i
  have k0 : gs h' N ≤ gs h N := (hi_GM _ _).le (hi_GM _ _) fun g => ciSup_le fun σ => by
    --> g : Fin N × Fin N → ℝ;  σ : Fin N → Bool
    --> ⊢ h' * ∑ i, sp σ i + cpl σ ⬝ᵥ g ≤ ⨆ α, h * ∑ i, sp α i + cpl α ⬝ᵥ g
    have e : sp (fun i => !σ i) = fun i => -sp σ i := by ext i; unfold sp spin; /-> i : Fin N  ⊢ (if (fun i => !σ i) i = true then 1 else -1) = -if σ i = true then 1 else -1 -/ cases h : σ i <;> simp [h]
    have e' : cpl (fun i => !σ i) = cpl σ := by ext p; /-> p : Fin N × Fin N  ⊢ cpl (fun i => !σ i) p = cpl σ p -/ simp [cpl, e]
    have u := le_sup' (fun σ : Fin N → Bool => h * ∑ i, sp σ i + cpl σ ⬝ᵥ g)
    --> u : ∀ (a : Fin N → Bool), h * ∑ i, sp a i + cpl a ⬝ᵥ g ≤ ⨆ a, h * ∑ i, sp a i + cpl a ⬝ᵥ g
    have u1 := u σ; have u2 := u fun i => !σ i
    --> u1 : h * ∑ i, sp σ i + cpl σ ⬝ᵥ g ≤ ⨆ a, h * ∑ i, sp a i + cpl a ⬝ᵥ g
    --> u2 : h * ∑ i, sp (fun i => !σ i) i + (cpl fun i => !σ i) ⬝ᵥ g ≤ ⨆ a, h * ∑ i, sp a i + cpl a ⬝ᵥ g
    simp only [e, e', sum_neg_distrib] at u2
    --> u2 : h * -∑ x, sp σ x + cpl σ ⬝ᵥ g ≤ ⨆ a, h * ∑ i, sp a i + cpl a ⬝ᵥ g
    rcases le_total 0 (∑ i, sp σ i) with k | k <;> nlinarith [abs_le.1 hh]
  have k1 := ((hi_GM (fun σ : Fin N → Bool => h * ∑ i, sp σ i) cpl).addc (GM 0 y)).le
    (GM_sum f (fun p => cpl p.1) fun p => y p.2) fun g => by
      --> g : Fin N × Fin N → ℝ
      --> ⊢ (⨆ α, h * ∑ i, sp α i + cpl α ⬝ᵥ g) + GM 0 y ≤ GM (fun α => f α + cpl α.1 ⬝ᵥ g) fun p => y p.2
      obtain ⟨k, hk⟩ := exists_eq_ciSup_of_finite (f := fun σ : Fin N → Bool => h * ∑ i, sp σ i + cpl σ ⬝ᵥ g)
      --> k : Fin N → Bool;  hk : h * ∑ i, sp k i + cpl k ⬝ᵥ g = ⨆ i, h * ∑ i_1, sp i i_1 + cpl i ⬝ᵥ g
      exact GM_sub _ _ _ _ (fun α => (k, α)) _ (by simp [hk, f]) (by simp)
  --> k1 : GM (fun σ => h * ∑ i, sp σ i) cpl + GM 0 y ≤ GM f fun α => Sum.elim (cpl α.1) (y α.2)
  have e (σ τ : Fin N → Bool) (α β) : (∑ i, sp σ i • z α i) ⬝ᵥ (∑ i, sp τ i • z β i) = sp σ ⬝ᵥ sp τ * (Q α β - t) := by
    simp [sum_dotProduct, dotProduct_sum, h2]
    --> ⊢ ∑ x, sp τ x * (sp σ x * (Q α β - t)) = sp σ ⬝ᵥ sp τ * (Q α β - t)
    rw [dotProduct, sum_mul]; /-> ⊢ ∑ x, sp τ x * (sp σ x * (Q α β - t)) = ∑ i, sp σ i * sp τ i * (Q α β - t) -/ exact sum_congr rfl fun _ _ => by ring
  have k2 := sudakov f (fun p => Sum.elim (cpl p.1) (y p.2))
    (fun p => Sum.elim (√t • sp p.1) (∑ i, sp p.1 i • z p.2 i)) fun p q => by
      --> p q : (Fin N → Bool) × A
      --> ⊢ inc (fun p => Sum.elim (cpl p.1) (y p.2)) p q ≤ inc (fun p => Sum.elim (√t • sp p.1) (∑ i, sp p.1 i • z p.2 i)) p q
      simp only [inc, sumElim_dotProduct_sumElim, e, cpl_dot hN, h3, h1, sp_dot, smul_dotProduct, dotProduct_smul,
        smul_eq_mul, ← mul_assoc, mul_self_sqrt ht]
      --> ⊢ ↑N ^ 2 / (2 * ↑N) - 1 / 2 + ↑N * (1 ^ 2 - t ^ 2) / 2 + (↑N ^ 2 / (2 * ↑N) - 1 / 2 + ↑N * (1 ^ 2 - t ^ 2) / 2) - 2 * ((sp p.1 ⬝ᵥ sp q.1) ^ 2 / (2 * ↑N) - 1 / 2 + ↑N * (Q p.2 q.2 ^ 2 - t ^ 2) / 2) ≤ t * ↑N + ↑N * (1 - t) + (t * ↑N + ↑N * (1 - t)) - 2 * (t * sp p.1 ⬝ᵥ sp q.1 + sp p.1 ⬝ᵥ sp q.1 * (Q p.2 q.2 - t))
      rw [← sub_nonneg]
      --> ⊢ 0 ≤ … - (↑N ^ 2 / (2 * ↑N) - 1 / 2 + ↑N * (1 ^ 2 - t ^ 2) / 2 + (↑N ^ 2 / (2 * ↑N) - 1 / 2 + ↑N * (1 ^ 2 - t ^ 2) / 2) - 2 * ((sp p.1 ⬝ᵥ sp q.1) ^ 2 / (2 * ↑N) - 1 / 2 + ↑N * (Q p.2 q.2 ^ 2 - t ^ 2) / 2))
      refine (show 0 ≤ (sp p.1 ⬝ᵥ sp q.1 - N * Q p.2 q.2) ^ 2 / N by positivity).trans_eq ?_
      --> ⊢ (sp p.1 ⬝ᵥ sp q.1 - ↑N * Q p.2 q.2) ^ 2 / ↑N = …
      field_simp; /-> ⊢ … * 2 = ↑N * 2 * (↑N * (t + (1 - t)) * (1 + 1) - sp p.1 ⬝ᵥ sp q.1 * 2 * (t + (Q p.2 q.2 - t))) - (↑N * (1 + 1) * (↑N - 1 + ↑N * (1 - t ^ 2)) - 2 * ((sp p.1 ⬝ᵥ sp q.1) ^ 2 - ↑N + ↑N ^ 2 * (Q p.2 q.2 ^ 2 - t ^ 2))) -/ ring
  --> k2 : (GM f fun p => Sum.elim (cpl p.1) (y p.2)) ≤ GM f fun p => Sum.elim (√t • sp p.1) (∑ i, sp p.1 i • z p.2 i)
  have k3 := (GM_sum f (fun p => √t • sp p.1) fun p => ∑ i, sp p.1 i • z p.2 i).le
    (((HI.sum univ fun i : Fin N => (HI.mk hint rfl).comp (mp_eval i)).addc (GM 0 y)).addc (C * √N + D)) fun u => by
      --> u : Fin N → ℝ
      --> ⊢ (GM (fun α => f α + √t • sp α.1 ⬝ᵥ u) fun p => ∑ i, sp p.1 i • z p.2 i) ≤ ∑ i, φ (h + √t * u i) + GM 0 y + (C * √↑N + D)
      have hX : Mom (GI I) fun g => ⨆ α, ∑ i, |h + √t * u i + z α i ⬝ᵥ g| := by fun_prop
      obtain ⟨v, hv, k⟩ := of_lint hX.1 (h4 fun i => h + √t * u i)
      --> v : ℝ;  hv : v ≤ 1
      --> k : HI (GI I) (fun g => rexp (m * ((⨆ α, ∑ i, |h + √t * u i + z α i ⬝ᵥ g|) - (∑ i, φ (h + √t * u i) + GM 0 y + (C * √↑N + D))))) v
      have k4 := ((((hi _ _ hX).sub (.const _)).mul m).addc 1).le k fun g => add_one_le_exp _
      --> k4 : m * (∫ (x : I → ℝ), ⨆ α, ∑ i, |h + √t * u i + z α i ⬝ᵥ x| ∂GI I - (∑ i, φ (h + √t * u i) + GM 0 y + (C * √↑N + D))) + 1 ≤ v
      refine le_trans ((hi_GM _ _).le (hi _ _ hX) fun g => ciSup_le fun p => ?_) (by nlinarith)
      --> g : I → ℝ;  p : (Fin N → Bool) × A
      --> ⊢ f p + √t • sp p.1 ⬝ᵥ u + (∑ i, sp p.1 i • z p.2 i) ⬝ᵥ g ≤ ⨆ α, ∑ i, |h + √t * u i + z α i ⬝ᵥ g|
      refine le_trans ?_ (le_sup' _ p.2)
      --> ⊢ f p + √t • sp p.1 ⬝ᵥ u + (∑ i, sp p.1 i • z p.2 i) ⬝ᵥ g ≤ ∑ i, |h + √t * u i + z p.2 i ⬝ᵥ g|
      simp only [f, sum_dotProduct, smul_dotProduct, smul_eq_mul]
      --> ⊢ h * ∑ i, sp p.1 i + √t * sp p.1 ⬝ᵥ u + ∑ x, sp p.1 x * z p.2 x ⬝ᵥ g ≤ ∑ i, |h + √t * u i + z p.2 i ⬝ᵥ g|
      rw [dotProduct, mul_sum, mul_sum, ← sum_add_distrib, ← sum_add_distrib]
      --> ⊢ ∑ x, (h * sp p.1 x + √t * (sp p.1 x * u x) + sp p.1 x * z p.2 x ⬝ᵥ g) ≤ ∑ i, |h + √t * u i + z p.2 i ⬝ᵥ g|
      refine sum_le_sum fun i _ => ?_
      --> i : Fin N;  x✝ : i ∈ univ
      --> ⊢ h * sp p.1 i + √t * (sp p.1 i * u i) + sp p.1 i * z p.2 i ⬝ᵥ g ≤ |h + √t * u i + z p.2 i ⬝ᵥ g|
      have := le_abs_self (sp p.1 i * (h + √t * u i + z p.2 i ⬝ᵥ g))
      --> this : sp p.1 i * (h + √t * u i + z p.2 i ⬝ᵥ g) ≤ |sp p.1 i * (h + √t * u i + z p.2 i ⬝ᵥ g)|
      rw [abs_mul, sp_abs] at this; /-> this : sp p.1 i * (h + √t * u i + z p.2 i ⬝ᵥ g) ≤ 1 * |h + √t * u i + z p.2 i ⬝ᵥ g| -/ linarith
  --> k3 : (GM f fun α => Sum.elim (√t • sp α.1) (∑ i, sp α.1 i • z α.2 i)) ≤ ∑ i, ∫ (x : ℝ), φ (h + √t * x) ∂G1 + GM 0 y + (C * √↑N + D)
  simp only [sum_const, card_univ, Fintype.card_fin, nsmul_eq_mul] at k3
  --> k3 : … ≤ ↑N * ∫ (x : ℝ), φ (h + √t * x) ∂G1 + GM 0 y + (C * √↑N + D)
  unfold gs at *; /-> k0 : GM (fun σ => h' * ∑ i, sp σ i) cpl ≤ GM (fun σ => h * ∑ i, sp σ i) cpl  ⊢ GM (fun σ => h' * ∑ i, sp σ i) cpl ≤ ↑N * P -/ linarith

end SK
end

/-! ## An incremental algorithm, which finds spins of low energy -/
noncomputable section
namespace SK
open ProbabilityTheory Real Finset
variable {N : ℕ}

/-- The mean of `f` over independent spins with means `M`. -/
def Av (M : Fin N → ℝ) (f : (Fin N → Bool) → ℝ) : ℝ := ∑ σ, (∏ i, (1 + sp σ i * M i) / 2) * f σ

section Av
variable (M : Fin N → ℝ) (f g : (Fin N → Bool) → ℝ)
lemma Av_prod (F : Fin N → ℝ → ℝ) :
    Av M (fun σ => ∏ i, F i (sp σ i)) = ∏ i, ((1 + M i) / 2 * F i 1 + (1 - M i) / 2 * F i (-1)) := by
  simp only [Av, ← prod_mul_distrib, sp]
  --> ⊢ ∑ σ, ∏ x, (1 + spin (σ x) * M x) / 2 * F x (spin (σ x)) = …
  rw [← Fintype.prod_sum fun i b => (1 + spin b * M i) / 2 * F i (spin b)]
  --> ⊢ ∏ i, ∑ j, (1 + spin j * M i) / 2 * F i (spin j) = ∏ i, ((1 + M i) / 2 * F i 1 + (1 - M i) / 2 * F i (-1))
  simp [spin, sub_eq_add_neg]
lemma Av_add : Av M (fun σ => f σ + g σ) = Av M f + Av M g := by simp only [Av, mul_add, sum_add_distrib]
lemma Av_sub : Av M (fun σ => f σ - g σ) = Av M f - Av M g := by simp only [Av, mul_sub, sum_sub_distrib]
lemma Av_mul (c : ℝ) : Av M (fun σ => c * f σ) = c * Av M f := by simp only [Av, mul_sum, mul_left_comm]
lemma Av_sum (f : Fin N → (Fin N → Bool) → ℝ) : Av M (fun σ => ∑ i, f i σ) = ∑ i, Av M (f i) := by
  simp only [Av, mul_sum]; /-> ⊢ ∑ x, ∑ i, (∏ i, (1 + sp x i * M i) / 2) * f i x = ∑ i, ∑ σ, (∏ i, (1 + sp σ i * M i) / 2) * f i σ -/ exact sum_comm
lemma Av_const (c : ℝ) : Av M (fun _ => c) = c := by
  have := (Av_prod M fun _ _ => 1).trans (prod_eq_one fun i _ => by ring)
  --> this : (Av M fun σ => ∏ i, 1) = 1
  simp only [prod_const_one] at this
  --> this : (Av M fun σ => 1) = 1
  simpa [this] using Av_mul M (fun _ => 1) c
lemma Av_one (F : ℝ → ℝ) (i : Fin N) : Av M (fun σ => F (sp σ i)) = (1 + M i) / 2 * F 1 + (1 - M i) / 2 * F (-1) := by
  simpa using (Av_prod M fun k s => if k = i then F s else 1).trans
    (Fintype.prod_eq_single i fun k hk => by simp [hk]; /-> k : Fin N;  hk : k ≠ i  ⊢ (1 + M k) / 2 + (1 - M k) / 2 = 1 -/ ring)
lemma Av_sp (i : Fin N) : Av M (fun σ => sp σ i) = M i := (Av_one M (fun s => s) i).trans (by ring)
lemma Av_var (u : Fin N → ℝ) : Av M (fun σ => (u ⬝ᵥ (sp σ - M)) ^ 2) ≤ u ⬝ᵥ u := by
  simp only [sq, dotProduct, sum_mul_sum, Av_sum, Pi.sub_apply]
  --> ⊢ (∑ x, ∑ i, Av M fun σ => u x * (sp σ x - M x) * (u i * (sp σ i - M i))) ≤ ∑ i, u i * u i
  refine sum_le_sum fun i _ => ?_
  --> i : Fin N;  x✝ : i ∈ univ
  --> ⊢ (∑ i_1, Av M fun σ => u i * (sp σ i - M i) * (u i_1 * (sp σ i_1 - M i_1))) ≤ u i * u i
  rw [Fintype.sum_eq_single i fun j hj => ?_]
  --> ⊢ (Av M fun σ => u i * (sp σ i - M i) * (u i * (sp σ i - M i))) ≤ u i * u i
  · rw [Av_one M fun s => u i * (s - M i) * (u i * (s - M i))]; /-> ⊢ (1 + M i) / 2 * (u i * (1 - M i) * (u i * (1 - M i))) + (1 - M i) / 2 * (u i * (-1 - M i) * (u i * (-1 - M i))) ≤ u i * u i -/ nlinarith [sq_nonneg (u i * M i)]
  --> j : Fin N;  hj : j ≠ i  ⊢ (Av M fun σ => u i * (sp σ i - M i) * (u j * (sp σ j - M j))) = 0
  have := (Av_prod M fun k s => (if k = i then u i * (s - M i) else 1) * if k = j then u j * (s - M j) else 1).trans
    (prod_eq_zero (mem_univ i) (by simp [hj.symm]; /-> ⊢ (1 + M i) / 2 * (u i * (1 - M i)) + (1 - M i) / 2 * (u i * (-1 - M i)) = 0 -/ ring))
  --> this : (Av M fun σ => ∏ i_1, (if i_1 = i then u i * (sp σ i_1 - M i) else 1) * if i_1 = j then u j * (sp σ i_1 - M j) else 1) = 0
  simpa only [prod_mul_distrib, prod_ite_eq', mem_univ, if_true] using this
variable {M f g}
lemma Av_mono (hM : ∀ i, |M i| ≤ 1) (h : ∀ σ, f σ ≤ g σ) : Av M f ≤ Av M g :=
  sum_le_sum fun σ _ => mul_le_mul_of_nonneg_left (h σ) (prod_nonneg fun i _ => by
    --> ⊢ 0 ≤ (1 + sp σ i * M i) / 2
    have := neg_abs_le (sp σ i * M i); rw [abs_mul, sp_abs] at this; /-> this : -(1 * |M i|) ≤ sp σ i * M i -/ linarith [hM i])
end Av

def HX (X : Fin N → ℝ) (p : Fin N × Fin N) : ℝ := X p.1 * X p.2 / √(2 * N)
lemma HX_dot (X Y : Fin N → ℝ) : HX X ⬝ᵥ HX Y = (X ⬝ᵥ Y) ^ 2 / (2 * N) := by
  simp only [sq, dotProduct, sum_mul_sum, sum_div, Fintype.sum_prod_type, HX, div_mul_div_comm,
    mul_self_sqrt (show (0 : ℝ) ≤ 2 * N by positivity)]
  exact sum_congr rfl fun _ _ => sum_congr rfl fun _ _ => by ring

def nn (X : Fin N → ℝ) : ℝ := X ⬝ᵥ X
lemma nn_eq (X : Fin N → ℝ) : nn X = ∑ i, X i ^ 2 := by simp [nn, dotProduct, sq]
lemma nn_nonneg (X : Fin N → ℝ) : 0 ≤ nn X := by rw [nn_eq]; /-> ⊢ 0 ≤ ∑ i, X i ^ 2 -/ positivity
lemma nn_cs (X Y : Fin N → ℝ) : (X ⬝ᵥ Y) ^ 2 ≤ nn X * nn Y := by
  rw [nn_eq, nn_eq]; /-> ⊢ (X ⬝ᵥ Y) ^ 2 ≤ (∑ i, X i ^ 2) * ∑ i, Y i ^ 2 -/ exact sum_mul_sq_le_sq_mul_sq _ _ _
lemma amgm {x a b : ℝ} (ha : 0 ≤ a) (hb : 0 ≤ b) (h : x ^ 2 ≤ a * b) : |x| ≤ (a + b) / 2 :=
  abs_le_of_sq_le_sq (by nlinarith [sq_nonneg (a - b)]) (by positivity)

/-- Exposing the couplings in one direction. -/
lemma expose (hN : 0 < N) {b : ℝ} (hb : 0 ≤ b) (M μ : Fin N → ℝ) (hM : ∀ i, |M i| ≤ 1)
    (f : (Fin N → Bool) → ℝ) (X : (Fin N → Bool) → Fin N → ℝ) (hX : ∀ σ, nn (X σ) ≤ N) :
    ∃ (p V : ℝ) (μ' : Fin N → ℝ) (X' : (Fin N → Bool) → Fin N → ℝ) (f0 : (Fin N → Bool) → ℝ)
      (f' : (Fin N → ℝ) → (Fin N → Bool) → ℝ),
      p ≤ b ∧ (b - p) * N ≤ b⁻¹ * max 0 (b ^ 2 * N - nn (M - μ)) ∧ nn (M - μ) ≤ nn (M - μ') + b ^ 2 * N ∧
      (∀ σ, nn (X' σ) ≤ N) ∧
      Av M (fun σ => nn (X' σ - sp σ + μ')) ≤ 6 * (1 + Av M fun σ => nn (X σ - sp σ + μ)) ∧
      Av M f ≤ Av M f0 + (1 + 3 * b) * √N * (1 + Av M fun σ => nn (X σ - sp σ + μ)) ∧
      (∀ g σ, f0 σ + p * g ⬝ᵥ (sp σ - μ') - (1 + b) / 2 * (nn g / √N) ≤ f' g σ) ∧
      HI (GI (Fin N)) (fun g => GM (f' g) fun σ => HX (X' σ)) V ∧ V ≤ GM f fun σ => HX (X σ) := by
  have hN' : (0 : ℝ) < N := by exact_mod_cast hN
  have s0 := sqrt_pos.2 hN'
  --> s0 : 0 < √↑N
  have s2 := sq_sqrt hN'.le
  --> s2 : √↑N ^ 2 = ↑N
  generalize √(N : ℝ) = s at *
  --> s : ℝ;  s0 : 0 < s;  s2 : s ^ 2 = ↑N
  --> ⊢ ∃ p V μ' X' f0 f', p ≤ b ∧ … ∧ … ∧ … ∧ … ∧ Av M f ≤ Av M f0 + (1 + 3 * b) * s * … ∧ (∀ (g : Fin N → ℝ) (σ : Fin N → Bool), f0 σ + p * g ⬝ᵥ (sp σ - μ') - (1 + b) / 2 * (nn g / s) ≤ f' g σ) ∧ …
  obtain ⟨u, p, hu, hp, p0, p1, p2⟩ : ∃ (u : Fin N → ℝ) (p : ℝ), nn u ≤ 1 ∧ u ⬝ᵥ (M - μ) = p * s ∧ 0 ≤ p ∧ p ≤ b ∧
      (b - p) * N ≤ b⁻¹ * max 0 (b ^ 2 * N - nn (M - μ)) := by
    rcases hb.eq_or_lt with rfl | hb
    --> hb : 0 ≤ 0
    --> ⊢ ∃ u p, nn u ≤ 1 ∧ u ⬝ᵥ (M - μ) = p * s ∧ 0 ≤ p ∧ p ≤ 0 ∧ (0 - p) * ↑N ≤ 0⁻¹ * max 0 (0 ^ 2 * ↑N - nn (M - μ))
    · exact ⟨0, 0, by simp [nn]⟩
    --> hb : 0 < b
    generalize M - μ = d
    --> d : Fin N → ℝ
    --> ⊢ ∃ u p, nn u ≤ 1 ∧ u ⬝ᵥ d = p * s ∧ 0 ≤ p ∧ p ≤ b ∧ (b - p) * ↑N ≤ b⁻¹ * max 0 (b ^ 2 * ↑N - nn d)
    have d0 := nn_nonneg d
    --> d0 : 0 ≤ nn d
    have e (k : ℝ) : nn (k • d) = k ^ 2 * nn d := by simp [nn]; /-> ⊢ k * (k * d ⬝ᵥ d) = k ^ 2 * d ⬝ᵥ d -/ ring
    have e' (k : ℝ) : (k • d) ⬝ᵥ d = k * nn d := by simp [nn]
    rw [← s2]
    --> ⊢ ∃ u p, nn u ≤ 1 ∧ u ⬝ᵥ d = p * s ∧ 0 ≤ p ∧ p ≤ b ∧ (b - p) * s ^ 2 ≤ b⁻¹ * max 0 (b ^ 2 * s ^ 2 - nn d)
    rcases le_total (nn d) (b ^ 2 * s ^ 2) with h | h
    --> h : nn d ≤ b ^ 2 * s ^ 2
    · refine ⟨(b * s)⁻¹ • d, nn d / (b * s ^ 2), ?_, ?_, by positivity, ?_, le_of_eq ?_⟩
      --> ⊢ nn ((b * s)⁻¹ • d) ≤ 1
      · rw [e]; field_simp; /-> ⊢ nn d ≤ b ^ 2 * s ^ 2 -/ exact h
      --> ⊢ (b * s)⁻¹ • d ⬝ᵥ d = nn d / (b * s ^ 2) * s
      · rw [e']; /-> ⊢ (b * s)⁻¹ * nn d = nn d / (b * s ^ 2) * s -/ field_simp
      --> ⊢ nn d / (b * s ^ 2) ≤ b
      · field_simp; exact h
      --> ⊢ (b - nn d / (b * s ^ 2)) * s ^ 2 = b⁻¹ * max 0 (b ^ 2 * s ^ 2 - nn d)
      · rw [max_eq_right (by linarith)]; /-> ⊢ (b - nn d / (b * s ^ 2)) * s ^ 2 = b⁻¹ * (b ^ 2 * s ^ 2 - nn d) -/ field_simp
    --> h : b ^ 2 * s ^ 2 ≤ nn d
    · have : 0 < nn d := lt_of_lt_of_le (by positivity) h
      refine ⟨(b * s / nn d) • d, b, ?_, ?_, hb.le, le_rfl, by simp; /-> ⊢ 0 ≤ b⁻¹ * max 0 (b ^ 2 * s ^ 2 - nn d) -/ positivity⟩
      --> ⊢ nn ((b * s / nn d) • d) ≤ 1
      · rw [e]; field_simp; /-> ⊢ b ^ 2 * s ^ 2 ≤ nn d -/ exact h
      --> ⊢ (b * s / nn d) • d ⬝ᵥ d = b * s
      · rw [e']; /-> ⊢ b * s / nn d * nn d = b * s -/ field_simp
  have u0 := nn_nonneg u
  --> u0 : 0 ≤ nn u
  obtain ⟨c, ⟨c0, c1⟩, hc⟩ := intermediate_value_Icc zero_le_one (f := fun c : ℝ => 2 * c - c ^ 2 * nn u)
    (by fun_prop) (show (1 : ℝ) ∈ _ from ⟨by simp, by simp; /-> ⊢ 1 ≤ 2 - nn u -/ linarith⟩)
  --> c : ℝ;  hc : (fun c => 2 * c - c ^ 2 * nn u) c = 1;  c0 : 0 ≤ c;  c1 : c ≤ 1
  let L (Y : Fin N → ℝ) := Y - (c * u ⬝ᵥ Y) • u
  have hL (Y Z) : L Y ⬝ᵥ L Z = Y ⬝ᵥ Z - u ⬝ᵥ Y * u ⬝ᵥ Z := by
    simp only [L, sub_dotProduct, dotProduct_sub, smul_dotProduct, dotProduct_smul, smul_eq_mul, dotProduct_comm Y u, nn] at hc ⊢
    --> hc : 2 * c - c ^ 2 * u ⬝ᵥ u = 1
    --> ⊢ Y ⬝ᵥ Z - c * u ⬝ᵥ Y * u ⬝ᵥ Z - c * u ⬝ᵥ Z * (u ⬝ᵥ Y - c * u ⬝ᵥ Y * u ⬝ᵥ u) = Y ⬝ᵥ Z - u ⬝ᵥ Y * u ⬝ᵥ Z
    linear_combination (-(u ⬝ᵥ Y * u ⬝ᵥ Z)) * hc
  have hX' (σ) : nn (L (X σ)) ≤ N := by rw [nn, hL]; /-> ⊢ X σ ⬝ᵥ X σ - u ⬝ᵥ X σ * u ⬝ᵥ X σ ≤ ↑N -/ exact (sub_le_self _ (mul_self_nonneg _)).trans (hX σ)
  let μ' := M - L (M - μ)
  let e (σ) := u ⬝ᵥ X σ - p * s
  have he : Av M (fun σ => e σ ^ 2) ≤ 2 * (1 + Av M fun σ => nn (X σ - sp σ + μ)) := by
    refine (Av_mono hM (g := fun σ => 2 * ((u ⬝ᵥ (sp σ - M)) ^ 2 + nn (X σ - sp σ + μ))) fun σ => ?_).trans ?_
    --> σ : Fin N → Bool  ⊢ e σ ^ 2 ≤ 2 * ((u ⬝ᵥ (sp σ - M)) ^ 2 + nn (X σ - sp σ + μ))
    · have : e σ = u ⬝ᵥ (sp σ - M) + u ⬝ᵥ (X σ - sp σ + μ) := by simp [e, ← hp]; /-> ⊢ u ⬝ᵥ X σ - (u ⬝ᵥ M - u ⬝ᵥ μ) = u ⬝ᵥ sp σ - u ⬝ᵥ M + (u ⬝ᵥ X σ - u ⬝ᵥ sp σ + u ⬝ᵥ μ) -/ ring
      rw [this]
      --> ⊢ (u ⬝ᵥ (sp σ - M) + u ⬝ᵥ (X σ - sp σ + μ)) ^ 2 ≤ 2 * ((u ⬝ᵥ (sp σ - M)) ^ 2 + nn (X σ - sp σ + μ))
      nlinarith [(nn_cs u (X σ - sp σ + μ)).trans (mul_le_of_le_one_left (nn_nonneg _) hu),
        sq_nonneg (u ⬝ᵥ (sp σ - M) - u ⬝ᵥ (X σ - sp σ + μ))]
    --> ⊢ (Av M fun σ => 2 * ((u ⬝ᵥ (sp σ - M)) ^ 2 + nn (X σ - sp σ + μ))) ≤ …
    · rw [Av_mul, Av_add]; /-> ⊢ 2 * ((Av M fun σ => (u ⬝ᵥ (sp σ - M)) ^ 2) + Av M fun σ => nn (X σ - sp σ + μ)) ≤ … -/ linarith [(Av_var M u).trans hu]
  have hD : Av M (fun σ => nn (L (X σ) - sp σ + μ')) ≤ 6 * (1 + Av M fun σ => nn (X σ - sp σ + μ)) := by
    refine (Av_mono hM (g := fun σ => 2 * (e σ ^ 2 + nn (X σ - sp σ + μ))) fun σ => ?_).trans ?_
    --> σ : Fin N → Bool  ⊢ nn (L (X σ) - sp σ + μ') ≤ 2 * (e σ ^ 2 + nn (X σ - sp σ + μ))
    · have : nn (L (X σ) - sp σ + μ') ≤ 2 * (e σ ^ 2 * (c ^ 2 * nn u) + nn (X σ - sp σ + μ)) := by
        simp only [nn_eq, mul_sum, ← sum_add_distrib]
        --> ⊢ ∑ i, (L (X σ) - sp σ + μ') i ^ 2 ≤ ∑ i, 2 * (e σ ^ 2 * (c ^ 2 * u i ^ 2) + (X σ - sp σ + μ) i ^ 2)
        refine sum_le_sum fun i _ => ?_
        --> i : Fin N;  x✝ : i ∈ univ
        --> ⊢ (L (X σ) - sp σ + μ') i ^ 2 ≤ 2 * (e σ ^ 2 * (c ^ 2 * u i ^ 2) + (X σ - sp σ + μ) i ^ 2)
        simp only [L, μ', hp, e, Pi.add_apply, Pi.sub_apply, Pi.smul_apply, smul_eq_mul]
        --> ⊢ (X σ i - c * u ⬝ᵥ X σ * u i - sp σ i + (M i - (M i - μ i - c * (p * s) * u i))) ^ 2 ≤ 2 * ((u ⬝ᵥ X σ - p * s) ^ 2 * (c ^ 2 * u i ^ 2) + (X σ i - sp σ i + μ i) ^ 2)
        nlinarith [sq_nonneg (X σ i - sp σ i + μ i + c * (u ⬝ᵥ X σ - p * s) * u i)]
      linarith [mul_le_of_le_one_right (sq_nonneg (e σ)) (mul_le_one₀ (pow_le_one₀ (n := 2) c0 c1) u0 hu)]
    --> ⊢ (Av M fun σ => 2 * (e σ ^ 2 + nn (X σ - sp σ + μ))) ≤ 6 * (1 + Av M fun σ => nn (X σ - sp σ + μ))
    · rw [Av_mul, Av_add]; /-> ⊢ 2 * ((Av M fun σ => e σ ^ 2) + Av M fun σ => nn (X σ - sp σ + μ)) ≤ … -/ linarith
  let a (σ) := (u ⬝ᵥ X σ / s) • L (X σ)
  refine ⟨p, _, μ', fun σ => L (X σ), fun σ => f σ - s / 2 * e σ ^ 2 - b * s / 2 * nn (L (X σ) - sp σ + μ'),
    fun g σ => f σ + a σ ⬝ᵥ g, p1, p2, ?_, hX', hD, ?_, fun g σ => ?_, GM_sum f a _, sudakov _ _ _ fun σ τ => ?_⟩
  --> ⊢ nn (M - μ) ≤ nn (M - μ') + b ^ 2 * ↑N
  · simp only [μ', sub_sub_cancel, nn, hL, hp, ← s2]
    --> ⊢ (M - μ) ⬝ᵥ (M - μ) ≤ (M - μ) ⬝ᵥ (M - μ) - p * s * (p * s) + b ^ 2 * s ^ 2
    nlinarith [mul_le_mul_of_nonneg_right (pow_le_pow_left₀ p0 p1 2) (sq_nonneg s)]
  --> ⊢ Av M f ≤ (Av M fun σ => f σ - s / 2 * e σ ^ 2 - b * s / 2 * nn (L (X σ) - sp σ + μ')) + …
  · rw [Av_sub, Av_sub, Av_mul, Av_mul]
    --> ⊢ Av M f ≤ ((Av M f - s / 2 * Av M fun σ => e σ ^ 2) - b * s / 2 * Av M fun σ => nn (L (X σ) - sp σ + μ')) + …
    linarith [mul_le_mul_of_nonneg_left he s0.le, mul_le_mul_of_nonneg_left hD (mul_nonneg hb s0.le)]
  --> g : Fin N → ℝ;  σ : Fin N → Bool
  --> ⊢ (fun σ => f σ - s / 2 * e σ ^ 2 - b * s / 2 * nn (L (X σ) - sp σ + μ')) σ + p * g ⬝ᵥ (sp σ - μ') - (1 + b) / 2 * (nn g / s) ≤ (fun g σ => f σ + a σ ⬝ᵥ g) g σ
  · have g0 : 0 ≤ nn g / s := div_nonneg (nn_nonneg g) s0.le
    have k1 := amgm (x := e σ / s * g ⬝ᵥ L (X σ)) (a := s * e σ ^ 2) (by positivity) g0 (by
      --> ⊢ (e σ / s * g ⬝ᵥ L (X σ)) ^ 2 ≤ s * e σ ^ 2 * (nn g / s)
      have := (nn_cs g (L (X σ))).trans (mul_le_mul_of_nonneg_left (hX' σ) (nn_nonneg g))
      --> this : (g ⬝ᵥ L (X σ)) ^ 2 ≤ nn g * ↑N
      rw [mul_pow]; refine (mul_le_mul_of_nonneg_left this (sq_nonneg _)).trans_eq ?_
      --> ⊢ (e σ / s) ^ 2 * (nn g * ↑N) = s * e σ ^ 2 * (nn g / s)
      rw [← s2]; /-> ⊢ (e σ / s) ^ 2 * (nn g * s ^ 2) = s * e σ ^ 2 * (nn g / s) -/ field_simp)
    --> k1 : |e σ / s * g ⬝ᵥ L (X σ)| ≤ (s * e σ ^ 2 + nn g / s) / 2
    have k2 := amgm (x := g ⬝ᵥ (L (X σ) - sp σ + μ')) (mul_nonneg s0.le (nn_nonneg (L (X σ) - sp σ + μ'))) g0
      ((nn_cs _ _).trans_eq (by field_simp))
    --> k2 : |g ⬝ᵥ (L (X σ) - sp σ + μ')| ≤ (s * nn (L (X σ) - sp σ + μ') + nn g / s) / 2
    have k3 := mul_le_mul p1 k2 (abs_nonneg _) hb
    --> k3 : p * |g ⬝ᵥ (L (X σ) - sp σ + μ')| ≤ b * ((s * nn (L (X σ) - sp σ + μ') + nn g / s) / 2)
    have k4 := mul_le_mul_of_nonneg_left (neg_abs_le (g ⬝ᵥ (L (X σ) - sp σ + μ'))) p0
    --> k4 : p * -|g ⬝ᵥ (L (X σ) - sp σ + μ')| ≤ p * g ⬝ᵥ (L (X σ) - sp σ + μ')
    have : a σ ⬝ᵥ g = e σ / s * g ⬝ᵥ L (X σ) + p * g ⬝ᵥ (L (X σ) - sp σ + μ') + p * g ⬝ᵥ (sp σ - μ') := by
      simp only [a, e, smul_dotProduct, dotProduct_add, dotProduct_sub, smul_eq_mul, dotProduct_comm (L (X σ)) g]
      --> ⊢ u ⬝ᵥ X σ / s * g ⬝ᵥ L (X σ) = (u ⬝ᵥ X σ - p * s) / s * g ⬝ᵥ L (X σ) + p * (g ⬝ᵥ L (X σ) - g ⬝ᵥ sp σ + g ⬝ᵥ μ') + p * (g ⬝ᵥ sp σ - g ⬝ᵥ μ')
      field_simp; /-> ⊢ u ⬝ᵥ X σ * g ⬝ᵥ L (X σ) = g ⬝ᵥ L (X σ) * (u ⬝ᵥ X σ - s * p) + s * p * … + s * p * (g ⬝ᵥ sp σ - g ⬝ᵥ μ') -/ ring
    dsimp only; /-> ⊢ … + p * g ⬝ᵥ (sp σ - μ') - (1 + b) / 2 * (nn g / s) ≤ f σ + a σ ⬝ᵥ g -/ linarith [(abs_le.1 k1).1]
  --> σ τ : Fin N → Bool
  --> ⊢ inc (fun α => Sum.elim (a α) (HX ((fun σ => L (X σ)) α))) σ τ ≤ inc (fun σ => HX (X σ)) σ τ
  · simp only [inc, sumElim_dotProduct_sumElim, HX_dot, a, smul_dotProduct, dotProduct_smul, hL, smul_eq_mul, ← s2]
    rw [← sub_nonneg]
    refine (show 0 ≤ ((u ⬝ᵥ X σ) ^ 2 - (u ⬝ᵥ X τ) ^ 2) ^ 2 / (2 * s ^ 2) by positivity).trans_eq ?_
    field_simp; /-> ⊢ ((u ⬝ᵥ X σ) ^ 2 - (u ⬝ᵥ X τ) ^ 2) ^ 2 = (X σ ⬝ᵥ X σ) ^ 2 + (X τ ⬝ᵥ X τ) ^ 2 - 2 * (X σ ⬝ᵥ X τ) ^ 2 - ((X σ ⬝ᵥ X σ - (u ⬝ᵥ X σ) ^ 2) * ((u ⬝ᵥ X σ) ^ 2 * 2 + (X σ ⬝ᵥ X σ - (u ⬝ᵥ X σ) ^ 2)) + (X τ ⬝ᵥ X τ - (u ⬝ᵥ X τ) ^ 2) * ((u ⬝ᵥ X τ) ^ 2 * 2 + (X τ ⬝ᵥ X τ - (u ⬝ᵥ X τ) ^ 2)) - 2 * (X σ ⬝ᵥ X τ - u ⬝ᵥ X σ * u ⬝ᵥ X τ) * (u ⬝ᵥ X σ * u ⬝ᵥ X τ * 2 + (X σ ⬝ᵥ X τ - u ⬝ᵥ X σ * u ⬝ᵥ X τ))) -/ ring

lemma pos_part_sum (hN : 0 < N) (Y : Fin N → ℝ → ℝ) (y B k : Fin N → ℝ) (hY : ∀ i, Mom G1 (Y i))
    (hy : ∀ i, HI G1 (Y i) (y i)) (hB : ∀ i g, (Y i g - k i) ^ 2 ≤ B i) :
    ∃ a ≤ max 0 (∑ i, y i) + (√N + (∑ i, B i) / √N) / 2, HI (GI (Fin N)) (fun g => max 0 (∑ i, Y i (g i))) a := by
  have s0 : 0 < √N := sqrt_pos.2 (by exact_mod_cast hN)
  have hm : Mom (GI (Fin N)) fun g => ∑ i, Y i (g i) := Mom.sum _ fun i => (hY i).comp (mp_eval i)
  have h1 := variance_sum_pi (μ := fun _ : Fin N => G1) (X := Y)
    fun i => (memLp_two_iff_integrable_sq (hY i).int.1).2 ((hY i).pow 2).int
  --> h1 : Var[∑ i, fun ω => Y i (ω i); Measure.pi fun x => G1] = ∑ i, Var[Y i; G1]
  rw [Finset.sum_fn, variance_eq_integral hm.1.aemeasurable, (HI.sum univ fun i => (hy i).comp (mp_eval i)).2] at h1
  --> h1 : (∫ (ω : Fin N → ℝ), (∑ i, Y i (ω i) - ∑ i, y i) ^ 2 ∂Measure.pi fun x => G1) = ∑ i, Var[Y i; G1]
  have h2 := h1.trans_le (sum_le_sum (g := B) fun i _ => by
    --> i : Fin N;  x✝ : i ∈ univ  ⊢ Var[Y i; G1] ≤ B i
    rw [← variance_sub_const (hY i).int.1 (k i)]
    --> ⊢ Var[fun ω => Y i ω - k i; G1] ≤ B i
    exact (variance_le_expectation_sq ((hY i).sub (.const _)).int.1).trans
      ((hi _ _ (((hY i).sub (.const _)).pow 2)).le (.const _) (hB i)))
  --> h2 : (∫ (ω : Fin N → ℝ), (∑ i, Y i (ω i) - ∑ i, y i) ^ 2 ∂Measure.pi fun x => G1) ≤ ∑ i, B i
  have h3 := hi _ _ ((Mom.const 0).max hm)
  --> h3 : HI (GI (Fin N)) (fun x => max 0 (∑ i, Y i (x i))) (∫ (x : Fin N → ℝ), max 0 (∑ i, Y i (x i)) ∂GI (Fin N))
  refine ⟨_, (h3.le (((((hi _ _ ((hm.sub (.const (∑ i, y i))).pow 2)).mul (√N)⁻¹).addc √N).mul (1 / 2)).addc
    (max 0 (∑ i, y i))) fun g => ?_).trans ?_, h3⟩
  --> g : Fin N → ℝ
  --> ⊢ max 0 (∑ i, Y i (g i)) ≤ 1 / 2 * ((√↑N)⁻¹ * (∑ i, Y i (g i) - ∑ i, y i) ^ 2 + √↑N) + max 0 (∑ i, y i)
  · have := amgm (x := ∑ i, Y i (g i) - ∑ i, y i) (a := (√N)⁻¹ * (∑ i, Y i (g i) - ∑ i, y i) ^ 2)
      (by positivity) s0.le (by field_simp; /-> ⊢ (∑ i, Y i (g i) - ∑ i, y i) ^ 2 ≤ (∑ i, Y i (g i) - ∑ i, y i) ^ 2 -/ rfl)
    --> this : |∑ i, Y i (g i) - ∑ i, y i| ≤ ((√↑N)⁻¹ * (∑ i, Y i (g i) - ∑ i, y i) ^ 2 + √↑N) / 2
    refine max_le (by positivity) (by linarith [(abs_le.1 this).2, le_max_right 0 (∑ i, y i)])
  --> ⊢ 1 / 2 * ((√↑N)⁻¹ * ∫ (x : Fin N → ℝ), (∑ i, Y i (x i) - ∑ i, y i) ^ 2 ∂GI (Fin N) + √↑N) + max 0 (∑ i, y i) ≤ …
  · rw [div_eq_inv_mul (∑ i, B i)]; /-> ⊢ … ≤ max 0 (∑ i, y i) + (√↑N + (√↑N)⁻¹ * ∑ i, B i) / 2 -/ linarith [mul_le_mul_of_nonneg_left h2 (inv_pos.2 s0).le]

/-- From local fields `x`, we can reach spins with means `M x` and gain `v x`, if the constraints `e` allow. -/
def Ach (M v : ℝ → ℝ) {n : ℕ} (e : Fin n → ℝ → ℝ) : Prop :=
  ∃ C ≥ 0, ∀ N, 0 < N → ∀ (x μ : Fin N → ℝ) (f : (Fin N → Bool) → ℝ) (X : (Fin N → Bool) → Fin N → ℝ),
    (∀ σ, nn (X σ) ≤ N) → Av (fun i => M (x i)) f + ∑ i, v (x i) ≤ (GM f fun σ => HX (X σ)) +
      C * (√N * (1 + Av (fun i => M (x i)) fun σ => nn (X σ - sp σ + μ)) +
        ∑ j, max 0 (∑ i, (e j (x i) + 2 * μ i * M (x i) - (1 + μ i ^ 2))))

/-- One step of a Markov chain. -/
def KK (T : ℝ → ℝ → ℝ) (f : ℝ → ℝ) (x : ℝ) : ℝ := ∫ g, f (T x g) ∂G1

variable {T : ℝ → ℝ → ℝ} {M v : ℝ → ℝ} {B B' : ℝ}
lemma BM.KK (h : BM M B) (hT : Measurable T.uncurry) : BM (KK T M) B :=
  ⟨(h.1.comp hT).stronglyMeasurable.integral_prod_right'.measurable, fun _ => abs_int_le fun _ => h.2 _⟩
lemma BM.hi (h : BM M B) (hT : Measurable T.uncurry) (x : ℝ) : HI G1 (fun g => M (T x g)) (SK.KK T M x) :=
  SK.hi _ _ (h.mom _ hT.of_uncurry_left)
lemma BM.gain (h : BM M 1) (hT : Measurable T.uncurry) : BM (fun x => ∫ g, g * M (T x g) ∂G1) 1 :=
  ⟨(measurable_snd.mul (h.1.comp hT)).stronglyMeasurable.integral_prod_right'.measurable, fun x =>
    ((SK.hi _ _ (mom_id.mul (h.mom _ hT.of_uncurry_left))).abs_le ((hi_sq.addc 1).mul (1 / 2)) fun g => by
      --> ⊢ |g * M (T x g)| ≤ 1 / 2 * (g ^ 2 + 1)
      rw [abs_mul]; nlinarith [h.2 (T x g), abs_nonneg g, sq_abs g, sq_nonneg (|g| - 1)]).trans (by norm_num)⟩
lemma BM.add (h : BM M B) (k : BM v B') : BM (fun x => M x + v x) (B + B') :=
  ⟨h.1.add k.1, fun x => (abs_add_le _ _).trans (add_le_add (h.2 x) (k.2 x))⟩
lemma BM.sub (h : BM M B) (k : BM v B') : BM (fun x => M x - v x) (B + B') :=
  ⟨h.1.sub k.1, fun x => (abs_sub _ _).trans (add_le_add (h.2 x) (k.2 x))⟩
lemma BM.nonneg (h : BM M B) : 0 ≤ B := (abs_nonneg _).trans (h.2 0)
lemma abs_mul_le' {a b A B : ℝ} (h : |a| ≤ A) (k : |b| ≤ B) : |a * b| ≤ A * B := norm_mul_le_of_le (a₁ := a) (a₂ := b) h k
lemma BM.mul (h : BM M B) (k : BM v B') : BM (fun x => M x * v x) (B * B') :=
  ⟨h.1.mul k.1, fun x => abs_mul_le' (h.2 x) (k.2 x)⟩
lemma BM.const (c : ℝ) : BM (fun _ => c) |c| := ⟨measurable_const, fun _ => le_rfl⟩
lemma BM.mono (h : BM M B) (k : B ≤ B') : BM M B' := ⟨h.1, fun x => (h.2 x).trans k⟩
lemma sq_le' {a A : ℝ} (h : |a| ≤ A) : a ^ 2 ≤ A ^ 2 := by simpa using pow_le_pow_left₀ (abs_nonneg a) h 2
lemma BM.sq (h : BM M B) : BM (fun x => M x ^ 2) (B ^ 2) := by simpa [_root_.sq] using h.mul h

lemma Ach.step {n : ℕ} {e : Fin n → ℝ → ℝ} (h : Ach M v e) (hT : Measurable T.uncurry) (hM : BM M 1)
    (hv : BM v B') (he : ∀ j, BM (e j) B) {b : ℝ} (hb : 0 ≤ b) :
    Ach (KK T M) (fun x => KK T v x + b * ∫ g, g * M (T x g) ∂G1)
      (Fin.cons (fun x => b ^ 2 + 1 - KK T M x ^ 2) fun j x => b ^ 2 + KK T (e j) x : Fin (n + 1) → ℝ → ℝ) := by
  obtain ⟨C, C0, h⟩ := h
  --> C : ℝ;  C0 : C ≥ 0
  --> h : ∀ (N : ℕ), 0 < N → ∀ (x μ : Fin N → ℝ) (f : (Fin N → Bool) → ℝ) (X : (Fin N → Bool) → Fin N → ℝ), (∀ (σ : Fin N → Bool), nn (X σ) ≤ ↑N) → Av (fun i => M (x i)) f + ∑ i, v (x i) ≤ (GM f fun σ => HX (X σ)) + C * (√↑N * (1 + Av (fun i => M (x i)) fun σ => nn (X σ - sp σ + μ)) + ∑ j, max 0 (∑ i, (e j (x i) + 2 * μ i * M (x i) - (1 + μ i ^ 2))))
  refine ⟨C * (7 + n * (B ^ 2 + 100)) + 2 + 4 * b + b⁻¹, by positivity, fun N hN x μ f X hX => ?_⟩
  --> N : ℕ;  hN : 0 < N;  x μ : Fin N → ℝ;  f : (Fin N → Bool) → ℝ;  X : (Fin N → Bool) → Fin N → ℝ
  --> hX : ∀ (σ : Fin N → Bool), nn (X σ) ≤ ↑N
  --> ⊢ Av (fun i => KK T M (x i)) f + ∑ i, … (x i) ≤ (GM f fun σ => HX (X σ)) + (C * (7 + ↑n * (B ^ 2 + 100)) + 2 + 4 * b + b⁻¹) * (√↑N * (1 + Av (fun i => KK T M (x i)) fun σ => nn (X σ - sp σ + μ)) + ∑ j, max 0 (∑ i, (Fin.cons (fun x => b ^ 2 + 1 - KK T M x ^ 2) (fun j x => b ^ 2 + KK T (e j) x) j (x i) + 2 * μ i * KK T M (x i) - (1 + μ i ^ 2))))
  have hN' : (1 : ℝ) ≤ N := by exact_mod_cast hN
  have s1 : 1 ≤ √N := one_le_sqrt.2 hN'
  have s0 : 0 < √N := by linarith
  have s2 := mul_self_sqrt (Nat.cast_nonneg (α := ℝ) N)
  --> s2 : √↑N * √↑N = ↑N
  set M' := fun i => KK T M (x i)
  --> ⊢ Av M' f + … ≤ (GM f fun σ => HX (X σ)) + … * (√↑N * (1 + Av M' fun σ => nn (X σ - sp σ + μ)) + …)
  have hM' (i) : |M' i| ≤ 1 := (hM.KK hT).2 _
  obtain ⟨p, V, μ', X', f0, f', p1, p2, hμ, hX', hD, hf0, hf', hV, hV'⟩ := expose hN hb M' μ hM' f X hX
  --> p V : ℝ;  μ' : Fin N → ℝ;  X' : (Fin N → Bool) → Fin N → ℝ;  f0 : (Fin N → Bool) → ℝ
  --> f' : (Fin N → ℝ) → (Fin N → Bool) → ℝ;  p1 : p ≤ b
  --> p2 : (b - p) * ↑N ≤ b⁻¹ * max 0 (b ^ 2 * ↑N - nn (M' - μ))
  --> hμ : nn (M' - μ) ≤ nn (M' - μ') + b ^ 2 * ↑N;  hX' : ∀ (σ : Fin N → Bool), nn (X' σ) ≤ ↑N
  --> hD : (Av M' fun σ => nn (X' σ - sp σ + μ')) ≤ 6 * (1 + Av M' fun σ => nn (X σ - sp σ + μ))
  --> hf0 : Av M' f ≤ Av M' f0 + (1 + 3 * b) * √↑N * (1 + Av M' fun σ => nn (X σ - sp σ + μ))
  --> hf' : ∀ (g : Fin N → ℝ) (σ : Fin N → Bool), f0 σ + p * g ⬝ᵥ (sp σ - μ') - (1 + b) / 2 * (nn g / √↑N) ≤ f' g σ
  --> hV : HI (GI (Fin N)) (fun g => GM (f' g) fun σ => HX (X' σ)) V;  hV' : V ≤ GM f fun σ => HX (X σ)
  have D1 : 1 ≤ 1 + Av M' fun σ => nn (X σ - sp σ + μ) := by
    have := Av_mono hM' fun σ => nn_nonneg (X σ - sp σ + μ); rw [Av_const] at this; /-> this : 0 ≤ Av M' fun σ => nn (X σ - sp σ + μ) -/ linarith
  generalize (1 + Av M' fun σ => nn (X σ - sp σ + μ)) = D at *
  --> D : ℝ;  hD : (Av M' fun σ => nn (X' σ - sp σ + μ')) ≤ 6 * D
  --> hf0 : Av M' f ≤ Av M' f0 + (1 + 3 * b) * √↑N * D;  D1 : 1 ≤ D
  --> ⊢ … ≤ (GM f fun σ => HX (X σ)) + … * (√↑N * D + …)
  have hAv (F) : HI (GI (Fin N)) (fun g => Av (fun i => M (T (x i) (g i))) F) (Av M' F) := by
    refine HI.sum _ fun σ => ?_
    --> σ : Fin N → Bool
    --> ⊢ HI (GI (Fin N)) (fun g => (∏ i, (1 + sp σ i * (fun i => M (T (x i) (g i))) i) / 2) * F σ) ((∏ i, (1 + sp σ i * M' i) / 2) * F σ)
    have k (i) : HI G1 (fun g => (1 + sp σ i * M (T (x i) g)) / 2) ((1 + sp σ i * M' i) / 2) :=
      (((hM.hi hT (x i)).mul (sp σ i / 2)).addc (1 / 2)).congr (fun _ => by ring) (by simp only [M']; /-> i : Fin N  ⊢ (1 + sp σ i * KK T M (x i)) / 2 = sp σ i / 2 * KK T M (x i) + 1 / 2 -/ ring)
    exact ⟨(Integrable.fintype_prod fun i => (k i).1).mul_const _, by
      --> ⊢ ∫ (x_1 : Fin N → ℝ), (∏ i, (1 + sp σ i * (fun i => M (T (x i) (x_1 i))) i) / 2) * F σ ∂GI (Fin N) = (∏ i, (1 + sp σ i * M' i) / 2) * F σ
      rw [integral_mul_const, integral_fintype_prod_eq_prod fun i g => (1 + sp σ i * M (T (x i) g)) / 2,
        prod_congr rfl fun i _ => (k i).2]⟩
  have hμ' : nn μ' ≤ 6 * N + 18 * D := by
    have := Av_mono hM' (f := fun _ => nn μ') (g := fun σ => 3 * (2 * N + nn (X' σ - sp σ + μ'))) fun σ => by
      --> σ : Fin N → Bool  ⊢ nn μ' ≤ 3 * (2 * ↑N + nn (X' σ - sp σ + μ'))
      have : nn μ' ≤ 3 * (nn (X' σ) + nn (sp σ) + nn (X' σ - sp σ + μ')) := by
        simp only [nn_eq, ← sum_add_distrib, mul_sum, Pi.add_apply, Pi.sub_apply]
        --> ⊢ ∑ i, μ' i ^ 2 ≤ ∑ i, 3 * (X' σ i ^ 2 + sp σ i ^ 2 + (X' σ i - sp σ i + μ' i) ^ 2)
        exact sum_le_sum fun i _ => by
          --> i : Fin N;  x✝ : i ∈ univ  ⊢ μ' i ^ 2 ≤ 3 * (X' σ i ^ 2 + sp σ i ^ 2 + (X' σ i - sp σ i + μ' i) ^ 2)
          nlinarith [sq_nonneg (X' σ i + sp σ i), sq_nonneg (3 * (X' σ i - sp σ i) + 2 * μ' i)]
      linarith [hX' σ, show nn (sp σ) = N from sp_dot σ]
    --> this : (Av M' fun x => nn μ') ≤ Av M' fun σ => 3 * (2 * ↑N + nn (X' σ - sp σ + μ'))
    rw [Av_const, Av_mul, Av_add, Av_const] at this; /-> this : nn μ' ≤ 3 * (2 * ↑N + Av M' fun σ => nn (X' σ - sp σ + μ')) -/ linarith
  have hP (j) : ∃ a ≤ max 0 (∑ i, (b ^ 2 + KK T (e j) (x i) + 2 * μ i * M' i - (1 + μ i ^ 2))) + (B ^ 2 + 100) * (√N * D),
      HI (GI (Fin N)) (fun g => max 0 (∑ i, (e j (T (x i) (g i)) + 2 * μ' i * M (T (x i) (g i)) - (1 + μ' i ^ 2)))) a := by
    obtain ⟨a, ha, k⟩ := pos_part_sum hN (fun i g => e j (T (x i) g) + 2 * μ' i * M (T (x i) g) - (1 + μ' i ^ 2)) _
      (fun i => 2 * B ^ 2 + 8 * μ' i ^ 2) (fun i => -(1 + μ' i ^ 2))
      (fun i => (((he j).mom _ hT.of_uncurry_left).add ((Mom.const _).mul (hM.mom _ hT.of_uncurry_left))).sub (.const _))
      (fun i => (((he j).hi hT _).add ((hM.hi hT _).mul _)).sub (.const _)) fun i g => by
        --> i : Fin N;  g : ℝ
        --> ⊢ (e j (T (x i) g) + 2 * μ' i * M (T (x i) g) - (1 + μ' i ^ 2) - -(1 + μ' i ^ 2)) ^ 2 ≤ 2 * B ^ 2 + 8 * μ' i ^ 2
        nlinarith [sq_le' ((he j).2 (T (x i) g)), mul_le_mul_of_nonneg_left (sq_le' (hM.2 (T (x i) g))) (sq_nonneg (μ' i)),
          sq_nonneg (e j (T (x i) g) - 2 * μ' i * M (T (x i) g))]
    --> a : ℝ
    --> ha : a ≤ max 0 (∑ i, (KK T (e j) (x i) + 2 * μ' i * KK T M (x i) - (1 + μ' i ^ 2))) + (√↑N + (∑ i, (2 * B ^ 2 + 8 * μ' i ^ 2)) / √↑N) / 2
    --> k : HI (GI (Fin N)) (fun g => max 0 (∑ i, (e j (T (x i) (g i)) + 2 * μ' i * M (T (x i) (g i)) - (1 + μ' i ^ 2)))) a
    refine ⟨a, ha.trans (add_le_add (max_le_max le_rfl ?_) ?_), k⟩
    --> ⊢ ∑ i, (KK T (e j) (x i) + 2 * μ' i * KK T M (x i) - (1 + μ' i ^ 2)) ≤ ∑ i, …
    · have : ∑ i, (KK T (e j) (x i) + 2 * μ' i * KK T M (x i) - (1 + μ' i ^ 2)) + nn (M' - μ') + ∑ _i : Fin N, b ^ 2 =
          ∑ i, (b ^ 2 + KK T (e j) (x i) + 2 * μ i * M' i - (1 + μ i ^ 2)) + nn (M' - μ) := by
        simp only [nn_eq, ← sum_add_distrib, Pi.sub_apply, M']; /-> ⊢ ∑ x_1, (KK T (e j) (x x_1) + 2 * μ' x_1 * KK T M (x x_1) - (1 + μ' x_1 ^ 2) + (KK T M (x x_1) - μ' x_1) ^ 2 + b ^ 2) = ∑ x_1, (b ^ 2 + KK T (e j) (x x_1) + 2 * μ x_1 * KK T M (x x_1) - (1 + μ x_1 ^ 2) + (KK T M (x x_1) - μ x_1) ^ 2) -/ exact sum_congr rfl fun i _ => by ring
      rw [sum_const, card_univ, Fintype.card_fin, nsmul_eq_mul] at this; /-> this : … + ↑N * b ^ 2 = … -/ linarith
    --> ⊢ (√↑N + (∑ i, (2 * B ^ 2 + 8 * μ' i ^ 2)) / √↑N) / 2 ≤ (B ^ 2 + 100) * (√↑N * D)
    · have : (∑ i, (2 * B ^ 2 + 8 * μ' i ^ 2)) / √N ≤ (2 * B ^ 2 + 192) * D * √N := by
        rw [div_le_iff₀ s0, mul_assoc, s2, sum_add_distrib, ← mul_sum _ _ 8, ← nn_eq]; simp
        --> ⊢ ↑N * (2 * B ^ 2) + 8 * nn μ' ≤ (2 * B ^ 2 + 192) * D * ↑N
        nlinarith [mul_nonneg (mul_nonneg (sq_nonneg B) (Nat.cast_nonneg N)) (sub_nonneg.2 D1)]
      nlinarith
  choose a ha hP using hP
  --> a : Fin n → ℝ
  --> ha : ∀ (j : Fin n), a j ≤ max 0 (∑ i, (b ^ 2 + KK T (e j) (x i) + 2 * μ i * M' i - (1 + μ i ^ 2))) + (B ^ 2 + 100) * (√↑N * D)
  --> hP : ∀ (j : Fin n), HI (GI (Fin N)) … (a j)
  have hG (i) := ((hi _ _ (mom_id.mul (hM.mom G1 (hT.of_uncurry_left (x := x i))))).sub (hi_id.mul (μ' i))).comp (mp_eval i)
  --> hG : ∀ (i : Fin N), HI (GI (Fin N)) (fun x_1 => x_1 i * M (T (x i) (x_1 i)) - μ' i * x_1 i) (∫ (x_1 : ℝ), x_1 * M (T (x i) x_1) ∂G1 - μ' i * 0)
  have key := ((((hAv f0).add ((HI.sum univ hG).mul p)).sub
    (((HI.sum univ fun i : Fin N => hi_sq.comp (mp_eval i)).mul (√N)⁻¹).mul ((1 + b) / 2))).add
    (HI.sum univ fun i => (hv.hi hT (x i)).comp (mp_eval i))).le
    (hV.add (((((HI.const 1).add (hAv fun σ => nn (X' σ - sp σ + μ'))).mul √N).add (HI.sum univ hP)).mul C)) fun g => by
      --> g : Fin N → ℝ
      --> ⊢ Av (fun i => M (T (x i) (g i))) f0 + p * ∑ i, (g i * M (T (x i) (g i)) - μ' i * g i) - (1 + b) / 2 * ((√↑N)⁻¹ * ∑ i, g i ^ 2) + ∑ i, v (T (x i) (g i)) ≤ (GM (f' g) fun σ => HX (X' σ)) + C * (√↑N * (1 + Av (fun i => M (T (x i) (g i))) fun σ => nn (X' σ - sp σ + μ')) + ∑ i, max 0 (∑ i_1, (e i (T (x i_1) (g i_1)) + 2 * μ' i_1 * M (T (x i_1) (g i_1)) - (1 + μ' i_1 ^ 2))))
      refine le_trans (add_le_add (le_trans (le_of_eq ?_) (Av_mono (fun i => hM.2 _) (hf' g))) le_rfl)
        (h N hN (fun i => T (x i) (g i)) μ' (f' g) X' hX')
      --> ⊢ … = Av (fun i => M (T (x i) (g i))) fun σ => f0 σ + p * g ⬝ᵥ (sp σ - μ') - (1 + b) / 2 * (nn g / √↑N)
      simp only [Av_sub, Av_add, Av_const, Av_mul, dotProduct, Av_sum, Pi.sub_apply, Av_sp, nn_eq, inv_mul_eq_div]
      --> ⊢ … - (1 + b) / 2 * ((∑ i, g i ^ 2) / √↑N) = Av (fun i => M (T (x i) (g i))) f0 + p * ∑ x_1, g x_1 * (M (T (x x_1) (g x_1)) - μ' x_1) - (1 + b) / 2 * ((∑ i, g i ^ 2) / √↑N)
      congr 3; /-> ⊢ ∑ i, (g i * M (T (x i) (g i)) - μ' i * g i) = ∑ x_1, g x_1 * (M (T (x x_1) (g x_1)) - μ' x_1) -/ exact sum_congr rfl fun i _ => by ring
  --> key : Av M' f0 + p * ∑ i, (∫ (x_1 : ℝ), x_1 * M (T (x i) x_1) ∂G1 - μ' i * 0) - (1 + b) / 2 * ((√↑N)⁻¹ * ∑ i, 1) + ∑ i, KK T v (x i) ≤ V + C * (√↑N * (1 + Av M' fun σ => nn (X' σ - sp σ + μ')) + ∑ i, a i)
  have k1 := sum_le_sum (s := univ) fun j _ => ha j
  --> k1 : ∑ i, a i ≤ ∑ i, (max 0 (∑ i_1, (b ^ 2 + KK T (e i) (x i_1) + 2 * μ i_1 * M' i_1 - (1 + μ i_1 ^ 2))) + (B ^ 2 + 100) * (√↑N * D))
  have k2 := sum_le_sum (s := univ) fun i _ => (le_abs_self _).trans ((hM.gain hT).2 (x i))
  --> k2 : ∑ i, (fun x => ∫ (g : ℝ), g * M (T x g) ∂G1) (x i) ≤ ∑ i, 1
  have k3 : ∑ i, (b ^ 2 + 1 - KK T M (x i) ^ 2 + 2 * μ i * KK T M (x i) - (1 + μ i ^ 2)) = b ^ 2 * N - nn (M' - μ) := by
    rw [show b ^ 2 * N = ∑ _i : Fin N, b ^ 2 by simp [mul_comm], nn_eq, ← sum_sub_distrib]
    --> ⊢ ∑ i, (b ^ 2 + 1 - KK T M (x i) ^ 2 + 2 * μ i * KK T M (x i) - (1 + μ i ^ 2)) = ∑ x, (b ^ 2 - (M' - μ) x ^ 2)
    exact sum_congr rfl fun i _ => by simp only [M', Pi.sub_apply]; /-> i : Fin N;  x✝ : i ∈ univ  ⊢ b ^ 2 + 1 - KK T M (x i) ^ 2 + 2 * μ i * KK T M (x i) - (1 + μ i ^ 2) = b ^ 2 - (KK T M (x i) - μ i) ^ 2 -/ ring
  rw [sum_add_distrib] at k1
  --> k1 : ∑ i, a i ≤ ∑ x_1, max 0 (∑ i, (b ^ 2 + KK T (e x_1) (x i) + 2 * μ i * M' i - (1 + μ i ^ 2))) + ∑ x, (B ^ 2 + 100) * (√↑N * D)
  simp only [sum_const, card_univ, Fintype.card_fin, nsmul_eq_mul, mul_one, mul_zero, sub_zero, inv_mul_eq_div, div_sqrt] at key k1 k2
  --> key : Av M' f0 + p * ∑ x_1, ∫ (x_2 : ℝ), x_2 * M (T (x x_1) x_2) ∂G1 - (1 + b) / 2 * √↑N + ∑ i, KK T v (x i) ≤ …
  --> k1 : ∑ i, a i ≤ … + ↑n * ((B ^ 2 + 100) * (√↑N * D))
  --> k2 : ∑ x_1, ∫ (g : ℝ), g * M (T (x x_1) g) ∂G1 ≤ ↑N
  rw [Fin.sum_univ_succ, sum_add_distrib, ← mul_sum]
  simp only [Fin.cons_zero, Fin.cons_succ, k3]
  --> ⊢ Av M' f + (∑ x_1, KK T v (x x_1) + b * ∑ i, ∫ (g : ℝ), g * M (T (x i) g) ∂G1) ≤ (GM f fun σ => HX (X σ)) + … * (√↑N * D + (max 0 (b ^ 2 * ↑N - nn (M' - μ)) + ∑ x_1, max 0 (∑ x_2, (b ^ 2 + KK T (e x_1) (x x_2) + 2 * μ x_2 * KK T M (x x_2) - (1 + μ x_2 ^ 2)))))
  have S0 : 0 ≤ ∑ j, max 0 (∑ i, (b ^ 2 + KK T (e j) (x i) + 2 * μ i * M' i - (1 + μ i ^ 2))) := by positivity
  have V0 := le_max_left 0 (b ^ 2 * N - nn (M' - μ))
  --> V0 : 0 ≤ max 0 (b ^ 2 * ↑N - nn (M' - μ))
  generalize max 0 (b ^ 2 * N - nn (M' - μ)) = W at *
  --> W : ℝ;  p2 : (b - p) * ↑N ≤ b⁻¹ * W;  V0 : 0 ≤ W
  --> ⊢ … ≤ (GM f fun σ => HX (X σ)) + … * (√↑N * D + (W + …))
  change _ ≤ _ + _ * (_ + (W + ∑ j, max 0 (∑ i, (b ^ 2 + KK T (e j) (x i) + 2 * μ i * M' i - (1 + μ i ^ 2)))))
  --> ⊢ … ≤ (GM f fun σ => HX (X σ)) + … * (√↑N * D + (W + ∑ j, max 0 (∑ i, (b ^ 2 + KK T (e j) (x i) + 2 * μ i * M' i - (1 + μ i ^ 2)))))
  generalize ∑ j, max 0 (∑ i, (b ^ 2 + KK T (e j) (x i) + 2 * μ i * M' i - (1 + μ i ^ 2))) = S at *
  --> S : ℝ;  k1 : ∑ i, a i ≤ S + ↑n * ((B ^ 2 + 100) * (√↑N * D));  S0 : 0 ≤ S
  --> ⊢ … ≤ (GM f fun σ => HX (X σ)) + … * (√↑N * D + (W + S))
  have k4 : 0 ≤ (C * (6 + n * (B ^ 2 + 100)) + 2 + 4 * b) * (W + S) + C * W + b⁻¹ * (S + √N * D) + (1 + b) / 2 * √N * D := by
    positivity
  linarith [mul_le_mul_of_nonneg_left k1 C0, mul_le_mul_of_nonneg_left k2 (sub_nonneg.2 p1),
    mul_le_mul_of_nonneg_left hD (mul_nonneg C0 s0.le), mul_le_mul_of_nonneg_left D1 (mul_nonneg C0 s0.le),
    mul_le_mul_of_nonneg_left D1 (show 0 ≤ (1 + b) * √N by positivity)]

/-- If the local fields have the law `ν` and the overlap `B` is spent, then `val` can still be gained. -/
def Low (ν : Measure ℝ) (M : ℝ → ℝ) (B val : ℝ) : Prop :=
  ∃ (v : ℝ → ℝ) (n : ℕ) (e : Fin n → ℝ → ℝ) (C C' : ℝ), BM v C' ∧ (∀ j, BM (e j) C) ∧ Ach M v e ∧
    (∀ j, ∫ x, e j x ∂ν + B ≤ 1) ∧ val ≤ ∫ x, v x ∂ν

lemma Low.mono {ν : Measure ℝ} {val val' : ℝ} (h : Low ν M B val) (hB : B' ≤ B) (hv : val' ≤ val) : Low ν M B' val' := by
  obtain ⟨v, n, e, C, C', h1, h2, h3, h4, h5⟩ := h
  --> v : ℝ → ℝ;  n : ℕ;  e : Fin n → ℝ → ℝ;  C C' : ℝ;  h1 : BM v C';  h2 : ∀ (j : Fin n), BM (e j) C
  --> h3 : Ach M v e;  h4 : ∀ (j : Fin n), ∫ (x : ℝ), e j x ∂ν + B ≤ 1;  h5 : val ≤ ∫ (x : ℝ), v x ∂ν
  exact ⟨v, n, e, C, C', h1, h2, h3, fun j => by linarith [h4 j], hv.trans h5⟩

lemma Low.base (ν : Measure ℝ) (hM : BM M 1) (B : ℝ) : Low ν M B 0 := by
  refine ⟨fun _ => 0, 0, fun _ _ => 0, 0, _, .const 0, by simp, ⟨0, le_rfl, fun N _ x μ f X _ => ?_⟩, by simp, by simp⟩
  --> N : ℕ;  x✝¹ : 0 < N;  x μ : Fin N → ℝ;  f : (Fin N → Bool) → ℝ;  X : (Fin N → Bool) → Fin N → ℝ
  --> x✝ : ∀ (σ : Fin N → Bool), nn (X σ) ≤ ↑N
  --> ⊢ Av (fun i => M (x i)) f + ∑ i, (fun x => 0) (x i) ≤ (GM f fun σ => HX (X σ)) + 0 * (√↑N * (1 + Av (fun i => M (x i)) fun σ => nn (X σ - sp σ + μ)) + ∑ j, max 0 (∑ i, ((fun x x_1 => 0) j (x i) + 2 * μ i * M (x i) - (1 + μ i ^ 2))))
  simpa [Av_const] using Av_mono (fun i => hM.2 (x i)) (le_GM f fun σ => HX (X σ))

def nxt (T : ℝ → ℝ → ℝ) (ν : Measure ℝ) : Measure ℝ := (ν.prod G1).map T.uncurry
lemma nxt_prob (hT : Measurable T.uncurry) (ν : Measure ℝ) [IsProbabilityMeasure ν] : IsProbabilityMeasure (nxt T ν) :=
  Measure.isProbabilityMeasure_map hT.aemeasurable
lemma hi_nxt (hT : Measurable T.uncurry) (ν : Measure ℝ) [IsProbabilityMeasure ν] {f : ℝ → ℝ}
    (h : Integrable f (nxt T ν)) : HI ν (KK T f) (∫ x, f x ∂nxt T ν) := by
  have := (HI.mk h rfl).comp (T := T.uncurry) ⟨hT, rfl⟩
  --> this : HI (ν.prod G1) (fun x => f (Function.uncurry T x)) (∫ (x : ℝ), f x ∂nxt T ν)
  exact ⟨this.1.integral_prod_left, (integral_prod _ this.1).symm.trans this.2⟩
lemma BM.nxt (h : BM M B) (hT : Measurable T.uncurry) (ν : Measure ℝ) [IsProbabilityMeasure ν] :
    HI ν (SK.KK T M) (∫ x, M x ∂nxt T ν) :=
  have := nxt_prob hT ν
  hi_nxt hT ν (h.mom' _).int

lemma Low.step {ν : Measure ℝ} [IsProbabilityMeasure ν] {val b : ℝ} (h : Low (nxt T ν) M (B + b ^ 2) val)
    (hT : Measurable T.uncurry) (hM : BM M 1) (hb : 0 ≤ b) (hB : B + b ^ 2 ≤ ∫ x, KK T M x ^ 2 ∂ν) :
    Low ν (KK T M) B (val + b * ∫ x, ∫ g, g * M (T x g) ∂G1 ∂ν) := by
  obtain ⟨v, n, e, C, C', h1, h2, h3, h4, h5⟩ := h
  --> v : ℝ → ℝ;  n : ℕ;  e : Fin n → ℝ → ℝ;  C C' : ℝ;  h1 : BM v C';  h2 : ∀ (j : Fin n), BM (e j) C
  --> h3 : Ach M v e;  h4 : ∀ (j : Fin n), ∫ (x : ℝ), e j x ∂nxt T ν + (B + b ^ 2) ≤ 1
  --> h5 : val ≤ ∫ (x : ℝ), v x ∂nxt T ν
  refine ⟨_, _, _, max (|b ^ 2 + 1| + 1 ^ 2) (|b ^ 2| + C), _, (h1.KK hT).add ((BM.const b).mul (hM.gain hT)), ?_,
    h3.step hT hM h1 h2 hb, ?_, ?_⟩
  --> ⊢ ∀ (j : Fin (n + 1)), BM (Fin.cons (fun x => b ^ 2 + 1 - KK T M x ^ 2) (fun j x => b ^ 2 + KK T (e j) x) j) (max (|b ^ 2 + 1| + 1 ^ 2) (|b ^ 2| + C))
  · exact Fin.forall_fin_succ.2 ⟨((BM.const _).sub (hM.KK hT).sq).mono (le_max_left _ _),
      fun j => ((BM.const _).add ((h2 j).KK hT)).mono (le_max_right _ _)⟩
  --> ⊢ ∀ (j : Fin (n + 1)), ∫ (x : ℝ), Fin.cons (fun x => b ^ 2 + 1 - KK T M x ^ 2) (fun j x => b ^ 2 + KK T (e j) x) j x ∂ν + B ≤ 1
  · refine Fin.forall_fin_succ.2 ⟨?_, fun j => ?_⟩
    --> ⊢ ∫ (x : ℝ), Fin.cons (fun x => b ^ 2 + 1 - KK T M x ^ 2) (fun j x => b ^ 2 + KK T (e j) x) 0 x ∂ν + B ≤ 1
    · rw [Fin.cons_zero, ((HI.const _).sub (hi _ _ ((hM.KK hT).sq.mom' ν))).2]; /-> ⊢ b ^ 2 + 1 - ∫ (x : ℝ), KK T M x ^ 2 ∂ν + B ≤ 1 -/ linarith
    --> j : Fin n
    --> ⊢ ∫ (x : ℝ), Fin.cons (fun x => b ^ 2 + 1 - KK T M x ^ 2) (fun j x => b ^ 2 + KK T (e j) x) j.succ x ∂ν + B ≤ 1
    · rw [Fin.cons_succ, ((HI.const _).add ((h2 j).nxt hT ν)).2]; /-> ⊢ b ^ 2 + ∫ (x : ℝ), e j x ∂nxt T ν + B ≤ 1 -/ linarith [h4 j]
  --> ⊢ val + … ≤ ∫ (x : ℝ), KK T v x + b * ∫ (g : ℝ), g * M (T x g) ∂G1 ∂ν
  · rw [((h1.nxt hT ν).add ((hi _ _ ((hM.gain hT).mom' ν)).mul b)).2]; /-> ⊢ … ≤ ∫ (x : ℝ), v x ∂nxt T ν + b * ∫ (x : ℝ), ∫ (g : ℝ), g * M (T x g) ∂G1 ∂ν -/ linarith

theorem Low.final {x val h P : ℝ} (hL : Low (.dirac x) M 0 val) (hP : P < h * M x + val) :
    ∀ᶠ N : ℕ in Filter.atTop, N * P < gs h N := by
  obtain ⟨v, n, e, _, _, h1, h2, ⟨C, _, h3⟩, h4, h5⟩ := hL
  --> v : ℝ → ℝ;  n : ℕ;  e : Fin n → ℝ → ℝ;  h1 : BM v w✝;  h2 : ∀ (j : Fin n), BM (e j) w✝¹;  C : ℝ
  --> left✝ : C ≥ 0
  --> h3 : ∀ (N : ℕ), 0 < N → ∀ (x μ : Fin N → ℝ) (f : (Fin N → Bool) → ℝ) (X : (Fin N → Bool) → Fin N → ℝ), (∀ (σ : Fin N → Bool), nn (X σ) ≤ ↑N) → Av (fun i => M (x i)) f + ∑ i, v (x i) ≤ (GM f fun σ => HX (X σ)) + C * (√↑N * (1 + Av (fun i => M (x i)) fun σ => nn (X σ - sp σ + μ)) + ∑ j, max 0 (∑ i, (e j (x i) + 2 * μ i * M (x i) - (1 + μ i ^ 2))))
  --> h4 : ∀ (j : Fin n), ∫ (x : ℝ), e j x ∂Measure.dirac x + 0 ≤ 1
  --> h5 : val ≤ ∫ (x : ℝ), v x ∂Measure.dirac x
  filter_upwards [sqrt_small C 0 (sub_pos.2 hP)] with N ⟨hN, hs⟩
  --> N : ℕ;  hN : 0 < N;  hs : C * √↑N + 0 < ↑N * (h * M x + val - P)
  have k := h3 N hN (fun _ => x) 0 (fun σ => h * ∑ i, sp σ i) sp fun σ => (sp_dot σ).le
  --> k : (Av (fun i => M x) fun σ => h * ∑ i, sp σ i) + ∑ i, v x ≤ (GM (fun σ => h * ∑ i, sp σ i) fun σ => HX (sp σ)) + C * (√↑N * (1 + Av (fun i => M x) fun σ => nn (sp σ - sp σ + 0)) + ∑ j, max 0 (∑ i, (e j x + 2 * 0 i * M x - (1 + 0 i ^ 2))))
  have k2 : GM (fun σ : Fin N → Bool => h * ∑ i, sp σ i) (fun σ => HX (sp σ)) ≤ gs h N :=
    sudakov _ _ _ fun σ τ => by simp only [inc, HX_dot, cpl_dot hN]; /-> σ τ : Fin N → Bool  ⊢ (sp σ ⬝ᵥ sp σ) ^ 2 / (2 * ↑N) + (sp τ ⬝ᵥ sp τ) ^ 2 / (2 * ↑N) - 2 * ((sp σ ⬝ᵥ sp τ) ^ 2 / (2 * ↑N)) ≤ (sp σ ⬝ᵥ sp σ) ^ 2 / (2 * ↑N) - 1 / 2 + ((sp τ ⬝ᵥ sp τ) ^ 2 / (2 * ↑N) - 1 / 2) - 2 * ((sp σ ⬝ᵥ sp τ) ^ 2 / (2 * ↑N) - 1 / 2) -/ linarith
  simp only [integral_dirac, add_zero] at h4 h5
  --> h4 : ∀ (j : Fin n), e j x ≤ 1;  h5 : val ≤ v x
  rw [sum_eq_zero (s := (univ : Finset (Fin n))) fun j _ => max_eq_left (sum_nonpos fun i _ => by simp [h4 j])] at k
  --> k : … ≤ … + C * (… + 0)
  simp [Av_mul, Av_sum, Av_sp, nn, Av_const] at k
  --> k : h * (↑N * M x) + ↑N * v x ≤ (GM (fun σ => h * ∑ i, sp σ i) fun σ => HX (sp σ)) + C * √↑N
  linarith [mul_le_mul_of_nonneg_left h5 (Nat.cast_nonneg (α := ℝ) N)]

end SK
end

/-! ## Taylor estimates for one small step of the chain -/
noncomputable section
namespace SK
open ProbabilityTheory Real Finset Filter Topology

def rr (s : ℝ) : ℝ := exp (-s)
lemma rr_pos (s : ℝ) : 0 < rr s := exp_pos _
lemma rr_anti {s s' : ℝ} (h : s ≤ s') : rr s' ≤ rr s := exp_le_exp.2 (neg_le_neg h)
lemma rr_lt {s : ℝ} (h : 0 < s) : rr s < 1 := exp_lt_one_iff.2 (by linarith)
lemma rr_deriv (s : ℝ) : HasDerivAt rr (-rr s) s := (hasDerivAt_neg s).exp.congr_deriv (by simp [rr])

lemma tay_step {f f' : ℝ → ℝ} {a b C : ℝ} {n : ℕ} (h : ∀ x, HasDerivAt f (f' x) x) (C0 : 0 ≤ C)
    (hb : ∀ x ∈ Set.uIcc a b, |f' x| ≤ C * |x - a| ^ n) : |f b - f a| ≤ C * |b - a| ^ (n + 1) := by
  rw [pow_succ, ← mul_assoc]
  exact (convex_uIcc a b).norm_image_sub_le_of_norm_hasDerivWithin_le (f := f) (fun x _ => (h x).hasDerivWithinAt)
    (fun x hx => (hb x hx).trans (mul_le_mul_of_nonneg_left (pow_le_pow_left₀ (abs_nonneg _)
      (Set.abs_sub_left_of_mem_uIcc hx) n) C0)) Set.left_mem_uIcc Set.right_mem_uIcc
lemma tay1 {f f' : ℝ → ℝ} {a b C : ℝ} (h : ∀ x, HasDerivAt f (f' x) x)
    (hb : ∀ x ∈ Set.uIcc a b, |f' x| ≤ C) : |f b - f a| ≤ C * |b - a| := by
  simpa using tay_step (n := 0) (a := a) (b := b) h ((abs_nonneg _).trans (hb a Set.left_mem_uIcc)) (by simpa using hb)
lemma tay2 {f f' f'' : ℝ → ℝ} {a b C : ℝ} (h : ∀ x, HasDerivAt f (f' x) x) (h' : ∀ x, HasDerivAt f' (f'' x) x)
    (hb : ∀ x ∈ Set.uIcc a b, |f'' x| ≤ C) : |f b - f a - (b - a) * f' a| ≤ C * |b - a| ^ 2 := by
  convert tay_step (n := 1) (a := a) (b := b) (fun x => (h x).fun_sub (hasDerivAt_mul_const (f' a)))
    ((abs_nonneg _).trans (hb a Set.left_mem_uIcc)) (fun x hx => by
      --> x : ℝ;  hx : x ∈ Set.uIcc a b  ⊢ |f' x - f' a| ≤ C * |x - a| ^ 1
      simpa using tay1 h' fun y hy => hb y (Set.uIcc_subset_uIcc_left hx hy)) using 2
  --> ⊢ f b - f a - (b - a) * f' a = f b - b * f' a - (f a - a * f' a)
  ring
lemma tay3 {f f' f'' f''' : ℝ → ℝ} {C : ℝ} (h : ∀ x, HasDerivAt f (f' x) x) (h' : ∀ x, HasDerivAt f' (f'' x) x)
    (h'' : ∀ x, HasDerivAt f'' (f''' x) x) (hb : ∀ x, |f''' x| ≤ C) (a b : ℝ) :
    |f b - f a - (b - a) * f' a - (b - a) ^ 2 * (f'' a / 2)| ≤ C * |b - a| ^ 3 := by
  convert tay_step (n := 2) (a := a) (b := b) (fun x => ((h x).fun_sub (hasDerivAt_mul_const (f' a))).fun_sub
    ((((hasDerivAt_id' x).sub_const a).fun_pow 2).mul_const (f'' a / 2)))
    ((abs_nonneg _).trans (hb a)) (fun x hx => by
      --> x : ℝ;  hx : x ∈ Set.uIcc a b
      --> ⊢ |f' x - f' a - ↑2 * (x - a) ^ (2 - 1) * 1 * (f'' a / 2)| ≤ C * |x - a| ^ 2
      convert tay2 (a := a) (b := x) h' h'' fun y _ => hb y using 2; push_cast; ring) using 2
  --> ⊢ … = f b - b * f' a - (b - a) ^ 2 * (f'' a / 2) - (f a - a * f' a - (a - a) ^ 2 * (f'' a / 2))
  ring

def Dx (F : ℝ → ℝ → ℝ) (s x : ℝ) : ℝ := fderiv ℝ F.uncurry (s, x) (0, 1)
def Dt (F : ℝ → ℝ → ℝ) (s x : ℝ) : ℝ := fderiv ℝ F.uncurry (s, x) (1, 0)

/-- Smooth, and affine with slopes `±c` far away. -/
def Sm (n : ℕ) (c : ℝ) (F : ℝ → ℝ → ℝ) : Prop := ContDiff ℝ n F.uncurry ∧
  ∃ L a b : ℝ, ∀ s > 0, ∀ x, (L < x → F s x = a + c * x) ∧ (x < -L → F s x = b - c * x)

section Sm
variable {n : ℕ} {c : ℝ} {F : ℝ → ℝ → ℝ}
lemma Sm.hx (h : Sm (n + 1) c F) (s x : ℝ) : HasDerivAt (F s) (Dx F s x) x :=
  (h.1.differentiable (by simp) (s, x)).hasFDerivAt.comp_hasDerivAt x ((hasDerivAt_const x s).prodMk (hasDerivAt_id' x))
lemma Sm.ht (h : Sm (n + 1) c F) (x s : ℝ) : HasDerivAt (F · x) (Dt F s x) s :=
  HasFDerivAt.comp_hasDerivAt (f := fun s => (s, x)) s (h.1.differentiable (by simp) (s, x)).hasFDerivAt
    ((hasDerivAt_id' s).prodMk (hasDerivAt_const s x))
lemma Sm.cont (h : Sm n c F) (s : ℝ) : Continuous (F s) := h.1.continuous.uncurry_left s
lemma Sm.down (h : Sm (n + 1) c F) : Sm n c F := ⟨h.1.of_le (by simp), h.2⟩
lemma Sm.dx (h : Sm (n + 1) c F) : Sm n 0 (Dx F) := by
  obtain ⟨L, a, b, k⟩ := h.2
  --> L a b : ℝ;  k : ∀ s > 0, ∀ (x : ℝ), (L < x → F s x = a + c * x) ∧ (x < -L → F s x = b - c * x)
  refine ⟨(h.1.fderiv_right (m := n) (by simp)).clm_apply contDiff_const, L, c, -c, fun s hs x => ⟨fun hx => ?_, fun hx => ?_⟩⟩
  --> s : ℝ;  hs : s > 0;  x : ℝ;  hx : L < x  ⊢ Dx F s x = c + 0 * x
  · simpa using (h.hx s x).unique ((((hasDerivAt_id' x).const_mul c).const_add a).congr_of_eventuallyEq
      ((lt_mem_nhds hx).mono fun y => (k s hs y).1))
  --> s : ℝ;  hs : s > 0;  x : ℝ;  hx : x < -L  ⊢ Dx F s x = -c - 0 * x
  · simpa using (h.hx s x).unique ((((hasDerivAt_id' x).const_mul c).const_sub b).congr_of_eventuallyEq
      ((gt_mem_nhds hx).mono fun y => (k s hs y).2))
lemma Sm.dt (h : Sm (n + 1) c F) : Sm n 0 (Dt F) := by
  obtain ⟨L, a, b, k⟩ := h.2
  --> L a b : ℝ;  k : ∀ s > 0, ∀ (x : ℝ), (L < x → F s x = a + c * x) ∧ (x < -L → F s x = b - c * x)
  refine ⟨(h.1.fderiv_right (m := n) (by simp)).clm_apply contDiff_const, L, 0, 0, fun s hs x => ⟨fun hx => ?_, fun hx => ?_⟩⟩
  --> s : ℝ;  hs : s > 0;  x : ℝ;  hx : L < x  ⊢ Dt F s x = 0 + 0 * x
  · simpa using (h.ht x s).unique ((hasDerivAt_const s _).congr_of_eventuallyEq
      ((lt_mem_nhds hs).mono fun y hy => (k y hy x).1 hx))
  --> s : ℝ;  hs : s > 0;  x : ℝ;  hx : x < -L  ⊢ Dt F s x = 0 - 0 * x
  · simpa using (h.ht x s).unique ((hasDerivAt_const s _).congr_of_eventuallyEq
      ((lt_mem_nhds hs).mono fun y hy => (k y hy x).2 hx))
lemma Sm.comm (h : Sm 2 c F) (s x : ℝ) : Dx (Dt F) s x = Dt (Dx F) s x := by
  have d := ((h.1.fderiv_right (m := 1) le_rfl).differentiable (by simp) (s, x)).hasFDerivAt
  --> d : HasFDerivAt (fderiv ℝ (Function.uncurry F)) (fderiv ℝ (fderiv ℝ (Function.uncurry F)) (s, x)) (s, x)
  have e (v w) : fderiv ℝ (fun p => fderiv ℝ F.uncurry p v) (s, x) w = fderiv ℝ (fderiv ℝ F.uncurry) (s, x) w v := by
    simp [(d.clm_apply (hasFDerivAt_const v _)).fderiv]
  exact (e _ _).trans ((h.1.contDiffAt.isSymmSndFDerivAt (by simp) _ _).trans (e _ _).symm)
lemma Sm.bound (h : Sm n 0 F) (s0 s1 : ℝ) : ∃ C, ∀ s ∈ Set.Icc s0 s1, 0 < s0 → ∀ x, |F s x| ≤ C := by
  obtain ⟨L, a, b, k⟩ := h.2
  --> L a b : ℝ;  k : ∀ s > 0, ∀ (x : ℝ), (L < x → F s x = a + 0 * x) ∧ (x < -L → F s x = b - 0 * x)
  obtain ⟨C, hC⟩ := ((isCompact_Icc (a := s0) (b := s1)).prod (isCompact_Icc (a := -L) (b := L))).exists_bound_of_continuousOn
    h.1.continuous.continuousOn
  --> C : ℝ;  hC : ∀ x ∈ Set.Icc s0 s1 ×ˢ Set.Icc (-L) L, ‖Function.uncurry F x‖ ≤ C
  refine ⟨max C (max |a| |b|), fun s hs h0 x => ?_⟩
  --> s : ℝ;  hs : s ∈ Set.Icc s0 s1;  h0 : 0 < s0;  x : ℝ  ⊢ |F s x| ≤ max C (max |a| |b|)
  have k := k s (h0.trans_le hs.1) x
  --> k : (L < x → F s x = a + 0 * x) ∧ (x < -L → F s x = b - 0 * x)
  by_cases! h1 : L < x; /-> h1 : L < x -/ · simp [k.1 h1]
  --> h1 : x ≤ L
  by_cases! h2 : x < -L; /-> h2 : x < -L -/ · simp [k.2 h2]
  --> h2 : -L ≤ x
  exact le_max_of_le_left (hC (s, x) ⟨hs, h2, h1⟩)
end Sm

/-- A step from `s` to `s + d`, which has the variance `η ^ 2`. -/
structure Pt (s0 s1 : ℝ) where
  (s d η : ℝ)
  h0 : 0 < s0
  hs : s0 ≤ s
  hd : 0 < d
  hs' : s + d ≤ s1
  hη : 0 < η
  hδ : η ^ 2 = rr s ^ 2 - rr (s + d) ^ 2

variable {s0 s1 : ℝ}
namespace Pt
variable (p : Pt s0 s1)
lemma pos : 0 < p.s := p.h0.trans_le p.hs
lemma mem : p.s ∈ Set.Icc s0 s1 := ⟨p.hs, by linarith [p.hd, p.hs']⟩
lemma mem' : p.s + p.d ∈ Set.Icc s0 s1 := ⟨by linarith [p.hd, p.hs], p.hs'⟩
lemma r2 : rr p.s ^ 2 ≤ 1 := pow_le_one₀ (rr_pos _).le (rr_lt p.pos).le
lemma η1 : p.η ≤ 1 := by nlinarith [p.hδ, p.r2, sq_nonneg (rr (p.s + p.d))]
lemma δ_le : p.η ^ 2 ≤ 2 * rr p.s ^ 2 * p.d := by
  have : rr (p.s + p.d) ^ 2 = rr p.s ^ 2 * exp (-2 * p.d) := by simp only [rr, sq, ← exp_add]; congr 1; /-> ⊢ -(p.s + p.d) + -(p.s + p.d) = -p.s + -p.s + -2 * p.d -/ ring
  nlinarith [p.hδ, mul_le_mul_of_nonneg_left (add_one_le_exp (-2 * p.d)) (sq_nonneg (rr p.s))]
lemma le_δ : 2 * rr (p.s + p.d) ^ 2 * p.d ≤ p.η ^ 2 := by
  have : rr p.s ^ 2 = rr (p.s + p.d) ^ 2 * exp (2 * p.d) := by simp only [rr, sq, ← exp_add]; congr 1; /-> ⊢ -p.s + -p.s = -(p.s + p.d) + -(p.s + p.d) + 2 * p.d -/ ring
  nlinarith [p.hδ, mul_le_mul_of_nonneg_left (add_one_le_exp (2 * p.d)) (sq_nonneg (rr (p.s + p.d)))]
lemma δ_le' : p.η ^ 2 ≤ 2 * p.d := by nlinarith [p.δ_le, p.r2, p.hd]
end Pt

def small (s0 s1 : ℝ) : Filter (Pt s0 s1) := comap Pt.η (𝓝 0)
lemma small_η (C : ℝ) {τ : ℝ} (h : 0 < τ) : ∀ᶠ p in small s0 s1, C * p.η ≤ τ :=
  ((tendsto_comap (f := Pt.η)).const_mul C).eventually (ge_mem_nhds (by simpa))

lemma walk {Inv : ℝ → Prop} (h0 : 0 < s0) (h1 : s0 ≤ s1)
    (h : ∀ᶠ p in small s0 s1, Inv (p.s + p.d) → Inv p.s) (k : Inv s1) : Inv s0 := by
  obtain ⟨ε, ε0, h⟩ := Metric.eventually_nhds_iff.1 (eventually_comap.1 h)
  --> ε : ℝ;  ε0 : ε > 0
  --> h : ∀ ⦃y : ℝ⦄, dist y 0 < ε → ∀ (a : Pt s0 s1), a.η = y → Inv (a.s + a.d) → Inv a.s
  have key (n : ℕ) : ∀ s, s0 ≤ s → s ≤ s1 → s1 - s ≤ n * (ε ^ 2 / 4) → Inv s := by
    induction n with
    --> ⊢ ∀ (s : ℝ), s0 ≤ s → s ≤ s1 → s1 - s ≤ ↑0 * (ε ^ 2 / 4) → Inv s
    | zero => intro s _ a b; /-> s : ℝ;  a✝ : s0 ≤ s;  a : s ≤ s1;  b : s1 - s ≤ ↑0 * (ε ^ 2 / 4) -/ rwa [show s = s1 by simp at b; /-> b : s1 ≤ s -/ linarith]
    | succ n ih =>
      --> ih : ∀ (s : ℝ), s0 ≤ s → s ≤ s1 → s1 - s ≤ ↑n * (ε ^ 2 / 4) → Inv s
      --> ⊢ ∀ (s : ℝ), s0 ≤ s → s ≤ s1 → s1 - s ≤ ↑(n + 1) * (ε ^ 2 / 4) → Inv s
      intro s a b c
      --> s : ℝ;  a : s0 ≤ s;  b : s ≤ s1;  c : s1 - s ≤ ↑(n + 1) * (ε ^ 2 / 4)
      rcases b.eq_or_lt with rfl | b; /-> h1 : s0 ≤ s;  h✝ : ∀ᶠ (p : Pt s0 s) in small s0 s, Inv (p.s + p.d) → Inv p.s;  k : Inv s;  h : ∀ ⦃y : ℝ⦄, dist y 0 < ε → ∀ (a : Pt s0 s), a.η = y → Inv (a.s + a.d) → Inv a.s;  ih : ∀ (s_1 : ℝ), s0 ≤ s_1 → s_1 ≤ s → s - s_1 ≤ ↑n * (ε ^ 2 / 4) → Inv s_1;  b : s ≤ s;  c : s - s ≤ ↑(n + 1) * (ε ^ 2 / 4) -/ · exact k
      --> b : s < s1
      have d0 : 0 < min (s1 - s) (ε ^ 2 / 4) := lt_min (by linarith) (by positivity)
      have d1 := min_le_left (s1 - s) (ε ^ 2 / 4)
      --> d1 : min (s1 - s) (ε ^ 2 / 4) ≤ s1 - s
      have e : 0 < rr s ^ 2 - rr (s + min (s1 - s) (ε ^ 2 / 4)) ^ 2 :=
        sub_pos.2 (pow_lt_pow_left₀ (exp_lt_exp.2 (by linarith)) (rr_pos _).le two_ne_zero)
      let p : Pt s0 s1 := ⟨s, _, _, h0, a, d0, by linarith, sqrt_pos.2 e, sq_sqrt e.le⟩
      refine h (y := p.η) ?_ p rfl (ih _ p.mem'.1 p.mem'.2 ?_)
      --> ⊢ dist p.η 0 < ε
      · rw [dist_zero_right]; refine abs_lt_of_sq_lt_sq ?_ ε0.le
        --> ⊢ p.η ^ 2 < ε ^ 2
        linarith [p.δ_le', show p.d ≤ _ from min_le_right _ _, pow_pos ε0 2]
      --> ⊢ s1 - (p.s + p.d) ≤ ↑n * (ε ^ 2 / 4)
      · have : 0 ≤ n * (ε ^ 2 / 4) := by positivity
        push_cast at c; dsimp only [p]; /-> c : s1 - s ≤ (↑n + 1) * (ε ^ 2 / 4)  ⊢ s1 - (s + min (s1 - s) (ε ^ 2 / 4)) ≤ ↑n * (ε ^ 2 / 4) -/ rcases min_cases (s1 - s) (ε ^ 2 / 4) with h | h <;> linarith [h.1]
  obtain ⟨n, hn⟩ := exists_nat_ge ((s1 - s0) / (ε ^ 2 / 4))
  --> n : ℕ;  hn : (s1 - s0) / (ε ^ 2 / 4) ≤ ↑n
  exact key n s0 le_rfl h1 ((div_le_iff₀ (by positivity)).1 hn)

section Ord
variable {X : Type} {f f' v a : Pt s0 s1 → X → ℝ → ℝ} {k l n : ℕ} {c : ℝ} {F : ℝ → ℝ → ℝ}

/-- Uniformly of order `η ^ k`, up to exponential growth in the Gaussian variable. -/
def Od (k : ℕ) (f : Pt s0 s1 → X → ℝ → ℝ) : Prop := ∃ c : ℝ, ∀ p x g, |f p x g| ≤ p.η ^ k * exp (c * (1 + |g|))

lemma Od.of_le (h : Od k f) (e : ∀ p x g, |f' p x g| ≤ |f p x g|) : Od k f' :=
  h.imp fun _ h p x g => (e p x g).trans (h p x g)
lemma Od.congr (h : Od k f) (e : ∀ p x g, f' p x g = f p x g) : Od k f' := h.of_le (by simp [e])
lemma Od.bdd (C : ℝ) (h : ∀ p x g, |f p x g| ≤ C) : Od 0 f := ⟨|C|, fun p x g => by
  --> ⊢ |f p x g| ≤ p.η ^ 0 * rexp (|C| * (1 + |g|))
  nlinarith [h p x g, add_one_le_exp (|C| * (1 + |g|)), le_abs_self C, mul_nonneg (abs_nonneg C) (abs_nonneg g)]⟩
lemma Od.const (C : ℝ) : Od 0 fun (_ : Pt s0 s1) (_ : X) _ => C := .bdd |C| fun _ _ _ => le_rfl
lemma Od.mul (h : Od k f) (h' : Od l f') : Od (k + l) fun p x g => f p x g * f' p x g := by
  obtain ⟨c, h⟩ := h; obtain ⟨c', h'⟩ := h'
  --> c : ℝ;  h : ∀ (p : Pt s0 s1) (x : X) (g : ℝ), |f p x g| ≤ p.η ^ k * rexp (c * (1 + |g|));  c' : ℝ
  --> h' : ∀ (p : Pt s0 s1) (x : X) (g : ℝ), |f' p x g| ≤ p.η ^ l * rexp (c' * (1 + |g|))
  exact ⟨c + c', fun p x g => (abs_mul_le' (h p x g) (h' p x g)).trans_eq (by rw [add_mul, exp_add]; /-> p : Pt s0 s1;  x : X;  g : ℝ  ⊢ p.η ^ k * rexp (c * (1 + |g|)) * (p.η ^ l * rexp (c' * (1 + |g|))) = p.η ^ (k + l) * (rexp (c * (1 + |g|)) * rexp (c' * (1 + |g|))) -/ ring)⟩
lemma Od.to (h : Od k f) (l : ℕ) (e : l ≤ k := by decide) : Od l f := h.imp fun _ h p x g => (h p x g).trans
  (mul_le_mul_of_nonneg_right (pow_le_pow_of_le_one p.hη.le p.η1 e) (exp_pos _).le)
lemma Od.add (h : Od k f) (h' : Od l f') : Od (min k l) fun p x g => f p x g + f' p x g := by
  obtain ⟨c, h⟩ := h.to _ (min_le_left k l); obtain ⟨c', h'⟩ := h'.to _ (min_le_right k l)
  --> c : ℝ;  h : ∀ (p : Pt s0 s1) (x : X) (g : ℝ), |f p x g| ≤ p.η ^ min k l * rexp (c * (1 + |g|))
  --> c' : ℝ;  h' : ∀ (p : Pt s0 s1) (x : X) (g : ℝ), |f' p x g| ≤ p.η ^ min k l * rexp (c' * (1 + |g|))
  refine ⟨max c c' + 1, fun p x g => (abs_add_le _ _).trans ((add_le_add (h p x g) (h' p x g)).trans ?_)⟩
  --> p : Pt s0 s1;  x : X;  g : ℝ
  --> ⊢ p.η ^ min k l * rexp (c * (1 + |g|)) + p.η ^ min k l * rexp (c' * (1 + |g|)) ≤ p.η ^ min k l * rexp ((max c c' + 1) * (1 + |g|))
  rw [← mul_add, add_mul (max c c'), exp_add]
  --> ⊢ p.η ^ min k l * (rexp (c * (1 + |g|)) + rexp (c' * (1 + |g|))) ≤ p.η ^ min k l * (rexp (max c c' * (1 + |g|)) * rexp (1 * (1 + |g|)))
  refine mul_le_mul_of_nonneg_left ?_ (pow_pos p.hη _).le
  --> ⊢ rexp (c * (1 + |g|)) + rexp (c' * (1 + |g|)) ≤ rexp (max c c' * (1 + |g|)) * rexp (1 * (1 + |g|))
  have a : exp (c * (1 + |g|)) ≤ exp (max c c' * (1 + |g|)) := by gcongr; /-> ⊢ c ≤ max c c' -/ simp
  have b : exp (c' * (1 + |g|)) ≤ exp (max c c' * (1 + |g|)) := by gcongr; /-> ⊢ c' ≤ max c c' -/ simp
  have : 2 ≤ exp (1 * (1 + |g|)) := by linarith [add_one_le_exp (1 * (1 + |g|)), abs_nonneg g]
  nlinarith [exp_pos (max c c' * (1 + |g|))]
lemma Od.sub (h : Od k f) (h' : Od l f') : Od (min k l) fun p x g => f p x g - f' p x g :=
  (h.add (h'.mul (.const (-1)))).congr fun _ _ _ => by ring
lemma Od.pow (h : Od k f) (n : ℕ) : Od (k * n) fun p x g => f p x g ^ n := by
  induction n with
  --> ⊢ Od (k * 0) fun p x g => f p x g ^ 0
  | zero => simpa using Od.const 1
  --> ih : Od (k * n) fun p x g => f p x g ^ n  ⊢ Od (k * (n + 1)) fun p x g => f p x g ^ (n + 1)
  | succ n ih => exact ih.mul h
lemma Od.of_pow (h : Od k v) (n : ℕ) (C : ℝ) (e : ∀ p x g, |f p x g| ≤ C * |v p x g| ^ n) : Od (k * n) f :=
  ((h.pow n).mul (.const C)).of_le fun p x g => (e p x g).trans (by
    --> ⊢ C * |v p x g| ^ n ≤ |v p x g ^ n * C|
    rw [abs_mul, abs_pow, mul_comm]; gcongr; /-> ⊢ C ≤ |C| -/ exact le_abs_self C)
lemma od_η : Od 1 fun (p : Pt s0 s1) (_ : X) _ => p.η := ⟨0, fun p _ _ => by simp [abs_of_pos p.hη]⟩
lemma od_g : Od 0 fun (_ : Pt s0 s1) (_ : X) g => g := ⟨1, fun p _ g => by linarith [add_one_le_exp (1 * (1 + |g|))]⟩
lemma od_d : Od 2 fun (p : Pt s0 s1) (_ : X) _ => p.d := od_η.of_pow 2 (2 * rr s1 ^ 2)⁻¹ fun p _ _ => by
  --> ⊢ |p.d| ≤ (2 * rr s1 ^ 2)⁻¹ * |p.η| ^ 2
  have := rr_pos s1; have := p.hd
  --> this✝ : 0 < rr s1;  this : 0 < p.d
  rw [abs_of_pos p.hd, sq_abs, le_inv_mul_iff₀ (by positivity)]
  --> ⊢ 2 * rr s1 ^ 2 * p.d ≤ p.η ^ 2
  exact le_trans (by gcongr; exact rr_anti p.hs') p.le_δ
lemma od_δ : Od 4 fun (p : Pt s0 s1) (_ : X) _ => p.η ^ 2 - 2 * rr p.s ^ 2 * p.d :=
  (((od_η.pow 2).mul od_d).mul (.const 2)).of_le fun p _ _ => by
    --> ⊢ |p.η ^ 2 - 2 * rr p.s ^ 2 * p.d| ≤ |p.η ^ 2 * p.d * 2|
    rw [abs_of_nonpos (by linarith [p.δ_le])]; refine le_trans ?_ (le_abs_self _)
    --> ⊢ -(p.η ^ 2 - 2 * rr p.s ^ 2 * p.d) ≤ p.η ^ 2 * p.d * 2
    linarith [p.le_δ, congrArg (· * p.d) p.hδ]

lemma int_expabs (c : ℝ) : Integrable (fun g => exp (c * (1 + |g|))) G1 := by
  simpa [mul_add, exp_add] using (integrable_exp_mul_abs (X := fun g : ℝ => g) (μ := G1)
    (integrable_exp_mul_gaussianReal c) (integrable_exp_mul_gaussianReal (-c))).const_mul (exp c)
lemma Od.hi (h : Od k f) (p : Pt s0 s1) (x : X) (m : Continuous (f p x)) : HI G1 (f p x) (∫ g, f p x g ∂G1) := by
  obtain ⟨c, h⟩ := h
  --> c : ℝ;  h : ∀ (p : Pt s0 s1) (x : X) (g : ℝ), |f p x g| ≤ p.η ^ k * rexp (c * (1 + |g|))
  exact ⟨((int_expabs c).const_mul _).mono' m.aestronglyMeasurable (ae_of_all _ (h p x)), rfl⟩
lemma Od.ev (h : Od 3 f) {τ : ℝ} (τ0 : 0 < τ) : ∀ᶠ p in small s0 s1, ∀ x, |∫ g, f p x g ∂G1| ≤ p.d * τ := by
  obtain ⟨c, h⟩ := h
  --> c : ℝ;  h : ∀ (p : Pt s0 s1) (x : X) (g : ℝ), |f p x g| ≤ p.η ^ 3 * rexp (c * (1 + |g|))
  filter_upwards [small_η (2 * ∫ g, exp (c * (1 + |g|)) ∂G1) τ0] with p hp x
  --> p : Pt s0 s1;  hp : (2 * ∫ (g : ℝ), rexp (c * (1 + |g|)) ∂G1) * p.η ≤ τ;  x : X
  refine (norm_integral_le_of_norm_le (f := f p x) ((int_expabs c).const_mul _) (ae_of_all _ (h p x))).trans ?_
  --> ⊢ ∫ (x : ℝ), p.η ^ 3 * rexp (c * (1 + |x|)) ∂G1 ≤ p.d * τ
  rw [integral_const_mul]
  --> ⊢ p.η ^ 3 * ∫ (a : ℝ), rexp (c * (1 + |a|)) ∂G1 ≤ p.d * τ
  linarith [mul_le_mul_of_nonneg_left hp (sq_nonneg p.η), mul_le_mul_of_nonneg_left p.δ_le' τ0.le]
lemma Od.ev' {f : Pt s0 s1 → X → ℝ} (h : Od 3 fun p x _ => f p x) {τ : ℝ} (τ0 : 0 < τ) :
    ∀ᶠ p in small s0 s1, ∀ x, |f p x| ≤ p.d * τ := by simpa using h.ev τ0
lemma small_d {τ : ℝ} (τ0 : 0 < τ) : ∀ᶠ p in small s0 s1, p.d ≤ τ := by
  obtain ⟨c, h⟩ := (od_d (X := Unit) (s0 := s0) (s1 := s1)).to 1
  --> c : ℝ
  --> h : ∀ (p : Pt s0 s1) (x : Unit) (g : ℝ), |(fun p x x_1 => p.d) p x g| ≤ p.η ^ 1 * rexp (c * (1 + |g|))
  filter_upwards [small_η (exp (c * (1 + |0|))) τ0] with p hp
  --> p : Pt s0 s1;  hp : rexp (c * (1 + |0|)) * p.η ≤ τ
  linarith [h p () 0, le_abs_self p.d]

/-- The mean of a function with a second-order expansion in the Gaussian variable. -/
lemma Od.mean (a b c : Pt s0 s1 → X → ℝ) (h : Od 3 fun p x g => f p x g - (a p x + b p x * g + c p x * (g ^ 2 - 1)))
    (m : ∀ p x, Continuous (f p x)) {τ : ℝ} (τ0 : 0 < τ) :
    ∀ᶠ p in small s0 s1, ∀ x, |∫ g, f p x g ∂G1 - a p x| ≤ p.d * τ := by
  filter_upwards [h.ev τ0] with p hp x
  --> p : Pt s0 s1
  --> hp : ∀ (x : X), |∫ (g : ℝ), f p x g - (a p x + b p x * g + c p x * (g ^ 2 - 1)) ∂G1| ≤ p.d * τ;  x : X
  have := m p x
  --> this : Continuous (f p x)
  have := ((h.hi p x (by fun_prop)).add (((HI.const (a p x)).add (hi_id.mul (b p x))).add ((hi_sq.sub (.const 1)).mul (c p x)))).2
  --> this : ∫ (x_1 : ℝ), f p x x_1 - (a p x + b p x * x_1 + c p x * (x_1 ^ 2 - 1)) + (a p x + b p x * x_1 + c p x * (x_1 ^ 2 - 1)) ∂G1 = ∫ (g : ℝ), f p x g - (a p x + b p x * g + c p x * (g ^ 2 - 1)) ∂G1 + (a p x + b p x * 0 + c p x * (1 - 1))
  simp only [sub_add_cancel] at this
  --> this : ∫ (x_1 : ℝ), f p x x_1 ∂G1 = …
  simpa [this] using hp x

lemma Sm.od (h : Sm n 0 F) (a : Pt s0 s1 → X → ℝ → ℝ) : Od 0 fun p x g => F p.s (a p x g) := by
  obtain ⟨C, hC⟩ := h.bound s0 s1
  --> C : ℝ;  hC : ∀ s ∈ Set.Icc s0 s1, 0 < s0 → ∀ (x : ℝ), |F s x| ≤ C
  exact .bdd C fun p _ _ => hC _ p.mem p.h0 _
lemma Sm.od1 (h : Sm (n + 1) c F) (z : X → ℝ) (hv : Od 1 v) : Od 1 fun p x g => F p.s (z x + v p x g) - F p.s (z x) := by
  obtain ⟨C, hC⟩ := h.dx.bound s0 s1
  --> C : ℝ;  hC : ∀ s ∈ Set.Icc s0 s1, 0 < s0 → ∀ (x : ℝ), |Dx F s x| ≤ C
  exact hv.of_pow 1 C fun p x g => by simpa using tay1 (a := z x) (b := z x + v p x g) (h.hx p.s) fun _ _ => hC _ p.mem p.h0 _
lemma Sm.od3 (h : Sm 3 c F) (z : X → ℝ) (hv : Od 1 v) : Od 3 fun p x g =>
    F p.s (z x + v p x g) - F p.s (z x) - v p x g * Dx F p.s (z x) - v p x g ^ 2 * (Dx (Dx F) p.s (z x) / 2) := by
  obtain ⟨C, hC⟩ := h.dx.dx.dx.bound s0 s1
  --> C : ℝ;  hC : ∀ s ∈ Set.Icc s0 s1, 0 < s0 → ∀ (x : ℝ), |Dx (Dx (Dx F)) s x| ≤ C
  exact hv.of_pow 3 C fun p x g => by
    --> p : Pt s0 s1;  x : X;  g : ℝ  ⊢ |…| ≤ C * |v p x g| ^ 3
    simpa using tay3 (h.hx p.s) (h.dx.hx p.s) (h.dx.dx.hx p.s) (hC _ p.mem p.h0) (z x) (z x + v p x g)
lemma Sm.odt (h : Sm 3 c F) (z : X → ℝ) (hv : Od 1 v) : Od 3 fun p x g => F (p.s + p.d) (z x + v p x g) -
    (F p.s (z x) + v p x g * Dx F p.s (z x) + v p x g ^ 2 * (Dx (Dx F) p.s (z x) / 2) + p.d * Dt F p.s (z x)) := by
  obtain ⟨C, hC⟩ := h.dt.dt.bound s0 s1
  --> C : ℝ;  hC : ∀ s ∈ Set.Icc s0 s1, 0 < s0 → ∀ (x : ℝ), |Dt (Dt F) s x| ≤ C
  have : Od 4 fun p x g => F (p.s + p.d) (z x + v p x g) - F p.s (z x + v p x g) - p.d * Dt F p.s (z x + v p x g) :=
    od_d.of_pow 2 C fun p x g => by
      --> p : Pt s0 s1;  x : X;  g : ℝ
      --> ⊢ |F (p.s + p.d) (z x + v p x g) - F p.s (z x + v p x g) - p.d * Dt F p.s (z x + v p x g)| ≤ C * |p.d| ^ 2
      simpa using tay2 (a := p.s) (b := p.s + p.d) (h.ht (z x + v p x g)) (h.dt.ht _)
        fun _ hs => hC _ (Set.uIcc_subset_Icc p.mem p.mem' hs) p.h0 _
  exact ((this.add (h.od3 z hv)).add (od_d.mul (h.dt.od1 z hv))).congr fun _ _ _ => by ring

lemma od_time {J J' : ℝ → ℝ} (h : ContDiff ℝ 2 J) (h' : ∀ s, HasDerivAt J (J' s) s) :
    Od 4 fun (p : Pt s0 s1) (_ : X) _ => J (p.s + p.d) - J p.s - p.d * J' p.s := by
  obtain rfl : deriv J = J' := funext fun s => (h' s).deriv
  --> ⊢ Od 4 fun p x x_1 => J (p.s + p.d) - J p.s - p.d * deriv J p.s
  have k : ContDiff ℝ 1 (deriv J) := h.deriv'
  obtain ⟨C, hC⟩ := (isCompact_Icc (a := s0) (b := s1)).exists_bound_of_continuousOn (k.continuous_deriv le_rfl).continuousOn
  --> C : ℝ;  hC : ∀ x ∈ Set.Icc s0 s1, ‖deriv (deriv J) x‖ ≤ C
  exact od_d.of_pow 2 C fun p x g => by
    --> p : Pt s0 s1;  x : X;  g : ℝ  ⊢ |J (p.s + p.d) - J p.s - p.d * deriv J p.s| ≤ C * |p.d| ^ 2
    simpa using tay2 (a := p.s) (b := p.s + p.d) h' (fun s => (k.differentiable (by simp) s).hasDerivAt)
      fun _ hs => hC _ (Set.uIcc_subset_Icc p.mem p.mem' hs)

lemma Od.exp (h : Od 1 f) (C : ℝ) (hC : ∀ p x g, |f p x g| ≤ C * (1 + |g|)) :
    Od 3 fun p x g => Real.exp (f p x g) - (1 + f p x g + f p x g ^ 2 / 2) := by
  have : Od 0 fun p x g => Real.exp |f p x g| := ⟨C, by simpa using hC⟩
  refine ((h.pow 3).mul this).of_le fun p x g => ?_
  --> p : Pt s0 s1;  x : X;  g : ℝ
  --> ⊢ |rexp (f p x g) - (1 + f p x g + f p x g ^ 2 / 2)| ≤ |f p x g ^ 3 * rexp |f p x g||
  have := Complex.norm_exp_sub_sum_le_norm_mul_exp (f p x g) 3
  --> this : ‖Complex.exp ↑(f p x g) - ∑ m ∈ range 3, ↑(f p x g) ^ m / ↑m.factorial‖ ≤ ‖↑(f p x g)‖ ^ 3 * rexp ‖↑(f p x g)‖
  norm_cast at this
  --> this : ‖rexp (f p x g) - ∑ i ∈ range 3, f p x g ^ i / ↑i.factorial‖ ≤ ‖f p x g‖ ^ 3 * rexp ‖f p x g‖
  simpa [sum_range_succ] using this
end Ord

/-! ### Test functions for the law of the local field -/
def WW (A s x : ℝ) : ℝ := exp ((A ^ 2 - (x / rr s) ^ 2) / 2) / rr s

structure Cl (A s B : ℝ) (f : ℝ → ℝ) : Prop where
  m : Measurable f
  ev : ∀ x, f (-x) = f x
  le : ∀ x, |f x| ≤ B * WW A s x
  l1 : ∫ x, |f x| ≤ B

variable {A s B B' : ℝ} {f f' : ℝ → ℝ}
lemma WW_pos (A s x : ℝ) : 0 < WW A s x := div_pos (exp_pos _) (rr_pos _)
lemma WW_bm (A s : ℝ) : BM (WW A s) (exp (A ^ 2 / 2) / rr s) := ⟨by unfold WW; fun_prop, fun x => by
  --> ⊢ |WW A s x| ≤ rexp (A ^ 2 / 2) / rr s
  have := rr_pos s
  --> this : 0 < rr s
  rw [abs_of_pos (WW_pos _ _ _), WW]; gcongr; /-> ⊢ A ^ 2 - (x / rr s) ^ 2 ≤ A ^ 2 -/ exact sub_le_self _ (sq_nonneg _)⟩
lemma hi_pdf : HI volume pdf 1 := ⟨by simpa using integrable_G1 (integrable_const (1 : ℝ)), by
  --> ⊢ ∫ (x : ℝ), pdf x = 1
  simpa using (int_G1 fun _ => 1).symm⟩
lemma WW_int (A s : ℝ) : Integrable (WW A s) := by
  convert (hi_pdf.1.comp_div (rr_pos s).ne').const_mul (√(2 * π) * exp (A ^ 2 / 2) / rr s) using 2 with x
  --> x : ℝ  ⊢ WW A s x = √(2 * π) * rexp (A ^ 2 / 2) / rr s * pdf (x / rr s)
  rw [WW, pdf, sub_eq_add_neg, add_div, exp_add]; /-> ⊢ rexp (A ^ 2 / 2) * rexp (-(x / rr s) ^ 2 / 2) / rr s = √(2 * π) * rexp (A ^ 2 / 2) / rr s * (rexp (-(x / rr s) ^ 2 / 2) / √(2 * π)) -/ field_simp
lemma Cl.nonneg (h : Cl A s B f) : 0 ≤ B := (integral_nonneg fun _ => abs_nonneg _).trans h.l1
lemma Cl.int (h : Cl A s B f) : Integrable f := ((WW_int A s).const_mul B).mono' h.m.aestronglyMeasurable (ae_of_all _ h.le)
lemma Cl.bm (h : Cl A s B f) : BM f (B * (exp (A ^ 2 / 2) / rr s)) :=
  ⟨h.m, fun x => (h.le x).trans (mul_le_mul_of_nonneg_left ((le_abs_self _).trans ((WW_bm A s).2 x)) h.nonneg)⟩
lemma Cl.mono (h : Cl A s B f) (k : B ≤ B') : Cl A s B' f :=
  ⟨h.m, h.ev, fun x => (h.le x).trans (mul_le_mul_of_nonneg_right k (WW_pos _ _ _).le), h.l1.trans k⟩
lemma Cl.add (h : Cl A s B f) (k : Cl A s B' f') : Cl A s (B + B') fun x => f x + f' x :=
  ⟨h.m.add k.m, by simp [h.ev, k.ev], fun x => by linarith [h.le x, k.le x, abs_add_le (f x) (f' x)],
    ((HI.mk (h.int.add k.int).abs rfl).le ((HI.mk h.int.abs rfl).add ⟨k.int.abs, rfl⟩) fun x => abs_add_le _ _).trans
      (add_le_add h.l1 k.l1)⟩
lemma hi_box {a b : ℝ} (h : a ≤ b) (c : ℝ) : HI volume ((Set.Icc a b).indicator fun _ => c) ((b - a) * c) :=
  ⟨(integrable_indicator_iff measurableSet_Icc).2 (integrableOn_const (by simp)), by simp [h]⟩
lemma Cl.inner (hA : A ∈ Set.Icc 1 50) (h : BM f B) (ev : ∀ x, f (-x) = f x) (z : ∀ x, A * rr s < |x| → f x = 0) :
    Cl A s (100 * rr s * B) f := by
  have r0 := rr_pos s; have B0 := h.nonneg
  --> r0 : 0 < rr s;  B0 : 0 ≤ B
  refine ⟨h.1, ev, fun x => ?_, ?_⟩
  --> x : ℝ  ⊢ |f x| ≤ 100 * rr s * B * WW A s x
  · by_cases! k : A * rr s < |x|
    --> k : A * rr s < |x|
    · have := WW_pos A s x; rw [z x k, abs_zero]; /-> this : 0 < WW A s x  ⊢ 0 ≤ 100 * rr s * B * WW A s x -/ positivity
    --> k : |x| ≤ A * rr s
    have : (x / rr s) ^ 2 ≤ A ^ 2 := sq_le' (by rwa [abs_div, abs_of_pos r0, div_le_iff₀ r0])
    have := one_le_exp (x := (A ^ 2 - (x / rr s) ^ 2) / 2) (by linarith)
    --> this : 1 ≤ rexp ((A ^ 2 - (x / rr s) ^ 2) / 2)
    rw [WW, ← mul_div_assoc, le_div_iff₀ r0]
    --> ⊢ |f x| * rr s ≤ 100 * rr s * B * rexp ((A ^ 2 - (x / rr s) ^ 2) / 2)
    nlinarith [h.2 x, mul_nonneg r0.le B0]
  --> ⊢ ∫ (x : ℝ), |f x| ≤ 100 * rr s * B
  have k := hi_box (a := -(A * rr s)) (b := A * rr s) (by nlinarith [hA.1]) B
  --> k : HI ℙ ((Set.Icc (-(A * rr s)) (A * rr s)).indicator fun x => B) ((A * rr s - -(A * rr s)) * B)
  refine (integral_mono_of_nonneg (ae_of_all _ fun _ => abs_nonneg _) k.1 (ae_of_all _ fun x => ?_)).trans ?_
  --> x : ℝ  ⊢ (fun x => |f x|) x ≤ (Set.Icc (-(A * rr s)) (A * rr s)).indicator (fun x => B) x
  · simp only [Set.indicator, Set.mem_Icc, ← abs_le]; split_ifs with k
    --> k : |x| ≤ A * rr s  ⊢ |f x| ≤ B
    exacts [h.2 x, by simp [z x (not_le.1 k)]]
  --> ⊢ ∫ (a : ℝ), (Set.Icc (-(A * rr s)) (A * rr s)).indicator (fun x => B) a ≤ 100 * rr s * B
  · rw [k.2]; /-> ⊢ (A * rr s - -(A * rr s)) * B ≤ 100 * rr s * B -/ nlinarith [hA.2, mul_nonneg r0.le B0]
lemma BM.pair {ρ : ℝ → ℝ} (h : BM ρ B) (k : Integrable f) : HI volume (fun x => ρ x * f x) (∫ x, ρ x * f x) :=
  ⟨k.bdd_mul h.1.aestronglyMeasurable (ae_of_all _ h.2), rfl⟩
lemma Cl.pair {ρ : ℝ → ℝ} (k : Cl A s B f) (h : ∀ x, |ρ x| ≤ B') : |∫ x, ρ x * f x| ≤ B' * B := by
  refine (norm_integral_le_of_norm_le (f := fun x => ρ x * f x) (k.int.abs.const_mul B')
    (ae_of_all _ fun x => abs_mul_le' (h x) le_rfl)).trans ?_
  --> ⊢ ∫ (x : ℝ), B' * |f x| ≤ B' * B
  rw [integral_const_mul]; /-> ⊢ B' * ∫ (a : ℝ), |f a| ≤ B' * B -/ exact mul_le_mul_of_nonneg_left k.l1 ((abs_nonneg _).trans (h 0))

def heat (η x g : ℝ) : ℝ := x + η * g
lemma heat_m (η : ℝ) : Measurable (heat η).uncurry := by unfold heat; /-> ⊢ Measurable (Function.uncurry fun x g => x + η * g) -/ fun_prop
lemma heat_pair {ρ : ℝ → ℝ} (h : BM ρ B) (k : Integrable f) (η : ℝ) :
    HI volume (fun x => ρ x * KK (heat η) f x) (∫ y, KK (heat (-η)) ρ y * f y) := by
  have mp : MeasurePreserving (fun p : ℝ × ℝ => (p.1, p.2 + η * p.1)) (G1.prod volume) (G1.prod volume) :=
    (MeasurePreserving.id G1).skew_product (g := fun g x => x + η * g) (by fun_prop)
      (ae_of_all _ fun g => map_add_right_eq_self _ _)
  have := h.1
  --> this : Measurable ρ
  have i : Integrable (fun p : ℝ × ℝ => ρ (p.2 + -η * p.1) * f p.2) (G1.prod volume) :=
    (k.comp_snd G1).bdd_mul (Measurable.aestronglyMeasurable (by fun_prop)) (ae_of_all _ fun _ => h.2 _)
  have j := (HI.mk i (integral_prod_symm _ i)).comp mp
  --> j : HI (G1.prod ℙ) (fun x => ρ ((x.1, x.2 + η * x.1).2 + -η * (x.1, x.2 + η * x.1).1) * f (x.1, x.2 + η * x.1).2) (∫ (y : ℝ), ∫ (x : ℝ), ρ ((x, y).2 + -η * (x, y).1) * f (x, y).2 ∂G1)
  simp only [neg_mul, add_neg_cancel_right, integral_mul_const] at j
  --> j : HI (G1.prod ℙ) (fun x => ρ x.2 * f (x.2 + η * x.1)) (∫ (y : ℝ), (∫ (a : ℝ), ρ (y + -(η * a)) ∂G1) * f y)
  simpa only [integral_const_mul, KK, heat, neg_mul] using HI.mk j.1.integral_prod_right ((integral_prod_symm _ j.1).symm.trans j.2)
lemma heat_WW (p : Pt s0 s1) (A x : ℝ) : KK (heat p.η) (WW A (p.s + p.d)) x = WW A p.s x := by
  have a := rr_pos p.s; have b := rr_pos (p.s + p.d); have c := p.hδ
  --> a : 0 < rr p.s;  b : 0 < rr (p.s + p.d);  c : p.η ^ 2 = rr p.s ^ 2 - rr (p.s + p.d) ^ 2
  simp only [KK, int_G1, WW, heat]
  --> ⊢ ∫ (x_1 : ℝ), pdf x_1 * (rexp ((A ^ 2 - ((x + p.η * x_1) / rr (p.s + p.d)) ^ 2) / 2) / rr (p.s + p.d)) = rexp ((A ^ 2 - (x / rr p.s) ^ 2) / 2) / rr p.s
  generalize rr p.s = r, rr (p.s + p.d) = r' at *
  --> r r' : ℝ;  a : 0 < r;  b : 0 < r';  c : p.η ^ 2 = r ^ 2 - r' ^ 2
  --> ⊢ ∫ (x_1 : ℝ), pdf x_1 * (rexp ((A ^ 2 - ((x + p.η * x_1) / r') ^ 2) / 2) / r') = rexp ((A ^ 2 - (x / r) ^ 2) / 2) / r
  have e (g : ℝ) : pdf g * (exp ((A ^ 2 - ((x + p.η * g) / r') ^ 2) / 2) / r') =
      exp ((A ^ 2 - (x / r) ^ 2) / 2) / r' * pdf (r / r' * g + x * p.η / (r * r')) := by
    simp only [pdf, div_mul_div_comm, ← exp_add, mul_comm r']; congr 2
    --> ⊢ -g ^ 2 / 2 + (A ^ 2 - ((x + p.η * g) / r') ^ 2) / 2 = (A ^ 2 - (x / r) ^ 2) / 2 + -(r / r' * g + x * p.η / (r * r')) ^ 2 / 2
    field_simp; /-> ⊢ (-(g ^ 2 * r' ^ 2) + (A ^ 2 * r' ^ 2 - (x + g * p.η) ^ 2)) * r ^ 2 = r' ^ 2 * (A ^ 2 * r ^ 2 - x ^ 2) + -(g * r ^ 2 + x * p.η) ^ 2 -/ linear_combination (x ^ 2 - r ^ 2 * g ^ 2) * c
  simp only [e, integral_const_mul]
  --> ⊢ rexp ((A ^ 2 - (x / r) ^ 2) / 2) / r' * ∫ (a : ℝ), pdf (r / r' * a + x * p.η / (r * r')) = …
  rw [Measure.integral_comp_mul_left fun y => pdf (y + x * p.η / (r * r')), integral_add_right_eq_self, hi_pdf.2,
    abs_of_pos (by positivity), smul_eq_mul]
  --> ⊢ rexp ((A ^ 2 - (x / r) ^ 2) / 2) / r' * ((r / r')⁻¹ * 1) = rexp ((A ^ 2 - (x / r) ^ 2) / 2) / r
  field_simp
lemma int_neg (f : ℝ → ℝ) : ∫ g, f (-g) ∂G1 = ∫ g, f g ∂G1 := by
  rw [int_G1, int_G1, ← integral_neg_eq_self]; simp [pdf]

/-- Diffuse, and then drift. -/
def TT (β : ℝ → ℝ) (η x g : ℝ) : ℝ := x + η * g + η ^ 2 * β (x + η * g)
lemma TT_m {β : ℝ → ℝ} (h : Continuous β) (η : ℝ) : Measurable (TT β η).uncurry := by unfold TT; /-> ⊢ Measurable (Function.uncurry fun x g => x + η * g + η ^ 2 * β (x + η * g)) -/ fun_prop

lemma Cl.step (p : Pt s0 s1) {β β' ρ ρ' : ℝ → ℝ} {κ C C' C'' τ : ℝ} (h : Cl A (p.s + p.d) B f)
    (hβ : ∀ x, HasDerivAt β (β' x) x) (odd : ∀ x, β (-x) = -β x) (hb : ∀ x, |β x| ≤ C) (κ0 : 0 < κ)
    (h1 : ∀ x, 1 ≤ κ * (1 + p.η ^ 2 * β' x))
    (h2 : ∀ x, WW A (p.s + p.d) (x + p.η ^ 2 * β x) ≤ κ * WW A (p.s + p.d) x)
    (hρ : BM ρ C') (hρ' : BM ρ' C'')
    (h3 : ∀ x, |KK (heat (-p.η)) ρ x - ρ' (x + p.η ^ 2 * β x) * (1 + p.η ^ 2 * β' x)| ≤ τ) :
    Cl A p.s (κ * B) (KK (TT β p.η) f) ∧
      |(∫ x, ρ x * KK (TT β p.η) f x) - ∫ x, ρ' x * f x| ≤ τ * (κ * B) := by
  let U (x : ℝ) := x + p.η ^ 2 * β x
  have dU (x) : HasDerivAt U (1 + p.η ^ 2 * β' x) x := (hasDerivAt_id' x).add ((hβ x).const_mul _)
  have cU : Continuous U := continuous_iff_continuousAt.2 fun x => (dU x).continuousAt
  have pU (x) : 0 < 1 + p.η ^ 2 * β' x := pos_of_mul_pos_right (one_pos.trans_le (h1 x)) κ0.le
  have bU (x) := abs_le.1 (abs_mul_le' (le_refl |p.η ^ 2|) (hb x))
  --> bU : ∀ (x : ℝ), -(|p.η ^ 2| * C) ≤ p.η ^ 2 * β x ∧ p.η ^ 2 * β x ≤ |p.η ^ 2| * C
  have sU : Function.Surjective U := cU.surjective
    (tendsto_atTop_add_right_of_le _ _ tendsto_id fun x => (bU x).1) (tendsto_atBot_add_right_of_ge _ _ tendsto_id fun x => (bU x).2)
  have iU := (strictMono_of_hasDerivAt_pos dU pU).injective.injOn (s := Set.univ)
  --> iU : Set.InjOn U Set.univ
  have cv {F : ℝ → ℝ} (i : Integrable F) : HI volume (fun x => (1 + p.η ^ 2 * β' x) * F (U x)) (∫ x, F x) := by
    have a := integral_image_eq_integral_abs_deriv_smul .univ (fun x _ => (dU x).hasDerivWithinAt) iU F
    --> a : ∫ (x : ℝ) in U '' Set.univ, F x = ∫ (x : ℝ) in Set.univ, |1 + p.η ^ 2 * β' x| • F (U x)
    have b := integrableOn_image_iff_integrableOn_abs_deriv_smul .univ (fun x _ => (dU x).hasDerivWithinAt) iU F
    --> b : IntegrableOn F (U '' Set.univ) ℙ ↔ IntegrableOn (fun x => |1 + p.η ^ 2 * β' x| • F (U x)) Set.univ ℙ
    simp only [Set.image_univ, sU.range_eq, Measure.restrict_univ, integrableOn_univ, abs_of_pos (pU _), smul_eq_mul] at a b
    --> a : ∫ (x : ℝ), F x = ∫ (x : ℝ), (1 + p.η ^ 2 * β' x) * F (U x)
    --> b : Integrable F ℙ ↔ Integrable (fun x => (1 + p.η ^ 2 * β' x) * F (U x)) ℙ
    exact ⟨b.1 i, a.symm⟩
  have bV : BM (fun x => f (U x)) _ := ⟨h.m.comp cU.measurable, fun x => h.bm.2 _⟩
  --> bV : BM (fun x => f (U x)) (B * (rexp (A ^ 2 / 2) / rr (p.s + p.d)))
  have lV (x) : |f (U x)| ≤ κ * B * WW A (p.s + p.d) x := by
    linarith [h.le (U x), mul_le_mul_of_nonneg_left (h2 x) h.nonneg]
  have iV : Integrable fun x => f (U x) := ((WW_int _ _).const_mul _).mono' bV.1.aestronglyMeasurable (ae_of_all _ lV)
  have nV : ∫ x, |f (U x)| ≤ κ * B := ((HI.mk iV.abs rfl).le ((cv h.int.abs).mul κ) fun x => by
    --> x : ℝ  ⊢ |f (U x)| ≤ κ * ((1 + p.η ^ 2 * β' x) * |f (U x)|)
    linarith [mul_le_mul_of_nonneg_right (h1 x) (abs_nonneg (f (U x)))]).trans (mul_le_mul_of_nonneg_left h.l1 κ0.le)
  rw [show KK (TT β p.η) f = KK (heat p.η) fun x => f (U x) from rfl]
  --> ⊢ Cl A p.s (κ * B) (KK (heat p.η) fun x => f (U x)) ∧ |(∫ (x : ℝ), ρ x * KK (heat p.η) (fun x => f (U x)) x) - ∫ (x : ℝ), ρ' x * f x| ≤ τ * (κ * B)
  refine ⟨⟨(bV.KK (heat_m _)).1, fun x => ?_, fun x => ?_, le_trans ?_ nV⟩, ?_⟩
  --> x : ℝ  ⊢ KK (heat p.η) (fun x => f (U x)) (-x) = KK (heat p.η) (fun x => f (U x)) x
  · rw [KK, ← int_neg]; congr 1; ext g
    --> g : ℝ  ⊢ f (U (heat p.η (-x) (-g))) = (fun x => f (U x)) (heat p.η x g)
    rw [← h.ev]; /-> ⊢ f (-U (heat p.η (-x) (-g))) = (fun x => f (U x)) (heat p.η x g) -/ simp only [U, heat, mul_neg, ← neg_add, odd, neg_neg]
  --> x : ℝ  ⊢ |KK (heat p.η) (fun x => f (U x)) x| ≤ κ * B * WW A p.s x
  · rw [← heat_WW]; /-> ⊢ |KK (heat p.η) (fun x => f (U x)) x| ≤ κ * B * KK (heat p.η) (WW A (p.s + p.d)) x -/ exact (bV.hi (heat_m _) x).abs_le (((WW_bm _ _).hi (heat_m _) x).mul _) fun g => lV _
  --> ⊢ ∫ (x : ℝ), |KK (heat p.η) (fun x => f (U x)) x| ≤ ∫ (x : ℝ), |f (U x)|
  · have := heat_pair (BM.const 1) iV.abs p.η
    --> this : HI ℙ (fun x => 1 * KK (heat p.η) (fun a => |f (U a)|) x) (∫ (y : ℝ), KK (heat (-p.η)) (fun x => 1) y * |f (U y)|)
    simp only [KK, one_mul, (HI.const (μ := G1) 1).2] at this
    --> this : HI ℙ (fun x => ∫ (g : ℝ), |f (U (heat p.η x g))| ∂G1) (∫ (y : ℝ), |f (U y)|)
    rw [← this.2]
    --> ⊢ ∫ (x : ℝ), |KK (heat p.η) (fun x => f (U x)) x| ≤ ∫ (x : ℝ), ∫ (g : ℝ), |f (U (heat p.η x g))| ∂G1
    exact integral_mono_of_nonneg (ae_of_all _ fun _ => abs_nonneg _) this.1 (ae_of_all _ fun x => abs_integral_le_integral_abs)
  --> ⊢ |(∫ (x : ℝ), ρ x * KK (heat p.η) (fun x => f (U x)) x) - ∫ (x : ℝ), ρ' x * f x| ≤ τ * (κ * B)
  have a := ((hρ.KK (heat_m (-p.η))).pair iV).sub (cv (hρ'.pair h.int).1)
  --> a : HI ℙ (fun x => KK (heat (-p.η)) ρ x * f (U x) - (1 + p.η ^ 2 * β' x) * (ρ' (U x) * f (U x))) ((∫ (x : ℝ), KK (heat (-p.η)) ρ x * f (U x)) - ∫ (x : ℝ), ρ' x * f x)
  rw [(heat_pair hρ iV p.η).2]
  --> ⊢ |(∫ (y : ℝ), KK (heat (-p.η)) ρ y * f (U y)) - ∫ (x : ℝ), ρ' x * f x| ≤ τ * (κ * B)
  refine (a.abs_le ((HI.mk iV.abs rfl).mul τ) fun x => ?_).trans (mul_le_mul_of_nonneg_left nV ((abs_nonneg _).trans (h3 0)))
  --> x : ℝ
  --> ⊢ |KK (heat (-p.η)) ρ x * f (U x) - (1 + p.η ^ 2 * β' x) * (ρ' (U x) * f (U x))| ≤ τ * |f (U x)|
  convert abs_mul_le' (h3 x) (le_refl |f (U x)|) using 2; simp only [U]; /-> ⊢ KK (heat (-p.η)) ρ x * f (x + p.η ^ 2 * β x) - (1 + p.η ^ 2 * β' x) * (ρ' (x + p.η ^ 2 * β x) * f (x + p.η ^ 2 * β x)) = (KK (heat (-p.η)) ρ x - ρ' (x + p.η ^ 2 * β x) * (1 + p.η ^ 2 * β' x)) * f (x + p.η ^ 2 * β x) -/ ring

end SK
end

/-! ## Approximate solutions of Parisi's equations, and what they say about one step -/
noncomputable section
namespace SK
open ProbabilityTheory Real Finset Filter Topology

/-- The residual of Parisi's equation, in the time `s` with `1 - t = exp (-2 s)`. -/
def Res (Φ : ℝ → ℝ → ℝ) (γ : ℝ → ℝ) (s x : ℝ) : ℝ :=
  Dt Φ s x + rr s ^ 2 * (Dx (Dx Φ) s x + γ s * (Dx Φ s x ^ 2 - 1))
/-- The residual of the Fokker–Planck equation. -/
def ResP (Φ ρ : ℝ → ℝ → ℝ) (γ : ℝ → ℝ) (s x : ℝ) : ℝ :=
  Dt ρ s x - rr s ^ 2 * (Dx (Dx ρ) s x - 2 * γ s * (Dx (Dx Φ) s x * ρ s x + Dx Φ s x * Dx ρ s x))

structure Now (A e κ : ℝ) (Φ ρ : ℝ → ℝ → ℝ) (γ Γ J' : ℝ → ℝ) (s : ℝ) : Prop where
  out : ∀ x, A * rr s < |x| → Φ s x = |x| ∧ Dx Φ s x = (if 0 ≤ x then 1 else -1) ∧ Dx (Dx Φ) s x = 0 ∧ Res Φ γ s x = 0
  odd : ∀ x, Dx Φ s (-x) = -Dx Φ s x
  ev2 : ∀ x, Dx (Dx Φ) s (-x) = Dx (Dx Φ) s x
  evR : ∀ x, Res Φ γ s (-x) = Res Φ γ s x
  m : ∀ x, |Dx Φ s x| ≤ 2
  mx : ∀ x, |rr s * Dx (Dx Φ) s x| ≤ 2
  cvx : ∀ x, -(1 / 10 ^ 8) ≤ rr s * Dx (Dx Φ) s x
  res : ∀ x, |Res Φ γ s x| ≤ rr s * (e / 100)
  resx : ∀ x d, HasDerivAt (Res Φ γ s) d x → |d| ≤ e / 2600
  resp : ∀ f B, Cl A s B f → |∫ x, ResP Φ ρ γ s x * f x| ≤ e * (99 / 100) * κ * B
  q2 : rr s * |(∫ x, ρ s x * Dx (Dx Φ) s x ^ 2) - 1| ≤ e / 2
  q1 : rr s * |(∫ x, ρ s x * Dx (Dx Φ) s x) - Γ s| ≤ e / 2
  q0 : |J' s + (∫ x, ρ s x * Res Φ γ s x) + γ s * rr s ^ 4| ≤ e ^ 2
  γ0 : 0 < γ s
  γ1 : γ s * rr s ≤ 1
  Γ0 : 0 ≤ Γ s
  Γ2 : Γ s ≤ 2

/-- `N` is the share of the tolerance that the density has used up, which grows at the rate `κ`. -/
structure Slab (A e κ : ℝ) (N : ℝ → ℝ) (Φ ρ : ℝ → ℝ → ℝ) (γ Γ J J' : ℝ → ℝ) (s0 s1 : ℝ) : Prop where
  hA : A ∈ Set.Icc 1 50
  e0 : 0 < e
  e1 : e ≤ 1 / 10
  pos : 0 < s0
  le : s0 ≤ s1
  top : s1 ≤ 1024
  sΦ : Sm 4 1 Φ
  sρ : Sm 3 0 ρ
  sΓ : ContDiff ℝ 2 Γ
  dΓ : ∀ s, HasDerivAt Γ (-(2 * rr s ^ 2 * γ s)) s
  sJ : ContDiff ℝ 2 J
  dJ : ∀ s, HasDerivAt J (J' s) s
  mono : MonotoneOn γ (Set.Icc s0 s1)
  now : ∀ s ∈ Set.Icc s0 s1, Now A e κ Φ ρ γ Γ J' s
  κ0 : 0 < κ
  dN : ∀ s d, N (s + d) = N s + κ * d
  bN : ∀ s ∈ Set.Icc s0 s1, 0 ≤ N s ∧ N s ≤ 1 / 1400

def Lip (L : ℝ) (f : ℝ → ℝ) : Prop := ∀ x y, |f x - f y| ≤ L * |x - y|
lemma Lip.cont {L : ℝ} {f : ℝ → ℝ} (h : Lip L f) : Continuous f := (LipschitzWith.of_dist_le' (f := f) h).continuous
lemma cameron (F : ℝ → ℝ) (a : ℝ) : ∫ g, exp (a * g - a ^ 2 / 2) * F g ∂G1 = ∫ g, F (g + a) ∂G1 := by
  rw [int_G1, int_G1, ← integral_add_right_eq_self _ a]; congr 1; ext g
  --> g : ℝ  ⊢ pdf (g + a) * (rexp (a * (g + a) - a ^ 2 / 2) * F (g + a)) = pdf g * F (g + a)
  rw [← mul_assoc, pdf, pdf, div_mul_eq_mul_div _ _ (exp _), ← exp_add]; congr 3; /-> ⊢ -(g + a) ^ 2 / 2 + (a * (g + a) - a ^ 2 / 2) = -g ^ 2 / 2 -/ ring

def TS {s0 s1 : ℝ} (Φ : ℝ → ℝ → ℝ) (γ : ℝ → ℝ) (p : Pt s0 s1) := TT (fun x => γ p.s * Dx Φ p.s x) p.η

namespace Slab
variable {A e s0 s1 τ : ℝ} {Φ ρ : ℝ → ℝ → ℝ} {γ Γ J J' : ℝ → ℝ} {X : Type} {κ : ℝ} {N : ℝ → ℝ} (h : Slab A e κ N Φ ρ γ Γ J J' s0 s1)
include h

lemma Tm (p : Pt s0 s1) : Measurable (TS Φ γ p).uncurry := TT_m (continuous_const.mul (h.sΦ.dx.cont _)) _
lemma oγ : Od 0 fun (p : Pt s0 s1) (_ : X) _ => γ p.s := .bdd (γ s1) fun p _ _ => by
  --> ⊢ |γ p.s| ≤ γ s1
  rw [abs_of_pos (h.now _ p.mem).γ0]; /-> ⊢ γ p.s ≤ γ s1 -/ exact h.mono p.mem ⟨h.le, le_rfl⟩ p.mem.2
lemma oT1 (z : X → ℝ) : Od 1 fun (p : Pt s0 s1) x g => TS Φ γ p (z x) g - z x :=
  ((od_η.mul od_g).add ((od_η.pow 2).mul (h.oγ.mul (h.sΦ.dx.od fun p x g => z x + p.η * g)))).congr
    fun _ _ _ => by simp only [TS, TT]; /-> ⊢ z x✝¹ + x✝².η * x✝ + x✝².η ^ 2 * (γ x✝².s * Dx Φ x✝².s (z x✝¹ + x✝².η * x✝)) - z x✝¹ = x✝².η * x✝ + x✝².η ^ 2 * (γ x✝².s * Dx Φ x✝².s (z x✝¹ + x✝².η * x✝)) -/ ring
lemma oT3 (z : X → ℝ) : Od 3 fun (p : Pt s0 s1) x g =>
    TS Φ γ p (z x) g - (z x + p.η * g + p.η ^ 2 * (γ p.s * Dx Φ p.s (z x))) :=
  ((od_η.pow 2).mul (h.oγ.mul (h.sΦ.dx.od1 z (od_η.mul od_g)))).congr fun _ _ _ => by simp only [TS, TT]; /-> ⊢ z x✝¹ + x✝².η * x✝ + x✝².η ^ 2 * (γ x✝².s * Dx Φ x✝².s (z x✝¹ + x✝².η * x✝)) - (z x✝¹ + x✝².η * x✝ + x✝².η ^ 2 * (γ x✝².s * Dx Φ x✝².s (z x✝¹))) = x✝².η ^ 2 * (γ x✝².s * (Dx Φ x✝².s (z x✝¹ + x✝².η * x✝) - Dx Φ x✝².s (z x✝¹))) -/ ring

lemma oF {c : ℝ} {F : ℝ → ℝ → ℝ} (k : Sm 3 c F) : Od 3 fun (p : Pt s0 s1) x g => F (p.s + p.d) (TS Φ γ p x g) -
    (F p.s x + p.d * (Dt F p.s x + rr p.s ^ 2 * (Dx (Dx F) p.s x + 2 * γ p.s * Dx Φ p.s x * Dx F p.s x)) +
      p.η * Dx F p.s x * g + p.η ^ 2 * Dx (Dx F) p.s x / 2 * (g ^ 2 - 1)) := by
  have b := h.oγ.mul (h.sΦ.dx.od fun _ (x : ℝ) _ => x)
  --> b : Od (0 + 0) fun p x g => γ p.s * Dx Φ p.s x
  have f1 := k.dx.od fun (_ : Pt s0 s1) (x : ℝ) _ => x
  --> f1 : Od 0 fun p x g => Dx F p.s x
  have f2 := (k.dx.dx.od fun (_ : Pt s0 s1) (x : ℝ) _ => x).mul (.const (1 / 2))
  --> f2 : Od (0 + 0) fun p x g => Dx (Dx F) p.s x * (1 / 2)
  exact ((((k.odt id (h.oT1 id)).add ((h.oT3 id).mul f1)).add
    ((((h.oT3 id).add ((od_η.pow 2).mul b)).mul ((h.oT1 id).add (od_η.mul od_g))).mul f2)).add
    (od_δ.mul (f2.add (b.mul f1)))).congr fun p x g => by simp only [id, add_sub_cancel]; /-> p : Pt s0 s1;  x g : ℝ  ⊢ (long) -/ ring

lemma back {c : ℝ} {F : ℝ → ℝ → ℝ} (k : Sm 3 c F) (τ0 : 0 < τ) : ∀ᶠ p in small s0 s1, ∀ x,
    |KK (TS Φ γ p) (F (p.s + p.d)) x -
      (F p.s x + p.d * (Dt F p.s x + rr p.s ^ 2 * (Dx (Dx F) p.s x + 2 * γ p.s * Dx Φ p.s x * Dx F p.s x)))| ≤ p.d * τ :=
  Od.mean _ _ _ (h.oF k) (fun p x => (k.cont _).comp (by have := h.sΦ.dx.cont p.s; unfold TS TT; fun_prop)) τ0

lemma dRes (s x : ℝ) : HasDerivAt (Res Φ γ s)
    (Dt (Dx Φ) s x + rr s ^ 2 * (Dx (Dx (Dx Φ)) s x + 2 * γ s * Dx Φ s x * Dx (Dx Φ) s x)) x :=
  ((h.sΦ.dt.hx s x).fun_add (((h.sΦ.dx.dx.hx s x).fun_add ((((h.sΦ.dx.hx s x).fun_pow 2).sub_const 1).const_mul _)).const_mul _)).congr_deriv
    (by rw [h.sΦ.down.down.comm]; push_cast; /-> ⊢ Dt (Dx Φ) s x + rr s ^ 2 * (Dx (Dx (Dx Φ)) s x + γ s * (2 * Dx Φ s x ^ 1 * Dx (Dx Φ) s x)) = Dt (Dx Φ) s x + rr s ^ 2 * (Dx (Dx (Dx Φ)) s x + 2 * γ s * Dx Φ s x * Dx (Dx Φ) s x) -/ ring)
lemma lipRes {s : ℝ} (hs : s ∈ Set.Icc s0 s1) : Lip (e / 2600) (Res Φ γ s) :=
  fun _ _ => tay1 (h.dRes s) fun x _ => (h.now s hs).resx x _ (h.dRes s x)
lemma clRes (p : Pt s0 s1) : Cl A p.s (p.d * e) fun x => p.d * Res Φ γ p.s x := by
  have n := h.now _ p.mem
  --> n : Now A e κ Φ ρ γ Γ J' p.s
  refine (Cl.inner h.hA ((BM.const p.d).mul ⟨(h.lipRes p.mem).cont.measurable, n.res⟩) (by simp [n.evR])
    fun x hx => by simp [(n.out x hx).2.2.2]).mono ?_
  --> ⊢ 100 * rr p.s * (|p.d| * (rr p.s * (e / 100))) ≤ p.d * e
  rw [abs_of_pos p.hd]; /-> ⊢ 100 * rr p.s * (p.d * (rr p.s * (e / 100))) ≤ p.d * e -/ nlinarith [mul_pos p.hd h.e0, p.r2]

lemma forw : ∀ᶠ p in small s0 s1, ∀ f B, Cl A (p.s + p.d) B f → Cl A p.s ((1 + p.d / 4000) * B) (KK (TS Φ γ p) f) ∧
    |(∫ x, ρ p.s x * KK (TS Φ γ p) f x) - ∫ x, ρ (p.s + p.d) x * f x| ≤ p.d * (e * κ) * B := by
  have o {n} {F} (k : Sm n 0 F) := k.od fun (_ : Pt s0 s1) (x : ℝ) _ => x
  --> o : ∀ {n : ℕ} {F : ℝ → ℝ → ℝ}, Sm n 0 F → Od 0 fun p x g => F p.s x
  have w : Od 1 fun (p : Pt s0 s1) (x : ℝ) g => -p.η * g := (od_η.mul od_g).of_le (by simp)
  have o' {n} {F} (k : Sm n 0 F) := k.od fun (p : Pt s0 s1) (x : ℝ) g => x + -p.η * g
  --> o' : ∀ {n : ℕ} {F : ℝ → ℝ → ℝ}, Sm n 0 F → Od 0 fun p x g => F p.s (x + -p.η * g)
  have r2 : Od 0 fun (p : Pt s0 s1) (x : ℝ) g => rr p.s ^ 2 := .bdd 1 fun p _ _ => by simpa using p.r2
  have v := (od_η.pow 2).mul (h.oγ.mul (o h.sΦ.dx))
  --> v : Od (1 * 2 + (0 + 0)) fun p x g => p.η ^ 2 * (γ p.s * Dx Φ p.s x)
  have v' := (od_η.pow 2).mul (h.oγ.mul (o h.sΦ.dx.dx))
  --> v' : Od (1 * 2 + (0 + 0)) fun p x g => p.η ^ 2 * (γ p.s * Dx (Dx Φ) p.s x)
  have f2 := (o h.sρ.dx.dx).mul (.const (1 / 2))
  --> f2 : Od (0 + 0) fun p x g => Dx (Dx ρ) p.s x * (1 / 2)
  have oR : Od 1 fun (p : Pt s0 s1) x g => ResP Φ ρ γ p.s (x + -p.η * g) - ResP Φ ρ γ p.s x :=
    ((h.sρ.dt.od1 id w).sub (r2.mul ((h.sρ.dx.dx.od1 id w).sub (((Od.const 2).mul h.oγ).mul
      (((((h.sΦ.dx.dx.od1 id w).mul (o' h.sρ)).add ((o h.sΦ.dx.dx).mul (h.sρ.od1 id w))).add
      ((h.sΦ.dx.od1 id w).mul (o' h.sρ.dx))).add ((o h.sΦ.dx).mul (h.sρ.dx.od1 id w))))))).congr
      fun p x g => by simp only [ResP, id]; ring
  have cR (s) : Continuous (ResP Φ ρ γ s) := by
    have := h.sρ.cont s; have := h.sρ.dt.cont s; have := h.sρ.dx.cont s; have := h.sρ.dx.dx.cont s
    --> this✝² : Continuous (ρ s);  this✝¹ : Continuous (Dt ρ s);  this✝ : Continuous (Dx ρ s)
    --> this : Continuous (Dx (Dx ρ) s)
    have := h.sΦ.dx.cont s; have := h.sΦ.dx.dx.cont s; unfold ResP; /-> this✝ : Continuous (Dx Φ s);  this : Continuous (Dx (Dx Φ) s)  ⊢ Continuous fun x => Dt ρ s x - rr s ^ 2 * (Dx (Dx ρ) s x - 2 * γ s * (Dx (Dx Φ) s x * ρ s x + Dx Φ s x * Dx ρ s x)) -/ fun_prop
  obtain ⟨cb, hb⟩ : Od 0 fun (p : Pt s0 s1) x _ => ResP Φ ρ γ p.s x := (o h.sρ.dt).sub (r2.mul ((o h.sρ.dx.dx).sub
    (((Od.const 2).mul h.oγ).mul (((o h.sΦ.dx.dx).mul (o h.sρ)).add ((o h.sΦ.dx).mul (o h.sρ.dx))))))
  --> cb : ℝ
  --> hb : ∀ (p : Pt s0 s1) (x g : ℝ), |(fun p x x_1 => ResP Φ ρ γ p.s x) p x g| ≤ p.η ^ 0 * rexp (cb * (1 + |g|))
  have key := Od.mean (f := fun (p : Pt s0 s1) x g => ρ p.s (x + -p.η * g) + p.d * ResP Φ ρ γ p.s (x + -p.η * g))
    (fun p x => ρ (p.s + p.d) (x + p.η ^ 2 * (γ p.s * Dx Φ p.s x)) * (1 + p.η ^ 2 * (γ p.s * Dx (Dx Φ) p.s x)))
    (fun p x => -p.η * Dx ρ p.s x) (fun p x => p.η ^ 2 * Dx (Dx ρ) p.s x / 2)
    ((((((h.sρ.od3 id w).add (od_d.mul oR)).sub (((h.sρ.odt id (v.to 1)).add ((v.pow 2).mul f2)).mul ((Od.const 1).add v'))).sub
      (((v.mul (o h.sρ.dx)).add (od_d.mul (o h.sρ.dt))).mul v')).add
      (od_δ.mul (f2.sub (h.oγ.mul (((o h.sΦ.dx.dx).mul (o h.sρ)).add ((o h.sΦ.dx).mul (o h.sρ.dx))))))).congr
      fun p x g => by simp only [ResP, id]; ring)
    (fun p x => by have := h.sρ.cont p.s; have := cR p.s; fun_prop) (div_pos (mul_pos h.e0 h.κ0) (show (0 : ℝ) < 10 ^ 8 by norm_num))
  --> key : ∀ᶠ (p : Pt s0 s1) in small s0 s1, ∀ (x : ℝ), |∫ (g : ℝ), ρ p.s (x + -p.η * g) + p.d * ResP Φ ρ γ p.s (x + -p.η * g) ∂G1 - ρ (p.s + p.d) (x + p.η ^ 2 * (γ p.s * Dx Φ p.s x)) * (1 + p.η ^ 2 * (γ p.s * Dx (Dx Φ) p.s x))| ≤ p.d * (e * κ / 10 ^ 8)
  filter_upwards [key, small_d (show (0 : ℝ) < 1 / 4 by norm_num)] with p key d1 f B hf
  --> p : Pt s0 s1
  --> key : ∀ (x : ℝ), |∫ (g : ℝ), ρ p.s (x + -p.η * g) + p.d * ResP Φ ρ γ p.s (x + -p.η * g) ∂G1 - ρ (p.s + p.d) (x + p.η ^ 2 * (γ p.s * Dx Φ p.s x)) * (1 + p.η ^ 2 * (γ p.s * Dx (Dx Φ) p.s x))| ≤ p.d * (e * κ / 10 ^ 8)
  --> d1 : p.d ≤ 1 / 4;  f : ℝ → ℝ;  B : ℝ;  hf : Cl A (p.s + p.d) B f
  have n := h.now _ p.mem; have d0 := p.hd; have r0 := rr_pos p.s; have r0' := rr_pos (p.s + p.d); have γ0 := n.γ0
  --> n : Now A e κ Φ ρ γ Γ J' p.s;  d0 : 0 < p.d;  r0 : 0 < rr p.s;  r0' : 0 < rr (p.s + p.d)
  --> γ0 : 0 < γ p.s
  obtain ⟨C, hC⟩ := h.sρ.bound s0 s1
  --> C : ℝ;  hC : ∀ s ∈ Set.Icc s0 s1, 0 < s0 → ∀ (x : ℝ), |ρ s x| ≤ C
  have b0 : BM (ρ p.s) C := ⟨(h.sρ.cont _).measurable, hC _ p.mem p.h0⟩
  have bR : BM (ResP Φ ρ γ p.s) _ := ⟨(cR _).measurable, fun x => hb p x 0⟩
  --> bR : BM (ResP Φ ρ γ p.s) (p.η ^ 0 * rexp (cb * (1 + |0|)))
  have k0 : p.η ^ 2 * γ p.s / rr p.s ≤ 2 * p.d := by
    rw [div_le_iff₀ r0]; /-> ⊢ p.η ^ 2 * γ p.s ≤ 2 * p.d * rr p.s -/ nlinarith [mul_le_mul_of_nonneg_right p.δ_le γ0.le, n.γ1, mul_pos d0 r0]
  have k1 (x) : -(2 * p.d / 10 ^ 8) ≤ p.η ^ 2 * (γ p.s * Dx (Dx Φ) p.s x) := by
    have := mul_le_mul_of_nonneg_left (n.cvx x) (show 0 ≤ p.η ^ 2 * γ p.s / rr p.s by positivity)
    --> this : p.η ^ 2 * γ p.s / rr p.s * -(1 / 10 ^ 8) ≤ p.η ^ 2 * γ p.s / rr p.s * (rr p.s * Dx (Dx Φ) p.s x)
    rw [← mul_assoc, div_mul_cancel₀ _ r0.ne'] at this; /-> this : p.η ^ 2 * γ p.s / rr p.s * -(1 / 10 ^ 8) ≤ p.η ^ 2 * γ p.s * Dx (Dx Φ) p.s x -/ linarith
  have k2 (x) : WW A (p.s + p.d) (x + p.η ^ 2 * (γ p.s * Dx Φ p.s x)) ≤ (1 + p.d / 4000) * WW A (p.s + p.d) x := by
    have k : -(p.d / 20000 * rr p.s ^ 2) ≤ x * (p.η ^ 2 * (γ p.s * Dx Φ p.s x)) := by
      suffices ∀ x ≥ 0, -(p.d / 20000 * rr p.s ^ 2) ≤ x * (p.η ^ 2 * (γ p.s * Dx Φ p.s x)) by
        --> this : ∀ x ≥ 0, -(p.d / 20000 * rr p.s ^ 2) ≤ x * (p.η ^ 2 * (γ p.s * Dx Φ p.s x))
        rcases le_total 0 x with k | k; /-> k : 0 ≤ x -/ exacts [this x k, by simpa [n.odd] using this (-x) (by linarith)]
      intro x x0
      --> x0 : x ≥ 0
      by_cases! k : A * rr p.s < x
      --> k : A * rr p.s < x
      · rw [(n.out x (k.trans_le (le_abs_self x))).2.1, if_pos x0]; /-> ⊢ -(p.d / 20000 * rr p.s ^ 2) ≤ x * (p.η ^ 2 * (γ p.s * 1)) -/ exact (neg_nonpos.2 (by positivity)).trans (by positivity)
      --> k : x ≤ A * rr p.s
      have d (x) := ((h.sΦ.dx.hx p.s x).const_mul (γ p.s)).const_mul (p.η ^ 2)
      --> d : ∀ (x : ℝ), HasDerivAt (fun y => p.η ^ 2 * (γ p.s * Dx Φ p.s y)) (p.η ^ 2 * (γ p.s * Dx (Dx Φ) p.s x)) x
      have := mul_sub_le_image_sub_of_le_deriv (fun x => (d x).differentiableAt) (fun x => (d x).deriv ▸ k1 x) x0
      --> this : -(2 * p.d / 10 ^ 8) * (x - 0) ≤ p.η ^ 2 * (γ p.s * Dx Φ p.s x) - p.η ^ 2 * (γ p.s * Dx Φ p.s 0)
      have z := n.odd 0; rw [neg_zero] at z
      --> z : Dx Φ p.s 0 = -Dx Φ p.s 0
      rw [show Dx Φ p.s 0 = 0 by linarith] at this
      --> this : -(2 * p.d / 10 ^ 8) * (x - 0) ≤ p.η ^ 2 * (γ p.s * Dx Φ p.s x) - p.η ^ 2 * (γ p.s * 0)
      have k : x ^ 2 ≤ (50 * rr p.s) ^ 2 := by gcongr; /-> ⊢ x ≤ 50 * rr p.s -/ nlinarith [h.hA.2]
      linarith [mul_le_mul_of_nonneg_left this x0, mul_le_mul_of_nonneg_left k d0.le]
    have k' : rr p.s ^ 2 ≤ 2 * rr (p.s + p.d) ^ 2 := by nlinarith [p.hδ, p.δ_le, sq_nonneg (rr p.s)]
    have k'' : exp (p.d / 10000) ≤ 1 + p.d / 4000 := by
      have := abs_exp_sub_one_le (x := p.d / 10000) (by rw [abs_of_pos (by positivity)]; /-> ⊢ p.d / 10000 ≤ 1 -/ linarith)
      --> this : |rexp (p.d / 10000) - 1| ≤ 2 * |p.d / 10000|
      rw [abs_of_pos (a := p.d / 10000) (by positivity)] at this; /-> this : |rexp (p.d / 10000) - 1| ≤ 2 * (p.d / 10000) -/ linarith [(abs_le.1 this).2]
    refine le_trans ?_ (mul_le_mul_of_nonneg_right k'' (WW_pos _ _ _).le)
    --> ⊢ WW A (p.s + p.d) (x + p.η ^ 2 * (γ p.s * Dx Φ p.s x)) ≤ rexp (p.d / 10000) * WW A (p.s + p.d) x
    generalize p.η ^ 2 * (γ p.s * Dx Φ p.s x) = y at k
    --> y : ℝ;  k : -(p.d / 20000 * rr p.s ^ 2) ≤ x * y
    --> ⊢ WW A (p.s + p.d) (x + y) ≤ rexp (p.d / 10000) * WW A (p.s + p.d) x
    rw [WW, WW, ← mul_div_assoc, ← exp_add, div_le_div_iff_of_pos_right r0', exp_le_exp]
    --> ⊢ (A ^ 2 - ((x + y) / rr (p.s + p.d)) ^ 2) / 2 ≤ p.d / 10000 + (A ^ 2 - (x / rr (p.s + p.d)) ^ 2) / 2
    field_simp; /-> ⊢ (A ^ 2 * rr (p.s + p.d) ^ 2 - (x + y) ^ 2) * 10000 ≤ p.d * rr (p.s + p.d) ^ 2 * 2 + 10000 * (A ^ 2 * rr (p.s + p.d) ^ 2 - x ^ 2) -/ linarith [sq_nonneg y, mul_le_mul_of_nonneg_left k' d0.le]
  obtain ⟨c1, c2⟩ := hf.step p (fun x => (h.sΦ.dx.hx p.s x).const_mul (γ p.s)) (by simp [n.odd])
    (fun x => abs_mul_le' le_rfl (n.m x)) (by positivity) (fun x => by nlinarith [k1 x]) k2
    (b0.add ((BM.const p.d).mul bR)) ⟨(h.sρ.cont _).measurable, hC _ p.mem' p.h0⟩ key
  --> c1 : Cl A p.s ((1 + p.d / 4000) * B) (KK (TT (fun y => γ p.s * Dx Φ p.s y) p.η) f)
  --> c2 : |(∫ (x : ℝ), (ρ p.s x + p.d * ResP Φ ρ γ p.s x) * KK (TT (fun y => γ p.s * Dx Φ p.s y) p.η) f x) - ∫ (x : ℝ), ρ (p.s + p.d) x * f x| ≤ p.d * (e * κ / 10 ^ 8) * ((1 + p.d / 4000) * B)
  refine ⟨c1, ?_⟩
  --> ⊢ |(∫ (x : ℝ), ρ p.s x * KK (TS Φ γ p) f x) - ∫ (x : ℝ), ρ (p.s + p.d) x * f x| ≤ p.d * (e * κ) * B
  have c3 := abs_le.1 (n.resp _ _ c1)
  --> c3 : -(e * (99 / 100) * κ * ((1 + p.d / 4000) * B)) ≤ ∫ (x : ℝ), ResP Φ ρ γ p.s x * KK (TT (fun y => γ p.s * Dx Φ p.s y) p.η) f x ∧ ∫ (x : ℝ), ResP Φ ρ γ p.s x * KK (TT (fun y => γ p.s * Dx Φ p.s y) p.η) f x ≤ e * (99 / 100) * κ * ((1 + p.d / 4000) * B)
  simp only [add_mul (ρ p.s _), mul_assoc p.d, ((b0.pair c1.int).add ((bR.pair c1.int).mul p.d)).2] at c2
  --> c2 : |((∫ (x : ℝ), ρ p.s x * …) + p.d * ∫ (x : ℝ), ResP Φ ρ γ p.s x * KK (TT (fun y => γ p.s * Dx Φ p.s y) p.η) f x) - ∫ (x : ℝ), ρ (p.s + p.d) x * f x| ≤ p.d * (e * κ / 10 ^ 8 * ((1 + p.d / 4000) * B))
  have := mul_nonneg (mul_pos d0 (mul_pos h.e0 h.κ0)).le hf.nonneg
  --> this : 0 ≤ p.d * (e * κ) * B
  rw [TS, abs_le]; rw [abs_le] at c2
  --> ⊢ -(p.d * (e * κ) * B) ≤ (∫ (x : ℝ), ρ p.s x * KK (TT (fun x => γ p.s * Dx Φ p.s x) p.η) f x) - ∫ (x : ℝ), ρ (p.s + p.d) x * f x ∧ (∫ (x : ℝ), ρ p.s x * KK (TT (fun x => γ p.s * Dx Φ p.s x) p.η) f x) - ∫ (x : ℝ), ρ (p.s + p.d) x * f x ≤ p.d * (e * κ) * B
  constructor <;> linarith [c2.1, c2.2, mul_le_mul_of_nonneg_left c3.1 d0.le, mul_le_mul_of_nonneg_left c3.2 d0.le,
    mul_le_mul_of_nonneg_left d1 this, mul_le_mul_of_nonneg_left d1 (mul_nonneg this r0.le), mul_nonneg this r0.le]

lemma times (τ0 : 0 < τ) : ∀ᶠ p in small s0 s1, |Γ (p.s + p.d) - Γ p.s + p.η ^ 2 * γ p.s| ≤ p.d * τ ∧
    |J (p.s + p.d) - J p.s + (∫ x, ρ p.s x * (p.d * Res Φ γ p.s x)) + p.η ^ 2 * γ p.s * rr p.s ^ 2 / 2| ≤ p.d * (τ + e ^ 2) := by
  have r2 : Od 0 fun (p : Pt s0 s1) (x : Unit) g => rr p.s ^ 2 := .bdd 1 fun p _ _ => by simpa using p.r2
  filter_upwards [(((od_time (X := Unit) h.sΓ h.dΓ).add (od_δ.mul h.oγ)).to 3).ev' τ0,
    (((od_time h.sJ h.dJ).add (((od_δ.mul h.oγ).mul r2).mul (.const (1 / 2)))).to 3).ev' τ0] with p a b
  --> p : Pt s0 s1
  --> a : ∀ (x : Unit), |Γ (p.s + p.d) - Γ p.s - p.d * -(2 * rr p.s ^ 2 * γ p.s) + (p.η ^ 2 - 2 * rr p.s ^ 2 * p.d) * γ p.s| ≤ p.d * τ
  --> b : ∀ (x : Unit), |J (p.s + p.d) - J p.s - p.d * J' p.s + (p.η ^ 2 - 2 * rr p.s ^ 2 * p.d) * γ p.s * rr p.s ^ 2 * (1 / 2)| ≤ p.d * τ
  refine ⟨le_trans (le_of_eq (by congr 1; ring)) (a ()), ?_⟩
  --> ⊢ |(J (p.s + p.d) - J p.s + ∫ (x : ℝ), ρ p.s x * (p.d * Res Φ γ p.s x)) + p.η ^ 2 * γ p.s * rr p.s ^ 2 / 2| ≤ p.d * (τ + e ^ 2)
  have c := abs_mul_le' (abs_of_pos p.hd).le (h.now _ p.mem).q0
  --> c : |p.d * ((J' p.s + ∫ (x : ℝ), ρ p.s x * Res Φ γ p.s x) + γ p.s * rr p.s ^ 4)| ≤ p.d * e ^ 2
  simp only [mul_left_comm _ p.d (Res _ _ _ _), integral_const_mul, mul_add p.d]
  --> ⊢ |(J (p.s + p.d) - J p.s + p.d * ∫ (a : ℝ), ρ p.s a * Res Φ γ p.s a) + p.η ^ 2 * γ p.s * rr p.s ^ 2 / 2| ≤ p.d * τ + p.d * e ^ 2
  exact le_trans (le_of_eq (by congr 1; ring)) ((abs_add_le _ _).trans (add_le_add (b ()) c))

/-- The Cole–Hopf step, against a Lipschitz perturbation. -/
lemma tilt (L : ℝ) (τ0 : 0 < τ) : ∀ᶠ p in small s0 s1, ∀ E, Lip L E → (∀ x, |E x| ≤ 1) → ∀ x, ∃ a,
    HI G1 (fun g => exp (γ p.s * (Φ (p.s + p.d) (x + p.η * g) - Φ p.s x)) * (1 + γ p.s * E (x + p.η * g))) a ∧
    a ≤ (1 + γ p.s * (KK (TS Φ γ p) E x + p.d * Res Φ γ p.s x)) * (1 + γ p.s ^ 2 * p.η ^ 2 / 2) +
      γ p.s ^ 2 * p.d * (Res Φ γ p.s x * E x) + p.d * τ := by
  let X := {q : ℝ × (ℝ → ℝ) // Lip L q.2 ∧ ∀ x, |q.2 x| ≤ 1}
  let z (q : X) := q.1.1
  let E (q : X) := q.1.2
  have cE (q) : Continuous (E q) := q.2.1.cont
  have cΦ := h.sΦ.cont; have cm := h.sΦ.dx.cont
  --> cΦ : ∀ (s : ℝ), Continuous (Φ s);  cm : ∀ (s : ℝ), Continuous (Dx Φ s)
  have cT (p : Pt s0 s1) (x) : Continuous (TS Φ γ p x) := by unfold TS TT; /-> ⊢ Continuous fun g => x + p.η * g + p.η ^ 2 * (fun x => γ p.s * Dx Φ p.s x) (x + p.η * g) -/ fun_prop
  have o {n} {F} (k : Sm n 0 F) := k.od fun (_ : Pt s0 s1) (q : X) _ => z q
  --> o : ∀ {n : ℕ} {F : ℝ → ℝ → ℝ}, Sm n 0 F → Od 0 fun p x g => F p.s (z x)
  have oE (a : Pt s0 s1 → X → ℝ → ℝ) : Od 0 fun p q g => E q (a p q g) := .bdd 1 fun _ q _ => q.2.2 _
  have dE {k} (a b : Pt s0 s1 → X → ℝ → ℝ) (hk : Od k fun p q g => a p q g - b p q g) :
      Od (k * 1) fun p q g => E q (a p q g) - E q (b p q g) := hk.of_pow 1 L fun _ q _ => by simpa using q.2.1 _ _
  have w : Od 1 fun (p : Pt s0 s1) (q : X) g => p.η * g := od_η.mul od_g
  have half := Od.const (s0 := s0) (s1 := s1) (X := X) (1 / 2)
  --> half : Od 0 fun x x_1 x_2 => 1 / 2
  have oa := od_η.mul (h.oγ.mul (o h.sΦ.dx))
  --> oa : Od (1 + (0 + 0)) fun p x g => p.η * (γ p.s * Dx Φ p.s (z x))
  have r2 : Od 0 fun (p : Pt s0 s1) (x : X) g => rr p.s ^ 2 := .bdd 1 fun p _ _ => by simpa using p.r2
  have oR : Od 0 fun (p : Pt s0 s1) (q : X) _ => Res Φ γ p.s (z q) :=
    (o h.sΦ.dt).add (r2.mul ((o h.sΦ.dx.dx).add (h.oγ.mul (((o h.sΦ.dx).pow 2).sub (.const 1)))))
  --> oR : Od 0 fun p q x => Res Φ γ p.s (z q)
  let ψ (p : Pt s0 s1) (q : X) (g : ℝ) := γ p.s * (Φ (p.s + p.d) (z q + p.η * g) - Φ p.s (z q))
  let a (p : Pt s0 s1) (q : X) := p.η * (γ p.s * Dx Φ p.s (z q))
  have ψ3 := h.oγ.mul (h.sΦ.down.odt z w)
  --> ψ3 : Od (0 + 3) fun p x g => γ p.s * (Φ (p.s + p.d) (z x + p.η * g) - (Φ p.s (z x) + p.η * g * Dx Φ p.s (z x) + (p.η * g) ^ 2 * (Dx (Dx Φ) p.s (z x) / 2) + p.d * Dt Φ p.s (z x)))
  have ψ2 : Od 2 fun p q g => ψ p q g - a p q * g :=
    (ψ3.add (h.oγ.mul ((((w.pow 2).mul (o h.sΦ.dx.dx)).mul half).add (od_d.mul (o h.sΦ.dt))))).congr
      fun _ _ _ => by simp only [ψ, a]; ring
  have ψ1 : Od 1 ψ := (ψ2.add (oa.mul od_g)).congr fun _ _ _ => by simp only [a]; /-> x✝² : Pt s0 s1;  x✝¹ : X  ⊢ ψ x✝² x✝¹ x✝ = ψ x✝² x✝¹ x✝ - x✝².η * (γ x✝².s * Dx Φ x✝².s (z x✝¹)) * x✝ + x✝².η * (γ x✝².s * Dx Φ x✝².s (z x✝¹)) * x✝ -/ ring
  have bγ (p : Pt s0 s1) : |γ p.s| ≤ γ s1 := (abs_of_pos (h.now _ p.mem).γ0).trans_le (h.mono p.mem ⟨h.le, le_rfl⟩ p.mem.2)
  have bη (p : Pt s0 s1) : |p.η| ≤ 1 := (abs_of_pos p.hη).trans_le p.η1
  obtain ⟨C, hC⟩ := h.sΦ.dt.bound s0 s1
  --> C : ℝ;  hC : ∀ s ∈ Set.Icc s0 s1, 0 < s0 → ∀ (x : ℝ), |Dt Φ s x| ≤ C
  have e3 := ψ1.exp (γ s1 * (|C| * 1024 + 2)) fun p q g => by
    --> p : Pt s0 s1;  q : X;  g : ℝ  ⊢ |ψ p q g| ≤ γ s1 * (|C| * 1024 + 2) * (1 + |g|)
    rw [mul_assoc]; refine abs_mul_le' (bγ p) ((abs_sub_le _ (Φ p.s (z q + p.η * g)) _).trans ?_)
    --> ⊢ |Φ (p.s + p.d) (z q + p.η * g) - Φ p.s (z q + p.η * g)| + |Φ p.s (z q + p.η * g) - Φ p.s (z q)| ≤ (|C| * 1024 + 2) * (1 + |g|)
    have a := tay1 (a := p.s) (b := p.s + p.d) (h.sΦ.ht (z q + p.η * g))
      fun _ hs => (hC _ (Set.uIcc_subset_Icc p.mem p.mem' hs) p.h0 _).trans (le_abs_self C)
    --> ψ2 : Od 2 fun p q g => ψ p q g - a✝ p q * g
    --> a : |Φ (p.s + p.d) (z q + p.η * g) - Φ p.s (z q + p.η * g)| ≤ |C| * |p.s + p.d - p.s|
    have b := tay1 (a := z q) (b := z q + p.η * g) (h.sΦ.hx p.s) fun x _ => (h.now _ p.mem).m x
    --> b : |Φ p.s (z q + p.η * g) - Φ p.s (z q)| ≤ 2 * |z q + p.η * g - z q|
    simp only [add_sub_cancel_left, abs_of_pos p.hd] at a b
    --> a : |Φ (p.s + p.d) (z q + p.η * g) - Φ p.s (z q + p.η * g)| ≤ |C| * p.d
    --> b : |Φ p.s (z q + p.η * g) - Φ p.s (z q)| ≤ 2 * |p.η * g|
    have : p.d ≤ 1024 := by linarith [p.pos, p.hs', h.top]
    linarith [abs_mul_le' (bη p) (le_refl |g|), mul_le_mul_of_nonneg_left this (abs_nonneg C), mul_nonneg (abs_nonneg C) (abs_nonneg g)]
  --> e3 : Od 3 fun p x g => rexp (ψ p x g) - (1 + ψ p x g + ψ p x g ^ 2 / 2)
  have χ1 : Od 1 fun p q g => a p q * g - a p q ^ 2 / 2 :=
    ((oa.mul od_g).sub ((oa.pow 2).mul half)).congr fun _ _ _ => by simp only [a]; /-> x✝² : Pt s0 s1;  x✝¹ : X  ⊢ x✝².η * (γ x✝².s * Dx Φ x✝².s (z x✝¹)) * x✝ - (x✝².η * (γ x✝².s * Dx Φ x✝².s (z x✝¹))) ^ 2 / 2 = x✝².η * (γ x✝².s * Dx Φ x✝².s (z x✝¹)) * x✝ - (x✝².η * (γ x✝².s * Dx Φ x✝².s (z x✝¹))) ^ 2 * (1 / 2) -/ ring
  have e3' := χ1.exp (|2 * γ s1| + |2 * γ s1| ^ 2) fun p q g => by
    --> p : Pt s0 s1;  q : X;  g : ℝ
    --> ⊢ |a p q * g - a p q ^ 2 / 2| ≤ (|2 * γ s1| + |2 * γ s1| ^ 2) * (1 + |g|)
    have k : |a p q| ≤ |2 * γ s1| := le_trans (by linarith [abs_mul_le' (bη p) (abs_mul_le' (bγ p) ((h.now _ p.mem).m (z q)))]) (le_abs_self _)
    refine (abs_sub _ _).trans ?_
    --> ⊢ |a p q * g| + |a p q ^ 2 / 2| ≤ (|2 * γ s1| + |2 * γ s1| ^ 2) * (1 + |g|)
    rw [abs_of_nonneg (a := _ / 2) (by positivity)]
    --> ⊢ |a p q * g| + a p q ^ 2 / 2 ≤ (|2 * γ s1| + |2 * γ s1| ^ 2) * (1 + |g|)
    have : 0 ≤ |2 * γ s1| + |2 * γ s1| ^ 2 * (1 / 2 + |g|) := by positivity
    linarith [abs_mul_le' k (le_refl |g|), sq_le' k]
  --> e3' : Od 3 fun p x g => rexp (a p x * g - a p x ^ 2 / 2) - (1 + (a p x * g - a p x ^ 2 / 2) + (a p x * g - a p x ^ 2 / 2) ^ 2 / 2)
  have e2 : Od 2 fun p q g => exp (ψ p q g) - exp (a p q * g - a p q ^ 2 / 2) :=
    (((e3.sub e3').add ψ2).add ((((ψ1.pow 2).sub (χ1.pow 2)).add (oa.pow 2)).mul half)).congr
      fun _ _ _ => by simp only [a]; /-> x✝² : Pt s0 s1;  x✝¹ : X  ⊢ (long) -/ ring
  have e0 : Od 0 fun p q g => exp (ψ p q g) :=
    (((e3.add (.const 1)).add ψ1).add ((ψ1.pow 2).mul half)).congr fun _ _ _ => by ring
  have Δ := dE (fun p q g => z q + p.η * g) (fun _ q _ => z q) (w.congr (by simp))
  --> Δ : Od (1 * 1) fun p q g => E q (z q + p.η * g) - E q (z q)
  have Δ' := dE _ _ (h.oT1 z)
  --> Δ' : Od (1 * 1) fun p q g => E q (TS Φ γ p (z q) g) - E q (z q)
  have Δ3 := dE _ _ (h.oT3 z)
  --> Δ3 : Od (3 * 1) fun p q g => E q (TS Φ γ p (z q) g) - E q (z q + p.η * g + p.η ^ 2 * (γ p.s * Dx Φ p.s (z q)))
  have γδ := ((h.oγ.pow 2).mul (od_η.pow 2)).mul half
  --> γδ : Od (0 * 2 + 1 * 2 + 0) fun p x g => γ p.s ^ 2 * p.η ^ 2 * (1 / 2)
  have γR := (h.oγ.mul od_d).mul oR
  --> γR : Od (0 + 2 + 0) fun p x g => γ p.s * p.d * Res Φ γ p.s (z x)
  let k (p : Pt s0 s1) := 1 + γ p.s ^ 2 * p.η ^ 2 / 2
  have key := Od.mean (f := fun (p : Pt s0 s1) (q : X) g => exp (ψ p q g) * (1 + γ p.s * E q (z q + p.η * g)) -
      γ p.s * (exp (a p q * g - a p q ^ 2 / 2) * (E q (z q + p.η * g) - E q (z q)) -
        (E q (z q + p.η * g + p.η ^ 2 * (γ p.s * Dx Φ p.s (z q))) - E q (z q)) + k p * E q (TS Φ γ p (z q) g)))
    (fun p q => (1 + γ p.s * p.d * Res Φ γ p.s (z q)) * k p + γ p.s ^ 2 * p.d * (Res Φ γ p.s (z q) * E q (z q)))
    (fun p q => a p q * (1 + γ p.s * E q (z q)))
    (fun p q => (γ p.s * p.η ^ 2 * Dx (Dx Φ) p.s (z q) + a p q ^ 2) / 2 * (1 + γ p.s * E q (z q)))
    ((((((((e3.add ψ3).add ((ψ2.mul (ψ1.add (oa.mul od_g))).mul half)).add
      (((od_δ.mul h.oγ).mul half).mul ((o h.sΦ.dx.dx).add (h.oγ.mul (((o h.sΦ.dx).pow 2).sub (.const 1)))))).mul
      ((Od.const 1).add (h.oγ.mul (oE fun _ q _ => z q)))).add (h.oγ.mul (((e2.mul Δ).sub Δ3).sub (γδ.mul Δ')))).sub (γR.mul γδ))).congr
      fun p q g => by simp only [ψ, a, k, Res]; /-> p : Pt s0 s1;  q : X;  g : ℝ  ⊢ (long) -/ ring)
    (fun p q => by simp only [ψ]; fun_prop) τ0
  --> key : ∀ᶠ (p : Pt s0 s1) in small s0 s1, ∀ (x : X), |∫ (g : ℝ), rexp (ψ p x g) * (1 + γ p.s * E x (z x + p.η * g)) - γ p.s * (rexp (a p x * g - a p x ^ 2 / 2) * (E x (z x + p.η * g) - E x (z x)) - (E x (z x + p.η * g + p.η ^ 2 * (γ p.s * Dx Φ p.s (z x))) - E x (z x)) + k p * E x (TS Φ γ p (z x) g)) ∂G1 - ((1 + γ p.s * p.d * Res Φ γ p.s (z x)) * k p + γ p.s ^ 2 * p.d * (Res Φ γ p.s (z x) * E x (z x)))| ≤ p.d * τ
  filter_upwards [key] with p key E' l b x
  --> p : Pt s0 s1
  --> key : ∀ (x : X), |∫ (g : ℝ), rexp (ψ p x g) * (1 + γ p.s * E x (z x + p.η * g)) - γ p.s * (rexp (a p x * g - a p x ^ 2 / 2) * (E x (z x + p.η * g) - E x (z x)) - (E x (z x + p.η * g + p.η ^ 2 * (γ p.s * Dx Φ p.s (z x))) - E x (z x)) + k p * E x (TS Φ γ p (z x) g)) ∂G1 - ((1 + γ p.s * p.d * Res Φ γ p.s (z x)) * k p + γ p.s ^ 2 * p.d * (Res Φ γ p.s (z x) * E x (z x)))| ≤ p.d * τ
  --> E' : ℝ → ℝ;  l : Lip L E';  b : ∀ (x : ℝ), |E' x| ≤ 1;  x : ℝ
  --> ⊢ ∃ a, HI G1 (fun g => … * (1 + γ p.s * E' (x + p.η * g))) a ∧ a ≤ (1 + γ p.s * (KK (TS Φ γ p) E' x + p.d * Res Φ γ p.s x)) * (1 + γ p.s ^ 2 * p.η ^ 2 / 2) + γ p.s ^ 2 * p.d * (Res Φ γ p.s x * E' x) + p.d * τ
  let q : X := ⟨(x, E'), l, b⟩
  have i1 := (e0.mul ((Od.const 1).add (h.oγ.mul (oE fun p q g => z q + p.η * g)))).hi p q (by simp only [ψ]; /-> ⊢ Continuous fun g => rexp (γ p.s * (Φ (p.s + p.d) (z q + p.η * g) - Φ p.s (z q))) * (1 + γ p.s * E q (z q + p.η * g)) -/ fun_prop)
  --> i1 : HI G1 (fun g => rexp (ψ p q g) * (1 + γ p.s * E q (z q + p.η * g))) (∫ (g : ℝ), rexp (ψ p q g) * (1 + γ p.s * E q (z q + p.η * g)) ∂G1)
  have i2 := ((e0.sub e2).mul Δ).hi p q (by simp only [ψ]; /-> ⊢ Continuous fun g => (rexp (γ p.s * (Φ (p.s + p.d) (z q + p.η * g) - Φ p.s (z q))) - (rexp (γ p.s * (Φ (p.s + p.d) (z q + p.η * g) - Φ p.s (z q))) - rexp (a p q * g - a p q ^ 2 / 2))) * (E q (z q + p.η * g) - E q (z q)) -/ fun_prop)
  --> i2 : HI G1 (fun g => (rexp (ψ p q g) - (rexp (ψ p q g) - rexp (a p q * g - a p q ^ 2 / 2))) * (E q (z q + p.η * g) - E q (z q))) (∫ (g : ℝ), (rexp (ψ p q g) - (rexp (ψ p q g) - rexp (a p q * g - a p q ^ 2 / 2))) * (E q (z q + p.η * g) - E q (z q)) ∂G1)
  simp only [sub_sub_cancel, cameron] at i2
  --> i2 : HI G1 (fun g => rexp (a p q * g - a p q ^ 2 / 2) * (E q (z q + p.η * g) - E q (z q))) (∫ (g : ℝ), E q (z q + p.η * (g + a p q)) - E q (z q) ∂G1)
  have i3 := ((oE fun p q g => z q + p.η * g + p.η ^ 2 * (γ p.s * Dx Φ p.s (z q))).sub (oE fun _ q _ => z q)).hi p q (by fun_prop)
  --> i3 : HI G1 (fun g => E q (z q + p.η * g + p.η ^ 2 * (γ p.s * Dx Φ p.s (z q))) - E q (z q)) (∫ (g : ℝ), E q (z q + p.η * g + p.η ^ 2 * (γ p.s * Dx Φ p.s (z q))) - E q (z q) ∂G1)
  have i4 := BM.hi (M := E q) ⟨(cE q).measurable, b⟩ (h.Tm p) (z q)
  --> i4 : HI G1 (fun g => E q (TS Φ γ p (z q) g)) (KK (TS Φ γ p) (E q) (z q))
  have := (abs_le.1 (key q)).2
  --> this : ∫ (g : ℝ), rexp (ψ p q g) * (1 + γ p.s * E q (z q + p.η * g)) - γ p.s * (rexp (a p q * g - a p q ^ 2 / 2) * (E q (z q + p.η * g) - E q (z q)) - (E q (z q + p.η * g + p.η ^ 2 * (γ p.s * Dx Φ p.s (z q))) - E q (z q)) + k p * E q (TS Φ γ p (z q) g)) ∂G1 - ((1 + γ p.s * p.d * Res Φ γ p.s (z q)) * k p + γ p.s ^ 2 * p.d * (Res Φ γ p.s (z q) * E q (z q))) ≤ p.d * τ
  rw [(i1.sub (((i2.sub i3).add (i4.mul (k p))).mul (γ p.s))).2] at this
  --> this : ∫ (g : ℝ), … ∂G1 - γ p.s * (∫ (g : ℝ), E q (z q + p.η * (g + a p q)) - E q (z q) ∂G1 - ∫ (g : ℝ), … - E q (z q) ∂G1 + k p * KK (TS Φ γ p) (E q) (z q)) - … ≤ p.d * τ
  simp only [show ∀ g, z q + p.η * (g + a p q) = z q + p.η * g + p.η ^ 2 * (γ p.s * Dx Φ p.s (z q)) from
    fun g => by simp only [a]; ring, sub_self, k] at this
  --> this : … - γ p.s * (0 + (1 + γ p.s ^ 2 * p.η ^ 2 / 2) * KK (TS Φ γ p) (E q) (z q)) - (… * (1 + γ p.s ^ 2 * p.η ^ 2 / 2) + …) ≤ p.d * τ
  refine ⟨_, i1, ?_⟩
  --> ⊢ ∫ (g : ℝ), rexp (ψ p q g) * (1 + γ p.s * E q (z q + p.η * g)) ∂G1 ≤ …
  simp only [z, E, q] at this ⊢; /-> this : ∫ (g : ℝ), rexp (ψ p ⟨(x, E'), ⋯⟩ g) * (1 + γ p.s * E' (x + p.η * g)) ∂G1 - γ p.s * (0 + (1 + γ p.s ^ 2 * p.η ^ 2 / 2) * KK (TS Φ γ p) E' x) - ((1 + γ p.s * p.d * Res Φ γ p.s x) * (1 + γ p.s ^ 2 * p.η ^ 2 / 2) + γ p.s ^ 2 * p.d * (Res Φ γ p.s x * E' x)) ≤ p.d * τ  ⊢ ∫ (g : ℝ), rexp (ψ p ⟨(x, E'), ⋯⟩ g) * (1 + γ p.s * E' (x + p.η * g)) ∂G1 ≤ … -/ linarith

end Slab
end SK
end

/-! ## Both bounds propagate through a slab, with errors of second order in the residuals -/
noncomputable section
namespace SK
open ProbabilityTheory Real Finset Filter Topology

def InvU (A e s : ℝ) (Φ ρ : ℝ → ℝ) (γ J N : ℝ) : Prop := ∃ (E : ℝ → ℝ) (c : ℝ),
  Lip (exp (5 * (1024 - s))) E ∧ Cl A s (2 * e * (1024 - s)) E ∧ (∀ x, |E x| ≤ e * rr s) ∧
  Up (1 - rr s ^ 2) γ (fun x => Φ x + c + log (1 + γ * E x) / γ) ∧ c + ∫ x, ρ x * E x ≤ J + e ^ 2 * (2100 - 2 * s - 2048 * N)

def Near (A e s N : ℝ) (ρ : ℝ → ℝ) (ν : Measure ℝ) : Prop :=
  ∀ f B, Cl A s B f → |∫ x, f x ∂ν - ∫ x, ρ x * f x| ≤ e * B * ((1 + s) / 4000000 + N)

def InvL (A e s : ℝ) (Φ m ρ : ℝ → ℝ) (Γ J N : ℝ) : Prop :=
  ∀ ν : Measure ℝ, IsProbabilityMeasure ν → Mom ν (fun x => x) → Near A e s N ρ ν → ∃ (M : ℝ → ℝ) (Q : ℝ),
    BM M 1 ∧ 0 ≤ Q ∧ ∫ x, (M x - m x) ^ 2 ∂ν + Q / 2 ≤ e ^ 2 * (1200 - s) / 1200 ∧
    Low ν M (∫ x, M x ^ 2 ∂ν - 9 * e ^ 2)
      (∫ x, Φ x - x * M x ∂ν + J + Γ * (1 - rr s ^ 2 - ∫ x, M x ^ 2 ∂ν) / 2 - 4 * Q - 10 * e ^ 2 * (1030 - s))

lemma Near.le {A e s B N : ℝ} {ρ f : ℝ → ℝ} {ν : Measure ℝ} (h : Near A e s N ρ ν) (hN : N ≤ 1 / 1400) (e0 : 0 < e) (hs : s ≤ 1024)
    (k : Cl A s B f) : |∫ x, f x ∂ν - ∫ x, ρ x * f x| ≤ e * B / 1000 :=
  (h f B k).trans (by nlinarith [mul_nonneg e0.le k.nonneg, rr_pos s])

lemma half_le {γ r e E : ℝ} (γ0 : 0 < γ) (r0 : 0 < r) (γ1 : γ * r ≤ 1) (e1 : e ≤ 1 / 10) (h : |E| ≤ e * r) : 1 / 2 < 1 + γ * E := by
  nlinarith [mul_le_mul_of_nonneg_left (abs_le.1 h).1 γ0.le, mul_pos γ0 r0]

lemma InvU.lower {A e s γ γ' J N : ℝ} {Φ ρ : ℝ → ℝ} (h : InvU A e s Φ ρ γ' J N) (γ0 : 0 < γ) (le : γ ≤ γ')
    (γ1 : γ' * rr s ≤ 1) (e1 : e ≤ 1 / 10) : InvU A e s Φ ρ γ J N := by
  obtain ⟨E, c, h1, h2, h3, h4, h5⟩ := h
  --> E : ℝ → ℝ;  c : ℝ;  h1 : Lip (rexp (5 * (1024 - s))) E;  h2 : Cl A s (2 * e * (1024 - s)) E
  --> h3 : ∀ (x : ℝ), |E x| ≤ e * rr s
  --> h4 : Up (1 - rr s ^ 2) γ' fun x => Φ x + c + log (1 + γ' * E x) / γ'
  --> h5 : c + ∫ (x : ℝ), ρ x * E x ≤ J + e ^ 2 * (2100 - 2 * s - 2048 * N)
  have γ0' := γ0.trans_le le
  --> γ0' : 0 < γ'
  refine ⟨E, c, h1, h2, h3, (h4.lower γ0 le).mono γ0 fun x => ?_, h5⟩
  --> x : ℝ  ⊢ Φ x + c + log (1 + γ' * E x) / γ' ≤ Φ x + c + log (1 + γ * E x) / γ
  have a := half_le γ0' (rr_pos s) γ1 e1 (h3 x)
  --> a : 1 / 2 < 1 + γ' * E x
  have b := exp_conv (div_pos γ0 γ0').le ((div_le_one γ0').2 le) (log (1 + γ' * E x))
  --> b : rexp (γ / γ' * log (1 + γ' * E x)) ≤ γ / γ' * rexp (log (1 + γ' * E x)) + (1 - γ / γ')
  rw [exp_log (x := 1 + _) (by linarith), show γ / γ' * (1 + γ' * E x) + (1 - γ / γ') = 1 + γ * E x by field_simp; ring] at b
  --> b : rexp (γ / γ' * log (1 + γ' * E x)) ≤ 1 + γ * E x
  rw [add_le_add_iff_left, le_div_iff₀ γ0]
  --> ⊢ log (1 + γ' * E x) / γ' * γ ≤ log (1 + γ * E x)
  exact le_trans (le_of_eq (by ring)) ((le_log_iff_exp_le ((exp_pos _).trans_le b)).2 b)

lemma Lip.mom {Ω : Type} [MeasurableSpace Ω] {μ : Measure Ω} [IsFiniteMeasure μ] {L : ℝ} {F : ℝ → ℝ} {f : Ω → ℝ}
    (h : Lip L F) (k : Mom μ f) : Mom μ fun x => F (f x) :=
  Mom.mono (g := fun x => |F 0| + L * |f x - 0|) (by fun_prop) (h.cont.measurable.comp k.1)
    fun x => by linarith [h (f x) 0, abs_sub_abs_le_abs_sub (F (f x)) (F 0)]

lemma gain_alg {b η X Y Z C Γ w Q : ℝ} (b0 : 0 ≤ b) (η0 : 0 < η) (X0 : 0 ≤ X) (hQ : Q = b ^ 2 - 2 * η * Z + η ^ 2 * X)
    (hZ : Z ^ 2 ≤ X * b ^ 2) (hC : (C - η * Y) ^ 2 ≤ Q) (Γ0 : 0 ≤ Γ) (Γ2 : Γ ≤ 2)
    (h1 : η ^ 2 * (X - 1) ^ 2 ≤ w) (h2 : η ^ 2 * (Y - Γ) ^ 2 ≤ w) :
    η * C + Γ * (b ^ 2 - η ^ 2) / 2 - 4 * Q - 4 * w ≤ b * C ∧ b ^ 2 ≤ 2 * η ^ 2 + 4 * Q + 4 * w := by
  obtain ⟨x, x0, rfl⟩ : ∃ x : ℝ, 0 ≤ x ∧ x ^ 2 = X := ⟨_, sqrt_nonneg _, sq_sqrt X0⟩
  have z : Z ≤ x * b := (abs_le_of_sq_le_sq' (by linarith) (by positivity)).2
  have k : (x - 1) ^ 2 ≤ (x ^ 2 - 1) ^ 2 := by linarith [show 0 ≤ (x - 1) ^ 2 * (x * (x + 2)) by positivity]
  have k1 : (b - η) ^ 2 ≤ 2 * Q + 2 * w := by
    linarith [mul_le_mul_of_nonneg_left z η0.le, mul_le_mul_of_nonneg_left k (sq_nonneg η), sq_nonneg (b - η * x - η * (x - 1))]
  have k2 : (C - Γ * η) ^ 2 ≤ 2 * Q + 2 * w := by linarith [sq_nonneg (C - η * Y - η * (Y - Γ))]
  constructor
  --> ⊢ η * C + Γ * (b ^ 2 - η ^ 2) / 2 - 4 * Q - 4 * w ≤ b * C
  · linarith [mul_le_mul_of_nonneg_left Γ2 (sq_nonneg (b - η)), sq_nonneg (b - η + (C - Γ * η))]
  --> ⊢ b ^ 2 ≤ 2 * η ^ 2 + 4 * Q + 4 * w
  · linarith [sq_nonneg (b - 2 * η)]

namespace Slab
variable {A e s0 s1 τ : ℝ} {Φ ρ : ℝ → ℝ → ℝ} {γ Γ J J' : ℝ → ℝ} {κ : ℝ} {N : ℝ → ℝ} (h : Slab A e κ N Φ ρ γ Γ J J' s0 s1)
include h

lemma lipΦ {s : ℝ} (hs : s ∈ Set.Icc s0 s1) : Lip 2 (Φ s) := fun _ _ => tay1 (h.sΦ.hx s) fun x _ => (h.now s hs).m x
lemma bm {s : ℝ} (hs : s ∈ Set.Icc s0 s1) : BM (Dx Φ s) 2 := ⟨(h.sΦ.dx.cont s).measurable, (h.now s hs).m⟩
lemma bmx {s : ℝ} (hs : s ∈ Set.Icc s0 s1) : BM (Dx (Dx Φ) s) (2 / rr s) := ⟨(h.sΦ.dx.dx.cont s).measurable, fun x => by
  --> ⊢ |Dx (Dx Φ) s x| ≤ 2 / rr s
  rw [le_div_iff₀' (rr_pos s)]; /-> ⊢ rr s * |Dx (Dx Φ) s x| ≤ 2 -/ simpa [abs_of_pos (rr_pos s)] using (h.now s hs).mx x⟩
lemma bρ {s : ℝ} (hs : s ∈ Set.Icc s0 s1) : ∃ C, BM (ρ s) C :=
  (h.sρ.bound s0 s1).imp fun _ k => ⟨(h.sρ.cont s).measurable, k s hs h.pos⟩

theorem upper : InvU A e s1 (Φ s1) (ρ s1) (γ s1) (J s1) (N s1) → InvU A e s0 (Φ s0) (ρ s0) (γ s0) (J s0) (N s0) := by
  refine walk (Inv := fun s => InvU A e s (Φ s) (ρ s) (γ s) (J s) (N s)) h.pos h.le ?_
  --> ⊢ ∀ᶠ (p : Pt s0 s1) in small s0 s1, InvU A e (p.s + p.d) (Φ (p.s + p.d)) (ρ (p.s + p.d)) (γ (p.s + p.d)) (J (p.s + p.d)) (N (p.s + p.d)) → InvU A e p.s (Φ p.s) (ρ p.s) (γ p.s) (J p.s) (N p.s)
  have e0 := h.e0; have e1 := h.e1; have g0 := (h.now s0 ⟨le_rfl, h.le⟩).γ0
  --> e0 : 0 < e;  e1 : e ≤ 1 / 10;  g0 : 0 < γ s0
  filter_upwards [h.forw, h.times (τ := e ^ 2 / 10) (by positivity), h.tilt (exp 5120) (τ := γ s0 * e ^ 2 / 100) (by positivity),
    small_d one_pos] with p fw tm tl d1 I
  --> p : Pt s0 s1
  --> fw : ∀ (f : ℝ → ℝ) (B : ℝ), Cl A (p.s + p.d) B f → Cl A p.s ((1 + p.d / 4000) * B) (KK (TS Φ γ p) f) ∧ |(∫ (x : ℝ), ρ p.s x * KK (TS Φ γ p) f x) - ∫ (x : ℝ), ρ (p.s + p.d) x * f x| ≤ p.d * (e * κ) * B
  --> tm : |Γ (p.s + p.d) - Γ p.s + p.η ^ 2 * γ p.s| ≤ p.d * (e ^ 2 / 10) ∧ |(J (p.s + p.d) - J p.s + ∫ (x : ℝ), ρ p.s x * (p.d * Res Φ γ p.s x)) + p.η ^ 2 * γ p.s * rr p.s ^ 2 / 2| ≤ p.d * (e ^ 2 / 10 + e ^ 2)
  --> tl : ∀ (E : ℝ → ℝ), Lip (rexp 5120) E → (∀ (x : ℝ), |E x| ≤ 1) → ∀ (x : ℝ), ∃ a, HI G1 (fun g => rexp (γ p.s * (Φ (p.s + p.d) (x + p.η * g) - Φ p.s x)) * (1 + γ p.s * E (x + p.η * g))) a ∧ a ≤ (1 + γ p.s * (KK (TS Φ γ p) E x + p.d * Res Φ γ p.s x)) * (1 + γ p.s ^ 2 * p.η ^ 2 / 2) + γ p.s ^ 2 * p.d * (Res Φ γ p.s x * E x) + p.d * (γ s0 * e ^ 2 / 100)
  --> d1 : p.d ≤ 1
  --> I : InvU A e (p.s + p.d) (Φ (p.s + p.d)) (ρ (p.s + p.d)) (γ (p.s + p.d)) (J (p.s + p.d)) (N (p.s + p.d))
  have n := h.now _ p.mem; have d0 := p.hd; have r0 := rr_pos p.s; have γ0 := n.γ0; have s0' := p.pos
  --> n : Now A e κ Φ ρ γ Γ J' p.s;  d0 : 0 < p.d;  r0 : 0 < rr p.s;  γ0 : 0 < γ p.s;  s0' : 0 < p.s
  have top := p.hs'.trans h.top
  --> top : p.s + p.d ≤ 1024
  obtain ⟨E, c, h1, h2, h3, h4, h5⟩ := I.lower γ0 (h.mono p.mem p.mem' (by linarith)) (h.now _ p.mem').γ1 e1
  --> E : ℝ → ℝ;  c : ℝ;  h1 : Lip (rexp (5 * (1024 - (p.s + p.d)))) E
  --> h2 : Cl A (p.s + p.d) (2 * e * (1024 - (p.s + p.d))) E;  h3 : ∀ (x : ℝ), |E x| ≤ e * rr (p.s + p.d)
  --> h4 : Up (1 - rr (p.s + p.d) ^ 2) (γ p.s) fun x => Φ (p.s + p.d) x + c + log (1 + γ p.s * E x) / γ p.s
  --> h5 : c + ∫ (x : ℝ), ρ (p.s + p.d) x * E x ≤ J (p.s + p.d) + e ^ 2 * (2100 - 2 * (p.s + p.d) - 2048 * N (p.s + p.d))
  obtain ⟨c1, c2⟩ := fw _ _ h2
  --> c1 : Cl A p.s ((1 + p.d / 4000) * (2 * e * (1024 - (p.s + p.d)))) (KK (TS Φ γ p) E)
  --> c2 : |(∫ (x : ℝ), ρ p.s x * KK (TS Φ γ p) E x) - ∫ (x : ℝ), ρ (p.s + p.d) x * E x| ≤ p.d * (e * κ) * (2 * e * (1024 - (p.s + p.d)))
  have rs : rr (p.s + p.d) ≤ rr p.s * (1 - p.d / 2) := by
    have : rr p.s = rr (p.s + p.d) * exp p.d := by simp [rr, ← exp_add]
    rw [this, mul_assoc]; /-> ⊢ rr (p.s + p.d) ≤ rr (p.s + p.d) * (rexp p.d * (1 - p.d / 2)) -/ exact le_mul_of_one_le_right (rr_pos _).le (by nlinarith [add_one_le_exp p.d])
  have edr := mul_pos (mul_pos e0 d0) r0
  --> edr : 0 < e * p.d * rr p.s
  have rs := mul_le_mul_of_nonneg_left rs e0.le
  --> rs : e * rr (p.s + p.d) ≤ e * (rr p.s * (1 - p.d / 2))
  have b0 (x) : |E x| ≤ e * rr p.s := by linarith [h3 x]
  have b1 (x) : |KK (TS Φ γ p) E x + p.d * Res Φ γ p.s x| ≤ e * rr p.s := (abs_add_le _ _).trans (by
    --> x : ℝ  ⊢ |KK (TS Φ γ p) E x| + |p.d * Res Φ γ p.s x| ≤ e * rr p.s
    linarith [(BM.KK ⟨h2.m, h3⟩ (h.Tm p)).2 x, abs_mul_le' (abs_of_pos d0).le (n.res x)])
  refine ⟨fun x => KK (TS Φ γ p) E x + p.d * Res Φ γ p.s x, c + p.η ^ 2 * γ p.s * rr p.s ^ 2 / 2 + p.d * e ^ 2 / 10,
    fun x y => ?_, (c1.add (h.clRes p)).mono ?_, b1, ?_, ?_⟩
  --> x y : ℝ
  --> ⊢ |(fun x => KK (TS Φ γ p) E x + p.d * Res Φ γ p.s x) x - (fun x => KK (TS Φ γ p) E x + p.d * Res Φ γ p.s x) y| ≤ rexp (5 * (1024 - p.s)) * |x - y|
  · have L1 : 1 ≤ exp (5 * (1024 - (p.s + p.d))) := one_le_exp (by linarith)
    have k0 : |p.η ^ 2 * γ p.s| * (2 / rr p.s) ≤ 4 * p.d := by
      rw [abs_of_nonneg (by positivity), ← mul_div_assoc, div_le_iff₀ r0]
      --> ⊢ p.η ^ 2 * γ p.s * 2 ≤ 4 * p.d * rr p.s
      nlinarith [mul_le_mul_of_nonneg_right p.δ_le γ0.le, n.γ1, mul_pos d0 r0]
    have k (g) : |TS Φ γ p x g - TS Φ γ p y g| ≤ (1 + 4 * p.d) * |x - y| := by
      have := abs_mul_le' (le_refl |p.η ^ 2 * γ p.s|) (tay1 (a := y + p.η * g) (b := x + p.η * g) (h.sΦ.dx.hx p.s) fun x _ => (h.bmx p.mem).2 x)
      --> this : |p.η ^ 2 * γ p.s * (Dx Φ p.s (x + p.η * g) - Dx Φ p.s (y + p.η * g))| ≤ |p.η ^ 2 * γ p.s| * (2 / rr p.s * |x + p.η * g - (y + p.η * g)|)
      rw [add_sub_add_right_eq_sub] at this
      --> this : … ≤ |p.η ^ 2 * γ p.s| * (2 / rr p.s * |x - y|)
      rw [show TS Φ γ p x g - TS Φ γ p y g = x - y + p.η ^ 2 * γ p.s * (Dx Φ p.s (x + p.η * g) - Dx Φ p.s (y + p.η * g)) by
        simp only [TS, TT]; /-> ⊢ x + p.η * g + p.η ^ 2 * (γ p.s * Dx Φ p.s (x + p.η * g)) - (y + p.η * g + p.η ^ 2 * (γ p.s * Dx Φ p.s (y + p.η * g))) = … -/ ring]
      --> ⊢ |x - y + p.η ^ 2 * γ p.s * (Dx Φ p.s (x + p.η * g) - Dx Φ p.s (y + p.η * g))| ≤ (1 + 4 * p.d) * |x - y|
      exact (abs_add_le _ _).trans (by linarith [mul_le_mul_of_nonneg_right k0 (abs_nonneg (x - y))])
    have a := ((h2.bm.hi (h.Tm p) x).sub (h2.bm.hi (h.Tm p) y)).abs_le (.const _)
      fun g => (h1 _ _).trans (mul_le_mul_of_nonneg_left (k g) (exp_pos _).le)
    --> a : |KK (TS Φ γ p) E x - KK (TS Φ γ p) E y| ≤ rexp (5 * (1024 - (p.s + p.d))) * ((1 + 4 * p.d) * |x - y|)
    have b := abs_mul_le' (abs_of_pos d0).le (h.lipRes p.mem x y)
    --> b : |p.d * (Res Φ γ p.s x - Res Φ γ p.s y)| ≤ p.d * (e / 2600 * |x - y|)
    dsimp only; rw [add_sub_add_comm, ← mul_sub]
    --> ⊢ |KK (TS Φ γ p) E x - KK (TS Φ γ p) E y + p.d * (Res Φ γ p.s x - Res Φ γ p.s y)| ≤ rexp (5 * (1024 - p.s)) * |x - y|
    refine (abs_add_le _ _).trans ((add_le_add a b).trans ?_)
    --> ⊢ rexp (5 * (1024 - (p.s + p.d))) * ((1 + 4 * p.d) * |x - y|) + p.d * (e / 2600 * |x - y|) ≤ rexp (5 * (1024 - p.s)) * |x - y|
    rw [← mul_assoc, ← mul_assoc, ← add_mul, show 5 * (1024 - p.s) = 5 * (1024 - (p.s + p.d)) + 5 * p.d by ring, exp_add]
    --> ⊢ (rexp (5 * (1024 - (p.s + p.d))) * (1 + 4 * p.d) + p.d * (e / 2600)) * |x - y| ≤ rexp (5 * (1024 - (p.s + p.d))) * rexp (5 * p.d) * |x - y|
    refine mul_le_mul_of_nonneg_right ?_ (abs_nonneg _)
    --> ⊢ … + p.d * (e / 2600) ≤ …
    nlinarith [add_one_le_exp (5 * p.d)]
  --> ⊢ (1 + p.d / 4000) * (2 * e * (1024 - (p.s + p.d))) + p.d * e ≤ 2 * e * (1024 - p.s)
  · nlinarith [mul_pos e0 d0]
  --> ⊢ Up (1 - rr p.s ^ 2) (γ p.s) fun x => Φ p.s x + (c + p.η ^ 2 * γ p.s * rr p.s ^ 2 / 2 + p.d * e ^ 2 / 10) + log (1 + γ p.s * (fun x => KK (TS Φ γ p) E x + p.d * Res Φ γ p.s x) x) / γ p.s
  · rw [show 1 - rr (p.s + p.d) ^ 2 = 1 - rr p.s ^ 2 + p.η ^ 2 by linarith [p.hδ]] at h4
    --> h4 : Up (1 - rr p.s ^ 2 + p.η ^ 2) (γ p.s) fun x => Φ (p.s + p.d) x + c + log (1 + γ p.s * E x) / γ p.s
    choose a i le using tl E (fun x y => (h1 x y).trans (by gcongr; linarith)) fun x => by nlinarith [b0 x, rr_lt p.pos]
    --> a : ℝ → ℝ
    --> i : ∀ (x : ℝ), HI G1 (fun g => rexp (γ p.s * (Φ (p.s + p.d) (x + p.η * g) - Φ p.s x)) * (1 + γ p.s * E (x + p.η * g))) (a x)
    --> le : ∀ (x : ℝ), a x ≤ (1 + γ p.s * (KK (TS Φ γ p) E x + p.d * Res Φ γ p.s x)) * (1 + γ p.s ^ 2 * p.η ^ 2 / 2) + γ p.s ^ 2 * p.d * (Res Φ γ p.s x * E x) + p.d * (γ s0 * e ^ 2 / 100)
    have ex {u v : ℝ} (k : |v| ≤ e * rr p.s) : exp (γ p.s * (u + log (1 + γ p.s * v) / γ p.s)) = exp (γ p.s * u) * (1 + γ p.s * v) := by
      rw [mul_add (γ p.s), mul_div_cancel₀ _ γ0.ne', exp_add, exp_log (by linarith [half_le γ0 r0 n.γ1 e1 k])]
    have i' (x) : HI G1 (fun g => exp (γ p.s * (Φ (p.s + p.d) (x + p.η * g) + c + log (1 + γ p.s * E (x + p.η * g)) / γ p.s))) _ :=
      ((i x).mul (exp (γ p.s * (Φ p.s x + c)))).congr (fun g => by rw [ex (b0 _), ← mul_assoc, ← exp_add]; congr 2; ring) rfl
    --> i' : ∀ (x : ℝ), HI G1 (fun g => rexp (γ p.s * (Φ (p.s + p.d) (x + p.η * g) + c + log (1 + γ p.s * E (x + p.η * g)) / γ p.s))) (rexp (γ p.s * (Φ p.s x + c)) * a x)
    refine h4.step γ0 (by linarith [p.r2]) (fun x => (i' x).1) fun x => ?_
    --> x : ℝ
    --> ⊢ ∫ (g : ℝ), rexp (γ p.s * (Φ (p.s + p.d) (x + p.η * g) + c + log (1 + γ p.s * E (x + p.η * g)) / γ p.s)) ∂G1 ≤ rexp (γ p.s * (… + γ p.s * ((1 - rr p.s ^ 2) * p.η ^ 2 + p.η ^ 4 / 2) / 2))
    have hl := half_le γ0 r0 n.γ1 e1 (b1 x)
    --> hl : 1 / 2 < 1 + γ p.s * (KK (TS Φ γ p) E x + p.d * Res Φ γ p.s x)
    have : a x ≤ exp (γ p.s ^ 2 * p.η ^ 2 / 2 + γ p.s * p.d * e ^ 2 / 10) * (1 + γ p.s * (KK (TS Φ γ p) E x + p.d * Res Φ γ p.s x)) := by
      refine le_trans ?_ (mul_le_mul_of_nonneg_right (add_one_le_exp _) (by linarith))
      --> ⊢ a x ≤ (γ p.s ^ 2 * p.η ^ 2 / 2 + γ p.s * p.d * e ^ 2 / 10 + 1) * …
      have k1 := mul_le_mul_of_nonneg_left ((le_abs_self _).trans (abs_mul_le' (n.res x) (b0 x))) (show 0 ≤ γ p.s ^ 2 * p.d by positivity)
      --> k1 : γ p.s ^ 2 * p.d * (Res Φ γ p.s x * E x) ≤ γ p.s ^ 2 * p.d * (rr p.s * (e / 100) * (e * rr p.s))
      have k2 := mul_le_mul_of_nonneg_left (h.mono ⟨le_rfl, h.le⟩ p.mem p.hs) (show 0 ≤ p.d * e ^ 2 by positivity)
      --> k2 : p.d * e ^ 2 * γ s0 ≤ p.d * e ^ 2 * γ p.s
      have k0 : 0 ≤ γ p.s * p.d * e ^ 2 := by positivity
      linarith [le x, mul_le_mul_of_nonneg_left hl.le k0, mul_le_mul_of_nonneg_left (mul_le_one₀ n.γ1 r0.le (rr_lt p.pos).le) k0]
    rw [(i' x).2, add_right_comm _ (log _ / _), ex (b1 x)]
    --> ⊢ rexp (γ p.s * (Φ p.s x + c)) * a x ≤ rexp (γ p.s * (… + …)) * (1 + γ p.s * (KK (TS Φ γ p) E x + p.d * Res Φ γ p.s x))
    refine (mul_le_mul_of_nonneg_left this (exp_pos _).le).trans ?_
    --> ⊢ rexp (γ p.s * (Φ p.s x + c)) * (rexp (γ p.s ^ 2 * p.η ^ 2 / 2 + γ p.s * p.d * e ^ 2 / 10) * …) ≤ rexp (γ p.s * (Φ p.s x + (c + p.η ^ 2 * γ p.s * rr p.s ^ 2 / 2 + p.d * e ^ 2 / 10) + γ p.s * ((1 - rr p.s ^ 2) * p.η ^ 2 + p.η ^ 4 / 2) / 2)) * (1 + γ p.s * (KK (TS Φ γ p) E x + p.d * Res Φ γ p.s x))
    rw [← mul_assoc, ← exp_add]
    --> ⊢ rexp (γ p.s * (Φ p.s x + c) + …) * … ≤ …
    exact mul_le_mul_of_nonneg_right (exp_le_exp.2 (by linarith [sq_nonneg (γ p.s * p.η ^ 2)])) (by linarith)
  --> ⊢ c + p.η ^ 2 * γ p.s * rr p.s ^ 2 / 2 + p.d * e ^ 2 / 10 + ∫ (x : ℝ), ρ p.s x * (fun x => KK (TS Φ γ p) E x + p.d * Res Φ γ p.s x) x ≤ J p.s + e ^ 2 * (2100 - 2 * p.s - 2048 * N p.s)
  · obtain ⟨C, b⟩ := h.bρ p.mem
    --> C : ℝ;  b : BM (ρ p.s) C
    simp only [mul_add (ρ p.s _), ((b.pair c1.int).add (b.pair (h.clRes p).int)).2]
    --> ⊢ … + ((∫ (x : ℝ), ρ p.s x * KK (TS Φ γ p) E x) + ∫ (x : ℝ), ρ p.s x * (p.d * Res Φ γ p.s x)) ≤ …
    have k0 : 0 < p.d * e ^ 2 := by positivity
    rw [h.dN] at h5
    --> h5 : … ≤ J (p.s + p.d) + e ^ 2 * (2100 - 2 * (p.s + p.d) - 2048 * (N p.s + κ * p.d))
    linarith [(abs_le.1 c2).2, (abs_le.1 tm.2).2, mul_pos (mul_pos k0 (add_pos s0' d0)) h.κ0]

/-- The pointwise estimates for one step of the algorithm. -/
lemma point (τ0 : 0 < τ) : ∀ᶠ p in small s0 s1, ∀ M, BM M 1 → ∀ x,
    let K := KK (TS Φ γ p); let c := ∫ g, g * M (TS Φ γ p x g) ∂G1
    c ^ 2 ≤ K (fun y => M y ^ 2) x - K M x ^ 2 ∧
    (1 - p.d / 2500) * (K M x - Dx Φ p.s x) ^ 2 + 1 / 2 * (K (fun y => M y ^ 2) x - K M x ^ 2 -
      2 * p.η * (Dx (Dx Φ) p.s x * c) + p.η ^ 2 * Dx (Dx Φ) p.s x ^ 2) ≤
      K (fun y => (M y - Dx Φ (p.s + p.d) y) ^ 2) x + p.d * (e ^ 2 / 2500 + τ) ∧
    Φ p.s x - x * K M x + p.d * Res Φ γ p.s x + p.η ^ 2 * γ p.s / 2 * (1 - K M x ^ 2) ≤
      K (fun y => Φ (p.s + p.d) y - y * M y) x + p.η * c + 2 * p.d * τ := by
  have e0 := h.e0
  --> e0 : 0 < e
  have oθ : Od 2 fun (p : Pt s0 s1) x g => Dx Φ (p.s + p.d) (TS Φ γ p x g) - Dx Φ p.s x - p.η * Dx (Dx Φ) p.s x * g :=
    (((h.oF h.sΦ.dx).add (od_d.mul (Od.bdd _ fun p x _ => (h.now _ p.mem).resx x _ (h.dRes p.s x)))).add
      ((((od_η.pow 2).mul (h.sΦ.dx.dx.dx.od fun _ x _ => x)).mul (.const (1 / 2))).mul ((od_g.pow 2).sub (.const 1)))).congr
      fun _ _ _ => by ring
  have oT : Od 3 fun (p : Pt s0 s1) x g => |TS Φ γ p x g - (x + p.η * g + p.η ^ 2 * (γ p.s * Dx Φ p.s x))| :=
    (h.oT3 id).of_le (by simp)
  filter_upwards [h.back h.sΦ.down τ0, h.back h.sΦ.dx (τ := e / 100000) (by positivity), ((oθ.pow 2).to 3).ev τ0, oT.ev τ0]
    with p k1 k2 k3 k4 M hM x
  --> p : Pt s0 s1
  --> k1 : ∀ (x : ℝ), |KK (TS Φ γ p) (Φ (p.s + p.d)) x - (Φ p.s x + p.d * (Dt Φ p.s x + rr p.s ^ 2 * (Dx (Dx Φ) p.s x + 2 * γ p.s * Dx Φ p.s x * Dx Φ p.s x)))| ≤ p.d * τ
  --> k2 : ∀ (x : ℝ), |KK (TS Φ γ p) (Dx Φ (p.s + p.d)) x - (Dx Φ p.s x + p.d * (Dt (Dx Φ) p.s x + rr p.s ^ 2 * (Dx (Dx (Dx Φ)) p.s x + 2 * γ p.s * Dx Φ p.s x * Dx (Dx Φ) p.s x)))| ≤ p.d * (e / 100000)
  --> k3 : ∀ (x : ℝ), |∫ (g : ℝ), (Dx Φ (p.s + p.d) (TS Φ γ p x g) - Dx Φ p.s x - p.η * Dx (Dx Φ) p.s x * g) ^ 2 ∂G1| ≤ p.d * τ
  --> k4 : ∀ (x : ℝ), |∫ (g : ℝ), |TS Φ γ p x g - (x + p.η * g + p.η ^ 2 * (γ p.s * Dx Φ p.s x))| ∂G1| ≤ p.d * τ
  --> M : ℝ → ℝ;  hM : BM M 1;  x : ℝ
  intro K c
  --> K : (ℝ → ℝ) → ℝ → ℝ;  c : ℝ  ⊢ (long)
  have n := h.now _ p.mem; have d0 := p.hd; have Tm := h.Tm p; have γ0 := n.γ0
  --> n : Now A e κ Φ ρ γ Γ J' p.s;  d0 : 0 < p.d;  Tm : Measurable (Function.uncurry (TS Φ γ p))
  --> γ0 : 0 < γ p.s  ⊢ (long)
  have cm := h.sΦ.dx.cont
  --> cm : ∀ (s : ℝ), Continuous (Dx Φ s)  ⊢ (long)
  have cT : Continuous (TS Φ γ p x) := by unfold TS TT; fun_prop
  have iM := hM.hi Tm x
  --> iM : HI G1 (fun g => M (TS Φ γ p x g)) (KK (TS Φ γ p) M x)  ⊢ (long)
  have ic : HI G1 _ c := hi _ _ (mom_id.mul (hM.mom _ cT.measurable))
  --> ic : HI G1 (fun g => g * M (TS Φ γ p x g)) c  ⊢ (long)
  have iq (l : ℝ) : HI G1 (fun g => (M (TS Φ γ p x g) - K M x - l * g) ^ 2) (K (fun y => M y ^ 2) x - K M x ^ 2 - 2 * l * c + l ^ 2) :=
    ((((((hM.sq.hi Tm x).sub (iM.mul (2 * K M x))).sub (ic.mul (2 * l))).add (hi_sq.mul (l ^ 2))).add
      (hi_id.mul (2 * l * K M x))).addc (K M x ^ 2)).congr (fun _ => by ring) (by simp only [K]; /-> l : ℝ  ⊢ KK (TS Φ γ p) (fun y => M y ^ 2) x - KK (TS Φ γ p) M x ^ 2 - 2 * l * c + l ^ 2 = KK (TS Φ γ p) (fun y => M y ^ 2) x - 2 * KK (TS Φ γ p) M x * KK (TS Φ γ p) M x - 2 * l * c + l ^ 2 * 1 + 2 * l * KK (TS Φ γ p) M x * 0 + KK (TS Φ γ p) M x ^ 2 -/ ring)
  refine ⟨by linarith [(HI.const 0).le (iq c) fun _ => sq_nonneg _], ?_, ?_⟩
  --> ⊢ (1 - p.d / 2500) * (K M x - Dx Φ p.s x) ^ 2 + 1 / 2 * (K (fun y => M y ^ 2) x - K M x ^ 2 - 2 * p.η * (Dx (Dx Φ) p.s x * c) + p.η ^ 2 * Dx (Dx Φ) p.s x ^ 2) ≤ K (fun y => (M y - Dx Φ (p.s + p.d) y) ^ 2) x + p.d * (e ^ 2 / 2500 + τ)
  · have a := ((((iM.sub ((h.bm p.mem').hi Tm x)).mul (2 * (K M x - Dx Φ p.s x))).add ((iq (p.η * Dx (Dx Φ) p.s x)).mul (1 / 2)))).le
      ((((hM.sub (h.bm p.mem')).sq.hi Tm x).add ((oθ.pow 2).hi p x (by fun_prop))).addc ((K M x - Dx Φ p.s x) ^ 2)) fun g => by
        --> g : ℝ
        --> ⊢ 2 * (K M x - Dx Φ p.s x) * (M (TS Φ γ p x g) - Dx Φ (p.s + p.d) (TS Φ γ p x g)) + 1 / 2 * (M (TS Φ γ p x g) - K M x - p.η * Dx (Dx Φ) p.s x * g) ^ 2 ≤ (M (TS Φ γ p x g) - Dx Φ (p.s + p.d) (TS Φ γ p x g)) ^ 2 + (Dx Φ (p.s + p.d) (TS Φ γ p x g) - Dx Φ p.s x - p.η * Dx (Dx Φ) p.s x * g) ^ 2 + (K M x - Dx Φ p.s x) ^ 2
        linarith [sq_nonneg (M (TS Φ γ p x g) - K M x + p.η * Dx (Dx Φ) p.s x * g - 2 * (Dx Φ (p.s + p.d) (TS Φ γ p x g) - Dx Φ p.s x))]
    --> a : 2 * (K M x - Dx Φ p.s x) * (KK (TS Φ γ p) M x - KK (TS Φ γ p) (Dx Φ (p.s + p.d)) x) + 1 / 2 * (K (fun y => M y ^ 2) x - K M x ^ 2 - 2 * (p.η * Dx (Dx Φ) p.s x) * c + (p.η * Dx (Dx Φ) p.s x) ^ 2) ≤ KK (TS Φ γ p) (fun x => (M x - Dx Φ (p.s + p.d) x) ^ 2) x + ∫ (g : ℝ), (Dx Φ (p.s + p.d) (TS Φ γ p x g) - Dx Φ p.s x - p.η * Dx (Dx Φ) p.s x * g) ^ 2 ∂G1 + (K M x - Dx Φ p.s x) ^ 2
    have b : |K (Dx Φ (p.s + p.d)) x - Dx Φ p.s x| ≤ p.d * e / 2500 := by
      have a := abs_le.1 (abs_mul_le' (abs_of_pos d0).le (n.resx x _ (h.dRes p.s x))); have b := abs_le.1 (k2 x)
      --> a : -(p.d * (e / 2600)) ≤ p.d * (Dt (Dx Φ) p.s x + rr p.s ^ 2 * (Dx (Dx (Dx Φ)) p.s x + 2 * γ p.s * Dx Φ p.s x * Dx (Dx Φ) p.s x)) ∧ p.d * (Dt (Dx Φ) p.s x + rr p.s ^ 2 * (Dx (Dx (Dx Φ)) p.s x + 2 * γ p.s * Dx Φ p.s x * Dx (Dx Φ) p.s x)) ≤ p.d * (e / 2600)
      --> b : -(p.d * (e / 100000)) ≤ KK (TS Φ γ p) (Dx Φ (p.s + p.d)) x - (Dx Φ p.s x + p.d * (Dt (Dx Φ) p.s x + rr p.s ^ 2 * (Dx (Dx (Dx Φ)) p.s x + 2 * γ p.s * Dx Φ p.s x * Dx (Dx Φ) p.s x))) ∧ KK (TS Φ γ p) (Dx Φ (p.s + p.d)) x - (Dx Φ p.s x + p.d * (Dt (Dx Φ) p.s x + rr p.s ^ 2 * (Dx (Dx (Dx Φ)) p.s x + 2 * γ p.s * Dx Φ p.s x * Dx (Dx Φ) p.s x))) ≤ p.d * (e / 100000)
      rw [abs_le]; /-> ⊢ -(p.d * e / 2500) ≤ K (Dx Φ (p.s + p.d)) x - Dx Φ p.s x ∧ K (Dx Φ (p.s + p.d)) x - Dx Φ p.s x ≤ p.d * e / 2500 -/ constructor <;> simp only [K] <;> linarith [a.1, a.2, b.1, b.2]
    have b := (le_abs_self _).trans (abs_mul_le' (le_refl |K M x - Dx Φ p.s x|) b)
    --> b : (K M x - Dx Φ p.s x) * (K (Dx Φ (p.s + p.d)) x - Dx Φ p.s x) ≤ |K M x - Dx Φ p.s x| * (p.d * e / 2500)
    have := mul_nonneg d0.le (sq_nonneg (|K M x - Dx Φ p.s x| - e))
    --> this : 0 ≤ p.d * (|K M x - Dx Φ p.s x| - e) ^ 2
    rw [sub_sq, sq_abs] at this
    --> this : 0 ≤ p.d * ((K M x - Dx Φ p.s x) ^ 2 - 2 * |K M x - Dx Φ p.s x| * e + e ^ 2)
    simp only [K] at a b this ⊢; linarith [(abs_le.1 (k3 x)).2]
  --> ⊢ Φ p.s x - x * K M x + p.d * Res Φ γ p.s x + p.η ^ 2 * γ p.s / 2 * (1 - K M x ^ 2) ≤ K (fun y => Φ (p.s + p.d) y - y * M y) x + p.η * c + 2 * p.d * τ
  · have mT : Mom G1 (TS Φ γ p x) := Mom.add (by fun_prop) ((Mom.const _).mul ((Mom.const _).mul ((h.bm p.mem).mom _ (by fun_prop))))
    have mΦ := (h.lipΦ p.mem').mom mT
    --> mΦ : Mom G1 fun x_1 => Φ (p.s + p.d) (TS Φ γ p x x_1)
    have a := ((hi _ _ mΦ).sub (iM.mul (x + p.η ^ 2 * (γ p.s * Dx Φ p.s x)))).le
      (((hi _ _ (mΦ.sub (mT.mul (hM.mom _ mT.1)))).add (ic.mul p.η)).add (oT.hi p x (by fun_prop))) fun g => by
        --> g : ℝ
        --> ⊢ Φ (p.s + p.d) (TS Φ γ p x g) - (x + p.η ^ 2 * (γ p.s * Dx Φ p.s x)) * M (TS Φ γ p x g) ≤ Φ (p.s + p.d) (TS Φ γ p x g) - TS Φ γ p x g * M (TS Φ γ p x g) + p.η * (g * M (TS Φ γ p x g)) + |TS Φ γ p x g - (x + p.η * g + p.η ^ 2 * (γ p.s * Dx Φ p.s x))|
        linarith [(le_abs_self _).trans (abs_mul_le' (le_refl |TS Φ γ p x g - (x + p.η * g + p.η ^ 2 * (γ p.s * Dx Φ p.s x))|) (hM.2 (TS Φ γ p x g)))]
    --> a : ∫ (x_1 : ℝ), Φ (p.s + p.d) (TS Φ γ p x x_1) ∂G1 - (x + p.η ^ 2 * (γ p.s * Dx Φ p.s x)) * KK (TS Φ γ p) M x ≤ ∫ (x_1 : ℝ), Φ (p.s + p.d) (TS Φ γ p x x_1) - TS Φ γ p x x_1 * M (TS Φ γ p x x_1) ∂G1 + p.η * c + ∫ (g : ℝ), |TS Φ γ p x g - (x + p.η * g + p.η ^ 2 * (γ p.s * Dx Φ p.s x))| ∂G1
    have b := (abs_le.1 (k1 x)).1
    --> b : -(p.d * τ) ≤ KK (TS Φ γ p) (Φ (p.s + p.d)) x - (Φ p.s x + p.d * (Dt Φ p.s x + rr p.s ^ 2 * (Dx (Dx Φ) p.s x + 2 * γ p.s * Dx Φ p.s x * Dx Φ p.s x)))
    have c : 0 ≤ p.η ^ 2 * γ p.s * (K M x - Dx Φ p.s x) ^ 2 := by positivity
    --> ⊢ … ≤ … + p.η * c✝ + 2 * p.d * τ
    simp only [K, KK, Res] at a b c ⊢
    --> a : … - … * ∫ (g : ℝ), M (TS Φ γ p x g) ∂G1 ≤ …
    --> b : -(p.d * τ) ≤ ∫ (g : ℝ), Φ (p.s + p.d) (TS Φ γ p x g) ∂G1 - …
    --> c : 0 ≤ p.η ^ 2 * γ p.s * (∫ (g : ℝ), M (TS Φ γ p x g) ∂G1 - Dx Φ p.s x) ^ 2
    --> ⊢ Φ p.s x - x * ∫ (g : ℝ), M (TS Φ γ p x g) ∂G1 + p.d * (Dt Φ p.s x + rr p.s ^ 2 * (Dx (Dx Φ) p.s x + γ p.s * (Dx Φ p.s x ^ 2 - 1))) + p.η ^ 2 * γ p.s / 2 * (1 - (∫ (g : ℝ), M (TS Φ γ p x g) ∂G1) ^ 2) ≤ ∫ (g : ℝ), Φ (p.s + p.d) (TS Φ γ p x g) - TS Φ γ p x g * M (TS Φ γ p x g) ∂G1 + p.η * c✝ + 2 * p.d * τ
    linarith [(abs_le.1 (k4 x)).2, mul_le_mul_of_nonneg_left p.δ_le (show 0 ≤ γ p.s * (1 + Dx Φ p.s x ^ 2) by positivity)]

theorem lower : InvL A e s1 (Φ s1) (Dx Φ s1) (ρ s1) (Γ s1) (J s1) (N s1) → InvL A e s0 (Φ s0) (Dx Φ s0) (ρ s0) (Γ s0) (J s0) (N s0) := by
  refine walk (Inv := fun s => InvL A e s (Φ s) (Dx Φ s) (ρ s) (Γ s) (J s) (N s)) h.pos h.le ?_
  --> ⊢ ∀ᶠ (p : Pt s0 s1) in small s0 s1, InvL A e (p.s + p.d) (Φ (p.s + p.d)) (Dx Φ (p.s + p.d)) (ρ (p.s + p.d)) (Γ (p.s + p.d)) (J (p.s + p.d)) (N (p.s + p.d)) → InvL A e p.s (Φ p.s) (Dx Φ p.s) (ρ p.s) (Γ p.s) (J p.s) (N p.s)
  have e0 := h.e0; have e1 := h.e1
  --> e0 : 0 < e;  e1 : e ≤ 1 / 10
  have τ0 : 0 < e ^ 2 / 40000 := by positivity
  filter_upwards [h.forw, h.times τ0, h.point τ0, small_d τ0] with p fw tm pt d1 I ν _ mν nν
  --> p : Pt s0 s1
  --> fw : ∀ (f : ℝ → ℝ) (B : ℝ), Cl A (p.s + p.d) B f → Cl A p.s ((1 + p.d / 4000) * B) (KK (TS Φ γ p) f) ∧ |(∫ (x : ℝ), ρ p.s x * KK (TS Φ γ p) f x) - ∫ (x : ℝ), ρ (p.s + p.d) x * f x| ≤ p.d * (e * κ) * B
  --> tm : |Γ (p.s + p.d) - Γ p.s + p.η ^ 2 * γ p.s| ≤ p.d * (e ^ 2 / 40000) ∧ |(J (p.s + p.d) - J p.s + ∫ (x : ℝ), ρ p.s x * (p.d * Res Φ γ p.s x)) + p.η ^ 2 * γ p.s * rr p.s ^ 2 / 2| ≤ p.d * (e ^ 2 / 40000 + e ^ 2)
  --> d1 : p.d ≤ e ^ 2 / 40000
  --> I : InvL A e (p.s + p.d) (Φ (p.s + p.d)) (Dx Φ (p.s + p.d)) (ρ (p.s + p.d)) (Γ (p.s + p.d)) (J (p.s + p.d)) (N (p.s + p.d))
  --> ν : Measure ℝ;  a✝ : IsProbabilityMeasure ν;  mν : Mom ν fun x => x
  --> nν : Near A e p.s (N p.s) (ρ p.s) ν
  --> ⊢ ∃ M Q, BM M 1 ∧ 0 ≤ Q ∧ ∫ (x : ℝ), (M x - Dx Φ p.s x) ^ 2 ∂ν + Q / 2 ≤ e ^ 2 * (1200 - p.s) / 1200 ∧ Low ν M (∫ (x : ℝ), M x ^ 2 ∂ν - 9 * e ^ 2) (∫ (x : ℝ), Φ p.s x - x * M x ∂ν + J p.s + Γ p.s * (1 - rr p.s ^ 2 - ∫ (x : ℝ), M x ^ 2 ∂ν) / 2 - 4 * Q - 10 * e ^ 2 * (1030 - p.s))
  have n := h.now _ p.mem; have d0 := p.hd; have r0 := rr_pos p.s; have γ0 := n.γ0; have s0' := p.pos
  --> n : Now A e κ Φ ρ γ Γ J' p.s;  d0 : 0 < p.d;  r0 : 0 < rr p.s;  γ0 : 0 < γ p.s;  s0' : 0 < p.s
  have top := p.mem.2.trans h.top; have Tm := h.Tm p; have r1 := rr_lt p.pos
  --> top : p.s ≤ 1024;  Tm : Measurable (Function.uncurry (TS Φ γ p));  r1 : rr p.s < 1
  have de : 0 < p.d * e ^ 2 := by positivity
  have e2 : e ^ 2 ≤ e / 10 := by nlinarith only [e0, e1]
  have de' : p.d * e ^ 2 ≤ p.d := by nlinarith only [e2, e1, d0]
  have pr := nxt_prob Tm ν
  --> pr : IsProbabilityMeasure (nxt (TS Φ γ p) ν)
  obtain ⟨M, Q, hM, Q0, hD, hL⟩ := I (nxt (TS Φ γ p) ν) pr (by
    --> ⊢ Mom (nxt (TS Φ γ p) ν) fun x => x
    have : Mom (ν.prod G1) (TS Φ γ p).uncurry := ((mν.comp measurePreserving_fst).add ((Mom.const _).mul (mom_id.comp measurePreserving_snd))).add
      ((Mom.const _).mul ((Mom.const _).mul ((h.bm p.mem).mom _ (by fun_prop))))
    exact ⟨measurable_id, fun n => (integrable_map_measure (by fun_prop) Tm.aemeasurable).2 (this.2 n)⟩) (fun f B hf => by
    --> f : ℝ → ℝ;  B : ℝ;  hf : Cl A (p.s + p.d) B f
    --> ⊢ |∫ (x : ℝ), f x ∂nxt (TS Φ γ p) ν - ∫ (x : ℝ), ρ (p.s + p.d) x * f x| ≤ e * B * ((1 + (p.s + p.d)) / 4000000 + N (p.s + p.d))
    obtain ⟨a, b⟩ := fw f B hf
    --> a : Cl A p.s ((1 + p.d / 4000) * B) (KK (TS Φ γ p) f)
    --> b : |(∫ (x : ℝ), ρ p.s x * KK (TS Φ γ p) f x) - ∫ (x : ℝ), ρ (p.s + p.d) x * f x| ≤ p.d * (e * κ) * B
    rw [← (hf.bm.nxt Tm ν).2]
    --> ⊢ |∫ (x : ℝ), KK (TS Φ γ p) f x ∂ν - ∫ (x : ℝ), ρ (p.s + p.d) x * f x| ≤ …
    refine (abs_sub_le _ _ _).trans ((add_le_add (nν _ _ a) b).trans ?_)
    --> ⊢ e * ((1 + p.d / 4000) * B) * ((1 + p.s) / 4000000 + N p.s) + p.d * (e * κ) * B ≤ …
    have k := mul_nonneg (mul_pos e0 d0).le hf.nonneg
    --> k : 0 ≤ e * p.d * B
    rw [h.dN]; /-> ⊢ … ≤ e * B * ((1 + (p.s + p.d)) / 4000000 + (N p.s + κ * p.d)) -/ linarith only [k, mul_le_mul_of_nonneg_left top k, mul_le_mul_of_nonneg_left (h.bN _ p.mem).2 k])
  --> M : ℝ → ℝ;  Q : ℝ;  hM : BM M 1;  Q0 : 0 ≤ Q
  --> hD : ∫ (x : ℝ), (M x - Dx Φ (p.s + p.d) x) ^ 2 ∂nxt (TS Φ γ p) ν + Q / 2 ≤ e ^ 2 * (1200 - (p.s + p.d)) / 1200
  --> hL : Low (nxt (TS Φ γ p) ν) M (∫ (x : ℝ), M x ^ 2 ∂nxt (TS Φ γ p) ν - 9 * e ^ 2) (∫ (x : ℝ), Φ (p.s + p.d) x - x * M x ∂nxt (TS Φ γ p) ν + J (p.s + p.d) + Γ (p.s + p.d) * (1 - rr (p.s + p.d) ^ 2 - ∫ (x : ℝ), M x ^ 2 ∂nxt (TS Φ γ p) ν) / 2 - 4 * Q - 10 * e ^ 2 * (1030 - (p.s + p.d)))
  have pt := pt M hM; dsimp only at pt
  have bM := hM.KK Tm; have bc := hM.gain Tm; have bx := h.bmx p.mem
  --> bM : BM (KK (TS Φ γ p) M) 1;  bc : BM (fun x => ∫ (g : ℝ), g * M (TS Φ γ p x g) ∂G1) 1
  --> bx : BM (Dx (Dx Φ) p.s) (2 / rr p.s)
  have i {f B} (k : BM f B) := hi _ _ (k.mom' ν)
  --> i : ∀ {f : ℝ → ℝ} {B : ℝ}, BM f B → HI ν f (∫ (x : ℝ), f x ∂ν)
  have iv := (hM.sq.nxt Tm ν).sub (i bM.sq)
  --> iv : HI ν (fun x => KK (TS Φ γ p) (fun x => M x ^ 2) x - KK (TS Φ γ p) M x ^ 2) (∫ (x : ℝ), M x ^ 2 ∂nxt (TS Φ γ p) ν - ∫ (x : ℝ), KK (TS Φ γ p) M x ^ 2 ∂ν)
  have iQ := (iv.sub ((i (bx.mul bc)).mul (2 * p.η))).add ((i bx.sq).mul (p.η ^ 2))
  --> iQ : HI ν (fun x => KK (TS Φ γ p) (fun x => M x ^ 2) x - KK (TS Φ γ p) M x ^ 2 - 2 * p.η * (Dx (Dx Φ) p.s x * ∫ (g : ℝ), g * M (TS Φ γ p x g) ∂G1) + p.η ^ 2 * Dx (Dx Φ) p.s x ^ 2) (∫ (x : ℝ), M x ^ 2 ∂nxt (TS Φ γ p) ν - ∫ (x : ℝ), KK (TS Φ γ p) M x ^ 2 ∂ν - 2 * p.η * ∫ (x : ℝ), Dx (Dx Φ) p.s x * ∫ (g : ℝ), g * M (TS Φ γ p x g) ∂G1 ∂ν + p.η ^ 2 * ∫ (x : ℝ), Dx (Dx Φ) p.s x ^ 2 ∂ν)
  have k0 := (i bc.sq).le iv fun x => (pt x).1
  --> k0 : ∫ (x : ℝ), (∫ (g : ℝ), g * M (TS Φ γ p x g) ∂G1) ^ 2 ∂ν ≤ ∫ (x : ℝ), M x ^ 2 ∂nxt (TS Φ γ p) ν - ∫ (x : ℝ), KK (TS Φ γ p) M x ^ 2 ∂ν
  have k1 := (((i (bM.sub (h.bm p.mem)).sq).mul _).add (iQ.mul _)).le (((hM.sub (h.bm p.mem')).sq.nxt Tm ν).addc _) fun x => (pt x).2.1
  --> k1 : (1 - p.d / 2500) * ∫ (x : ℝ), (KK (TS Φ γ p) M x - Dx Φ p.s x) ^ 2 ∂ν + 1 / 2 * (∫ (x : ℝ), M x ^ 2 ∂nxt (TS Φ γ p) ν - ∫ (x : ℝ), KK (TS Φ γ p) M x ^ 2 ∂ν - 2 * p.η * ∫ (x : ℝ), Dx (Dx Φ) p.s x * ∫ (g : ℝ), g * M (TS Φ γ p x g) ∂G1 ∂ν + p.η ^ 2 * ∫ (x : ℝ), Dx (Dx Φ) p.s x ^ 2 ∂ν) ≤ ∫ (x : ℝ), (M x - Dx Φ (p.s + p.d) x) ^ 2 ∂nxt (TS Φ γ p) ν + p.d * (e ^ 2 / 2500 + e ^ 2 / 40000)
  have mν' : Mom (nxt (TS Φ γ p) ν) fun x => x := by
    have : Mom (ν.prod G1) (TS Φ γ p).uncurry := ((mν.comp measurePreserving_fst).add ((Mom.const _).mul (mom_id.comp measurePreserving_snd))).add
      ((Mom.const _).mul ((Mom.const _).mul ((h.bm p.mem).mom _ (by fun_prop))))
    exact ⟨measurable_id, fun n => (integrable_map_measure (by fun_prop) Tm.aemeasurable).2 (this.2 n)⟩
  have k2 := (((hi _ _ (((h.lipΦ p.mem).mom mν).sub (mν.mul (bM.mom' ν)))).add (i (h.clRes p).bm)).add (((HI.const 1).sub (i bM.sq)).mul _)).le
    (((hi_nxt Tm ν (((h.lipΦ p.mem').mom mν').sub (mν'.mul (hM.mom' _))).int).add ((i bc).mul _)).addc _) fun x => (pt x).2.2
  --> k2 : ∫ (x : ℝ), Φ p.s x - x * KK (TS Φ γ p) M x ∂ν + ∫ (x : ℝ), p.d * Res Φ γ p.s x ∂ν + p.η ^ 2 * γ p.s / 2 * (1 - ∫ (x : ℝ), KK (TS Φ γ p) M x ^ 2 ∂ν) ≤ ∫ (x : ℝ), Φ (p.s + p.d) x - x * M x ∂nxt (TS Φ γ p) ν + p.η * ∫ (x : ℝ), ∫ (g : ℝ), g * M (TS Φ γ p x g) ∂G1 ∂ν + 2 * p.d * (e ^ 2 / 40000)
  have k3 := (sq_int_le ((bc.sub ((BM.const p.η).mul bx)).mom' ν)).trans ((i (bc.sub ((BM.const p.η).mul bx)).sq).le iQ fun x => by linarith only [(pt x).1])
  --> k3 : (∫ (x : ℝ), ∫ (g : ℝ), g * M (TS Φ γ p x g) ∂G1 - p.η * Dx (Dx Φ) p.s x ∂ν) ^ 2 ≤ ∫ (x : ℝ), M x ^ 2 ∂nxt (TS Φ γ p) ν - ∫ (x : ℝ), KK (TS Φ γ p) M x ^ 2 ∂ν - 2 * p.η * ∫ (x : ℝ), Dx (Dx Φ) p.s x * ∫ (g : ℝ), g * M (TS Φ γ p x g) ∂G1 ∂ν + p.η ^ 2 * ∫ (x : ℝ), Dx (Dx Φ) p.s x ^ 2 ∂ν
  rw [((i bc).sub ((i bx).mul p.η)).2] at k3
  --> k3 : (∫ (x : ℝ), ∫ (g : ℝ), g * M (TS Φ γ p x g) ∂G1 ∂ν - p.η * ∫ (x : ℝ), Dx (Dx Φ) p.s x ∂ν) ^ 2 ≤ …
  have X0 : 0 ≤ ∫ x, Dx (Dx Φ) p.s x ^ 2 ∂ν := by positivity
  have k4 := (cauchy (bx.mom' ν) (bc.mom' ν)).trans (mul_le_mul_of_nonneg_left k0 X0)
  --> k4 : (∫ (x : ℝ), Dx (Dx Φ) p.s x * ∫ (g : ℝ), g * M (TS Φ γ p x g) ∂G1 ∂ν) ^ 2 ≤ (∫ (x : ℝ), Dx (Dx Φ) p.s x ^ 2 ∂ν) * (∫ (x : ℝ), M x ^ 2 ∂nxt (TS Φ γ p) ν - ∫ (x : ℝ), KK (TS Φ γ p) M x ^ 2 ∂ν)
  obtain ⟨b, b0, hb⟩ : ∃ b : ℝ, 0 ≤ b ∧ b ^ 2 = _ := ⟨_, sqrt_nonneg _, sq_sqrt (le_trans (by positivity) k0)⟩
  --> b : ℝ;  b0 : 0 ≤ b
  --> hb : b ^ 2 = ∫ (x : ℝ), M x ^ 2 ∂nxt (TS Φ γ p) ν - ∫ (x : ℝ), KK (TS Φ γ p) M x ^ 2 ∂ν
  rw [← hb] at k1 k3 k4
  --> k4 : … ≤ (∫ (x : ℝ), Dx (Dx Φ) p.s x ^ 2 ∂ν) * b ^ 2;  k3 : … ≤ b ^ 2 - … + …
  --> k1 : … + 1 / 2 * (b ^ 2 - … + …) ≤ …
  have w {y : ℝ} (k : rr p.s * |y| ≤ e) : p.η ^ 2 * y ^ 2 ≤ 2 * p.d * e ^ 2 := by
    have := pow_le_pow_left₀ (by positivity) k 2
    --> this : (rr p.s * |y|) ^ 2 ≤ e ^ 2
    rw [mul_pow, sq_abs] at this
    --> this : rr p.s ^ 2 * y ^ 2 ≤ e ^ 2
    linarith only [mul_le_mul_of_nonneg_left this d0.le, mul_le_mul_of_nonneg_left p.δ_le (sq_nonneg y)]
  have tri (a b c : ℝ) : rr p.s * |a - c| ≤ rr p.s * |a - b| + rr p.s * |b - c| := by
    rw [← mul_add]; gcongr; /-> ⊢ |a - c| ≤ |a - b| + |b - c| -/ exact abs_sub_le _ _ _
  have n2 := mul_le_mul_of_nonneg_left (nν.le (h.bN _ p.mem).2 e0 top (Cl.inner h.hA bx.sq (by simp [n.ev2]) fun x hx => by simp [(n.out x hx).2.2.1])) r0.le
  --> n2 : rr p.s * |∫ (x : ℝ), Dx (Dx Φ) p.s x ^ 2 ∂ν - ∫ (x : ℝ), ρ p.s x * Dx (Dx Φ) p.s x ^ 2| ≤ rr p.s * (e * (100 * rr p.s * (2 / rr p.s) ^ 2) / 1000)
  have n1 := mul_le_mul_of_nonneg_left (nν.le (h.bN _ p.mem).2 e0 top (Cl.inner h.hA bx n.ev2 fun x hx => (n.out x hx).2.2.1)) r0.le
  --> n1 : rr p.s * |∫ (x : ℝ), Dx (Dx Φ) p.s x ∂ν - ∫ (x : ℝ), ρ p.s x * Dx (Dx Φ) p.s x| ≤ rr p.s * (e * (100 * rr p.s * (2 / rr p.s)) / 1000)
  have n0 := (abs_le.1 (nν.le (h.bN _ p.mem).2 e0 top (h.clRes p))).1
  --> n0 : -(e * (p.d * e) / 1000) ≤ ∫ (x : ℝ), p.d * Res Φ γ p.s x ∂ν - ∫ (x : ℝ), ρ p.s x * (p.d * Res Φ γ p.s x)
  have hΓ : rr p.s * |Γ p.s - Γ (p.s + p.d)| ≤ e / 4 := by
    have a := abs_le.1 tm.1
    --> a : -(p.d * (e ^ 2 / 40000)) ≤ Γ (p.s + p.d) - Γ p.s + p.η ^ 2 * γ p.s ∧ Γ (p.s + p.d) - Γ p.s + p.η ^ 2 * γ p.s ≤ p.d * (e ^ 2 / 40000)
    have : |Γ p.s - Γ (p.s + p.d)| ≤ p.η ^ 2 * γ p.s + p.d := by
      rw [abs_le]; /-> ⊢ -(p.η ^ 2 * γ p.s + p.d) ≤ Γ p.s - Γ (p.s + p.d) ∧ Γ p.s - Γ (p.s + p.d) ≤ p.η ^ 2 * γ p.s + p.d -/ constructor <;> linarith only [a.1, a.2, de', d0, show 0 ≤ p.η ^ 2 * γ p.s by positivity]
    linarith only [mul_le_mul_of_nonneg_left this r0.le, mul_le_mul_of_nonneg_left n.γ1 (sq_nonneg p.η), p.δ_le',
      mul_le_mul_of_nonneg_left r1.le d0.le, d1, e2, e0]
  obtain ⟨g1, g2⟩ := gain_alg b0 p.hη X0 rfl k4 k3 (h.now _ p.mem').Γ0 (h.now _ p.mem').Γ2
    (w ((tri _ _ _).trans ((add_le_add n2 n.q2).trans (by field_simp; /-> ⊢ 100 * 2 ^ 3 + 1000 ≤ 2 * 1000 -/ norm_num))))
    (w ((tri _ _ _).trans ((add_le_add ((tri _ _ _).trans (add_le_add n1 n.q1)) hΓ).trans (by field_simp; /-> ⊢ (rr p.s * 100 * 2 ^ 2 + 1000) * 4 + 2 * 1000 ≤ 2 * 1000 * 4 -/ linarith only [r1]))))
  --> g1 : p.η * ∫ (x : ℝ), ∫ (g : ℝ), g * M (TS Φ γ p x g) ∂G1 ∂ν + Γ (p.s + p.d) * (b ^ 2 - p.η ^ 2) / 2 - 4 * (b ^ 2 - 2 * p.η * ∫ (x : ℝ), Dx (Dx Φ) p.s x * ∫ (g : ℝ), g * M (TS Φ γ p x g) ∂G1 ∂ν + p.η ^ 2 * ∫ (x : ℝ), Dx (Dx Φ) p.s x ^ 2 ∂ν) - 4 * (2 * p.d * e ^ 2) ≤ b * ∫ (x : ℝ), ∫ (g : ℝ), g * M (TS Φ γ p x g) ∂G1 ∂ν
  --> g2 : b ^ 2 ≤ 2 * p.η ^ 2 + 4 * (b ^ 2 - 2 * p.η * ∫ (x : ℝ), Dx (Dx Φ) p.s x * ∫ (g : ℝ), g * M (TS Φ γ p x g) ∂G1 ∂ν + p.η ^ 2 * ∫ (x : ℝ), Dx (Dx Φ) p.s x ^ 2 ∂ν) + 4 * (2 * p.d * e ^ 2)
  have q0 := (sq_nonneg _).trans k3
  --> q0 : 0 ≤ b ^ 2 - 2 * p.η * ∫ (x : ℝ), Dx (Dx Φ) p.s x * ∫ (g : ℝ), g * M (TS Φ γ p x g) ∂G1 ∂ν + p.η ^ 2 * ∫ (x : ℝ), Dx (Dx Φ) p.s x ^ 2 ∂ν
  generalize b ^ 2 - 2 * p.η * _ + p.η ^ 2 * ∫ x, Dx (Dx Φ) p.s x ^ 2 ∂ν = q at q0 g1 g2 k1
  --> q : ℝ;  q0 : 0 ≤ q;  g1 : … - 4 * q - 4 * (2 * p.d * e ^ 2) ≤ …
  --> g2 : b ^ 2 ≤ 2 * p.η ^ 2 + 4 * q + 4 * (2 * p.d * e ^ 2);  k1 : … + 1 / 2 * q ≤ …
  have D0 : 0 ≤ ∫ x, (KK (TS Φ γ p) M x - Dx Φ p.s x) ^ 2 ∂ν := by positivity
  have es : 0 < e ^ 2 * p.s := by positivity
  have D2 : ∫ x, (KK (TS Φ γ p) M x - Dx Φ p.s x) ^ 2 ∂ν ≤ 1001 / 1000 * e ^ 2 := by
    linarith only [k1, hD, q0, Q0, es, de, D0, mul_le_mul_of_nonneg_left (show p.d ≤ 1 by linarith only [d1, e1, e2]) D0]
  have hD' : ∫ x, (KK (TS Φ γ p) M x - Dx Φ p.s x) ^ 2 ∂ν + (Q + q) / 2 ≤ e ^ 2 * (1200 - p.s) / 1200 := by
    linarith only [k1, hD, de, mul_le_mul_of_nonneg_left D2 d0.le]
  refine ⟨_, Q + q, bM, by positivity, hD', (Low.step (B := ∫ x, KK (TS Φ γ p) M x ^ 2 ∂ν - 9 * e ^ 2)
    (hL.mono (by linarith only [hb]) le_rfl) Tm hM b0 ?_).mono le_rfl ?_⟩
  --> ⊢ ∫ (x : ℝ), KK (TS Φ γ p) M x ^ 2 ∂ν - 9 * e ^ 2 + b ^ 2 ≤ ∫ (x : ℝ), KK (TS Φ γ p) M x ^ 2 ∂ν
  · linarith only [g2, hD', D0, Q0, es, de', d1, d0, p.δ_le']
  have a1 : |1 - rr p.s ^ 2 - ∫ x, KK (TS Φ γ p) M x ^ 2 ∂ν| ≤ 1 := by
    have a : 0 ≤ ∫ x, KK (TS Φ γ p) M x ^ 2 ∂ν := by positivity
    rw [abs_le]; /-> ⊢ -1 ≤ … ∧ 1 - rr p.s ^ 2 - ∫ (x : ℝ), KK (TS Φ γ p) M x ^ 2 ∂ν ≤ 1 -/ constructor <;> linarith only [a, (abs_le.1 (abs_int_le (μ := ν) bM.sq.2)).2, p.r2, sq_nonneg (rr p.s)]
  rw [hb] at g1
  --> g1 : … + Γ (p.s + p.d) * (∫ (x : ℝ), M x ^ 2 ∂nxt (TS Φ γ p) ν - ∫ (x : ℝ), KK (TS Φ γ p) M x ^ 2 ∂ν - p.η ^ 2) / 2 - 4 * q - 4 * (2 * p.d * e ^ 2) ≤ …
  --> ⊢ (long)
  linarith only [g1, k2, n0, (abs_le.1 tm.2).1, (abs_le.1 (abs_mul_le' a1 tm.1)).1, de, congrArg (Γ (p.s + p.d) * ·) p.hδ]

lemma near_abs {s : ℝ} (hs : s ∈ Set.Icc s0 s1) (x : ℝ) : abs (Φ s x - |x|) ≤ 400 * rr s := by
  have r0 := rr_pos s; have n := h.now s hs
  --> r0 : 0 < rr s;  n : Now A e κ Φ ρ γ Γ J' s
  have a := mul_le_mul_of_nonneg_right h.hA.2 r0.le
  --> a : A * rr s ≤ 50 * rr s
  by_cases! k : A * rr s < |x|
  --> k : A * rr s < |x|
  · simp [(n.out x k).1, r0.le]
  --> k : |x| ≤ A * rr s
  have b : |51 * rr s| = 51 * rr s := abs_of_pos (by positivity)
  have := h.lipΦ hs x (51 * rr s)
  --> this : |Φ s x - Φ s (51 * rr s)| ≤ 2 * |x - 51 * rr s|
  rw [(n.out (51 * rr s) (by linarith)).1, b] at this
  --> this : |Φ s x - 51 * rr s| ≤ 2 * |x - 51 * rr s|
  have := abs_le.1 this
  --> this : -(2 * |x - 51 * rr s|) ≤ Φ s x - 51 * rr s ∧ Φ s x - 51 * rr s ≤ 2 * |x - 51 * rr s|
  rw [abs_le]; /-> ⊢ -(400 * rr s) ≤ Φ s x - |x| ∧ Φ s x - |x| ≤ 400 * rr s -/ constructor <;> linarith [abs_sub x (51 * rr s), abs_nonneg x, this.1, this.2]

theorem finish (hr : rr s1 ≤ e ^ 2 / 20000) (hJ : |J s1| ≤ e ^ 2) (hρ : ∀ x, ρ s1 x = 0) :
    InvU A e s1 (Φ s1) (ρ s1) (γ s1) (J s1) (N s1) ∧ InvL A e s1 (Φ s1) (Dx Φ s1) (ρ s1) (Γ s1) (J s1) (N s1) := by
  have hs : s1 ∈ Set.Icc s0 s1 := ⟨h.le, le_rfl⟩
  have r0 := rr_pos s1; have n := h.now s1 hs; have e0 := h.e0; have r1 := rr_lt (h.pos.trans_le h.le)
  --> r0 : 0 < rr s1;  n : Now A e κ Φ ρ γ Γ J' s1;  e0 : 0 < e;  r1 : rr s1 < 1
  have top := mul_le_mul_of_nonneg_left h.top (sq_nonneg e)
  --> top : e ^ 2 * s1 ≤ e ^ 2 * 1024
  constructor
  --> ⊢ InvU A e s1 (Φ s1) (ρ s1) (γ s1) (J s1) (N s1)
  · refine ⟨fun _ => 0, 402 * rr s1, fun _ _ => by simp; positivity, (Cl.inner h.hA (BM.const 0) (by simp) (by simp)).mono
      (by simp; nlinarith [h.top]), fun _ => by simp; positivity, ?_, by simp; /-> ⊢ 402 * rr s1 ≤ J s1 + e ^ 2 * (2100 - 2 * s1 - 2048 * N s1) -/ linarith [(abs_le.1 hJ).1, mul_le_mul_of_nonneg_left (h.bN _ hs).2 (sq_nonneg e)]⟩
    --> ⊢ Up (1 - rr s1 ^ 2) (γ s1) fun x => Φ s1 x + 402 * rr s1 + log (1 + γ s1 * (fun x => 0) x) / γ s1
    have b := Up.base (1 / rr s1)
    --> b : Up 1 (1 / rr s1) fun x => |x|
    nth_rw 1 [show (1 : ℝ) = 1 - rr s1 ^ 2 + rr s1 ^ 2 by ring] at b
    --> b : Up (1 - rr s1 ^ 2 + rr s1 ^ 2) (1 / rr s1) fun x => |x|
    have ie (a : ℝ) : HI G1 (fun g => exp (a * g)) (exp (a ^ 2 / 2)) := ⟨integrable_exp_mul_gaussianReal a, by
      --> a : ℝ  ⊢ ∫ (x : ℝ), rexp (a * x) ∂G1 = rexp (a ^ 2 / 2)
      simpa [mgf] using congrFun (mgf_fun_id_gaussianReal (μ := 0) (v := 1)) a⟩
    have i (x : ℝ) := ((ie 1).add (ie (-1))).mul (exp (|x| / rr s1))
    --> i : ∀ (x : ℝ), HI G1 (fun x_1 => rexp (|x| / rr s1) * (rexp (1 * x_1) + rexp (-1 * x_1))) (rexp (|x| / rr s1) * (rexp (1 ^ 2 / 2) + rexp ((-1) ^ 2 / 2)))
    have le (x g : ℝ) : exp (1 / rr s1 * |x + rr s1 * g|) ≤ exp (|x| / rr s1) * (exp (1 * g) + exp (-1 * g)) := by
      rw [one_mul, neg_one_mul]
      --> ⊢ rexp (1 / rr s1 * |x + rr s1 * g|) ≤ rexp (|x| / rr s1) * (rexp g + rexp (-g))
      refine le_trans ?_ (mul_le_mul_of_nonneg_left (exp_abs_le g) (exp_pos _).le)
      --> ⊢ rexp (1 / rr s1 * |x + rr s1 * g|) ≤ rexp (|x| / rr s1) * rexp |g|
      rw [← exp_add, exp_le_exp]; field_simp; /-> ⊢ |x + rr s1 * g| ≤ |x| + rr s1 * |g| -/ simpa [abs_of_pos r0] using abs_add_le x (rr s1 * g)
    have j (x : ℝ) : Integrable (fun g => exp (1 / rr s1 * |x + rr s1 * g|)) G1 :=
      (i x).1.mono' (by fun_prop) (ae_of_all _ fun g => (abs_exp _).trans_le (le x g))
    refine ((b.step (ψ := fun x => |x| + 2 * rr s1) (by positivity) (by nlinarith) j fun x => ?_).lower n.γ0
      ((le_div_iff₀ r0).2 n.γ1)).mono n.γ0 fun x => by simp; /-> x : ℝ  ⊢ |x| + 2 * rr s1 ≤ Φ s1 x + 402 * rr s1 -/ linarith [(abs_le.1 (h.near_abs hs x)).1]
    --> x : ℝ
    --> ⊢ ∫ (g : ℝ), rexp (1 / rr s1 * |x + rr s1 * g|) ∂G1 ≤ rexp (1 / rr s1 * (|x| + 2 * rr s1 + 1 / rr s1 * ((1 - rr s1 ^ 2) * rr s1 ^ 2 + rr s1 ^ 4 / 2) / 2))
    refine ((HI.mk (j x) rfl).le (i x) (le x)).trans (le_trans (b := exp (|x| / rr s1) * (exp 1 * exp (1 / 2))) ?_ ?_)
    --> ⊢ rexp (|x| / rr s1) * (rexp (1 ^ 2 / 2) + rexp ((-1) ^ 2 / 2)) ≤ rexp (|x| / rr s1) * (rexp 1 * rexp (1 / 2))
    · gcongr; norm_num; /-> ⊢ rexp (1 / 2) + rexp (1 / 2) ≤ rexp 1 * rexp (1 / 2) -/ nlinarith [add_one_le_exp 1, exp_pos (1 / 2)]
    --> ⊢ rexp (|x| / rr s1) * (rexp 1 * rexp (1 / 2)) ≤ …
    · rw [← exp_add, ← exp_add, exp_le_exp]; field_simp; /-> ⊢ 2 * (|x| * 2 + rr s1 * (2 + 1)) ≤ 2 ^ 2 * (|x| + rr s1 * 2) + rr s1 * (2 * (1 - rr s1 ^ 2) + rr s1 ^ 2) -/ nlinarith [pow_le_of_le_one r0.le r1.le three_ne_zero]
  --> ⊢ InvL A e s1 (Φ s1) (Dx Φ s1) (ρ s1) (Γ s1) (J s1) (N s1)
  intro ν _ mν nν
  --> ν : Measure ℝ;  a✝ : IsProbabilityMeasure ν;  mν : Mom ν fun x => x;  nν : Near A e s1 (N s1) (ρ s1) ν
  --> ⊢ ∃ M Q, BM M 1 ∧ 0 ≤ Q ∧ ∫ (x : ℝ), (M x - Dx Φ s1 x) ^ 2 ∂ν + Q / 2 ≤ e ^ 2 * (1200 - s1) / 1200 ∧ Low ν M (∫ (x : ℝ), M x ^ 2 ∂ν - 9 * e ^ 2) (∫ (x : ℝ), Φ s1 x - x * M x ∂ν + J s1 + Γ s1 * (1 - rr s1 ^ 2 - ∫ (x : ℝ), M x ^ 2 ∂ν) / 2 - 4 * Q - 10 * e ^ 2 * (1030 - s1))
  let M (x : ℝ) : ℝ := if 0 ≤ x then 1 else -1
  have hM : BM M 1 := ⟨Measurable.ite measurableSet_Ici measurable_const measurable_const, fun x => by simp only [M]; /-> x : ℝ  ⊢ |if 0 ≤ x then 1 else -1| ≤ 1 -/ split_ifs <;> simp⟩
  refine ⟨M, 0, hM, le_rfl, ?_, (Low.base ν hM _).mono le_rfl ?_⟩
  --> ⊢ ∫ (x : ℝ), (M x - Dx Φ s1 x) ^ 2 ∂ν + 0 / 2 ≤ e ^ 2 * (1200 - s1) / 1200
  · have := nν.le (h.bN _ hs).2 e0 h.top (Cl.inner h.hA (hM.sub (h.bm hs)).sq (fun x => by
      --> x : ℝ  ⊢ (M (-x) - Dx Φ s1 (-x)) ^ 2 = (M x - Dx Φ s1 x) ^ 2
      rcases lt_trichotomy x 0 with k | rfl | k
      --> k : x < 0
      · simp [M, n.odd, k.le, k.not_ge]; /-> ⊢ (1 + Dx Φ s1 x) ^ 2 = (-1 - Dx Φ s1 x) ^ 2 -/ ring
      --> ⊢ (M (-0) - Dx Φ s1 (-0)) ^ 2 = (M 0 - Dx Φ s1 0) ^ 2
      · simp
      --> k : 0 < x
      · simp [M, n.odd, k.le, k.not_ge]; ring) fun x hx => by simp [M, (n.out x hx).2.1])
    --> this : |∫ (x : ℝ), (M x - Dx Φ s1 x) ^ 2 ∂ν - ∫ (x : ℝ), ρ s1 x * (M x - Dx Φ s1 x) ^ 2| ≤ e * (100 * rr s1 * (1 + 2) ^ 2) / 1000
    simp only [hρ, zero_mul, integral_zero] at this
    --> this : |∫ (x : ℝ), (M x - Dx Φ s1 x) ^ 2 ∂ν - 0| ≤ e * (100 * rr s1 * (1 + 2) ^ 2) / 1000
    linarith [(abs_le.1 this).2, mul_le_mul_of_nonneg_left h.e1 r0.le]
  --> ⊢ … - 4 * 0 - 10 * e ^ 2 * (1030 - s1) ≤ 0
  · have a := (hi _ _ (((h.lipΦ hs).mom mν).sub (mν.mul (hM.mom' ν)))).le (.const (400 * rr s1)) fun x => by
      --> x : ℝ  ⊢ Φ s1 x - x * M x ≤ 400 * rr s1
      have : x * M x = |x| := by simp only [M]; /-> ⊢ (x * if 0 ≤ x then 1 else -1) = |x| -/ grind
      linarith [(abs_le.1 (h.near_abs hs x)).2]
    --> a : ∫ (x : ℝ), Φ s1 x - x * M x ∂ν ≤ 400 * rr s1
    have b : ∫ x, M x ^ 2 ∂ν = 1 := by simp [M]
    rw [b]; /-> ⊢ ∫ (x : ℝ), Φ s1 x - x * M x ∂ν + J s1 + Γ s1 * (1 - rr s1 ^ 2 - 1) / 2 - 4 * 0 - 10 * e ^ 2 * (1030 - s1) ≤ 0 -/ linarith [(abs_le.1 hJ).2, mul_nonneg n.Γ0 (sq_nonneg (rr s1))]

end Slab
end SK
end

/-! ## The replica-symmetric stretch before the first slab -/
noncomputable section
namespace SK
open ProbabilityTheory Real Finset Filter Topology

abbrev Gs (h t : ℝ) : Measure ℝ := gaussianReal h t.toNNReal
def Hs (τ : ℝ) (f : ℝ → ℝ) := KK (heat √τ) f
variable {t δ τ B B' : ℝ} {f f' M : ℝ → ℝ}

lemma Gs_mul (ht : 0 ≤ t) : G1.map (√t * ·) = Gs 0 t := by
  rw [gaussianReal_map_const_mul]; congr 1 <;> simp [ht]; ext; /-> ⊢ ↑(NNReal.mk t ⋯) = ↑t.toNNReal -/ simp [ht]
lemma Gs_mp (h : ℝ) (ht : 0 ≤ t) : MeasurePreserving (fun g => h + √t * g) G1 (Gs h t) :=
  MeasurePreserving.comp (g := (h + ·)) ⟨by fun_prop, by simp [gaussianReal_map_const_add]⟩ ⟨by fun_prop, Gs_mul ht⟩
lemma Gs_nxt (h : ℝ) (ht : 0 ≤ t) (hδ : 0 ≤ δ) : nxt (heat √δ) (Gs h t) = Gs h (t + δ) := by
  have : MeasurePreserving (fun p : ℝ × ℝ => p.1 + p.2) ((Gs h t).prod (Gs 0 δ)) (Gs h (t + δ)) :=
    ⟨by fun_prop, gaussianReal_conv_gaussianReal.trans (by simp [Gs, toNNReal_add ht hδ])⟩
  exact (this.comp ((MeasurePreserving.id _).prod ⟨by fun_prop, Gs_mul hδ⟩)).map_eq
lemma Gs_mom (h t : ℝ) : Mom (Gs h t) fun x => x := ⟨measurable_id, fun n => by
  --> ⊢ Integrable (fun x => |(fun x => x) x| ^ n) (Gs h t)
  simpa using (memLp_id_gaussianReal' (μ := h) (v := t.toNNReal) n (by simp)).integrable_norm_pow'⟩
lemma BM.Hs (k : BM f B) (τ : ℝ) : BM (Hs τ f) B := k.KK (heat_m _)
lemma BM.Gs (k : BM f B) (h : ℝ) (ht : 0 ≤ t) (hδ : 0 ≤ δ) : HI (Gs h t) (SK.Hs δ f) (∫ x, f x ∂Gs h (t + δ)) :=
  Gs_nxt h ht hδ ▸ k.nxt (heat_m _) _
lemma Hs_add (k : BM f B) (ht : 0 ≤ t) (hδ : 0 ≤ δ) : Hs t (Hs δ f) = Hs (t + δ) f := funext fun x =>
  ((k.Gs x ht hδ).comp (Gs_mp x ht)).2.trans (int_comp (Gs_mp x (add_nonneg ht hδ)) k.1).symm

lemma poincare (d : ∀ x, HasDerivAt f (f' x) x) (c : Continuous f') (b : BM f B) (b' : BM f' B') :
    ∫ x, f x ^ 2 ∂G1 - (∫ x, f x ∂G1) ^ 2 ≤ ∫ x, f' x ^ 2 ∂G1 := by
  obtain ⟨F, dF⟩ : ∃ F : ℝ → ℝ, ∀ x, HasDerivAt F (f' x ^ 2) x :=
    ⟨_, fun x => ((c.pow 2).integral_hasStrictDerivAt 0 x).hasDerivAt⟩
  have mF : Mom G1 F := Lip.mom (fun _ _ => tay1 dF fun x _ => b'.sq.2 x) mom_id
  have key (x y : ℝ) (h : y < x) : (f x - f y) ^ 2 ≤ (x - y) * (F x - F y) := by
    obtain ⟨l, hl⟩ : ∃ l, l * (x - y) = f x - f y := ⟨_, div_mul_cancel₀ _ (sub_pos.2 h).ne'⟩
    have := monotone_of_hasDerivAt_nonneg (fun x => ((dF x).fun_sub ((d x).const_mul (2 * l))).fun_add (hasDerivAt_mul_const (l ^ 2)))
      (fun x => by simp only [Pi.zero_apply]; linarith [sq_nonneg (f' x - l)]) h.le
    --> this : (fun i => F i - 2 * l * f i + i * l ^ 2) y ≤ (fun i => F i - 2 * l * f i + i * l ^ 2) x
    dsimp only at this
    --> this : F y - 2 * l * f y + y * l ^ 2 ≤ F x - 2 * l * f x + x * l ^ 2
    rw [show f x = f y + l * (x - y) by linarith] at this ⊢
    --> this : F y - 2 * l * f y + y * l ^ 2 ≤ F x - 2 * l * (f y + l * (x - y)) + x * l ^ 2
    --> ⊢ (f y + l * (x - y) - f y) ^ 2 ≤ (x - y) * (F x - F y)
    linarith [mul_le_mul_of_nonneg_left this (sub_pos.2 h).le]
  have i1 := hi _ _ (b.mom' G1); have i2 := hi _ _ (b.sq.mom' G1); have i3 := hi _ _ mF; have i4 := hi _ _ (mom_id.mul mF)
  --> i1 : HI G1 f (∫ (x : ℝ), f x ∂G1);  i2 : HI G1 (fun x => f x ^ 2) (∫ (x : ℝ), f x ^ 2 ∂G1)
  --> i3 : HI G1 F (∫ (x : ℝ), F x ∂G1);  i4 : HI G1 (fun x => x * F x) (∫ (x : ℝ), x * F x ∂G1)
  have := ((i2.sub (i1.mul (2 * ∫ x, f x ∂G1))).addc (∫ x, f x ^ 2 ∂G1)).le ((i4.sub (hi_id.mul (∫ x, F x ∂G1))).addc (∫ x, x * F x ∂G1)) fun x => by
    --> x : ℝ
    --> ⊢ f x ^ 2 - (2 * ∫ (x : ℝ), f x ∂G1) * f x + ∫ (x : ℝ), f x ^ 2 ∂G1 ≤ x * F x - (∫ (x : ℝ), F x ∂G1) * x + ∫ (x : ℝ), x * F x ∂G1
    have := ((i2.sub (i1.mul (2 * f x))).addc (f x ^ 2)).le (((i4.sub (hi_id.mul (F x))).sub (i3.mul x)).addc (x * F x)) fun y => by
      --> y : ℝ  ⊢ f y ^ 2 - 2 * f x * f y + f x ^ 2 ≤ y * F y - F x * y - x * F y + x * F x
      rcases lt_trichotomy x y with k | rfl | k
      --> k : x < y
      exacts [by linarith [key y x k], by linarith, by linarith [key x y k]]
    --> this : ∫ (x : ℝ), f x ^ 2 ∂G1 - 2 * f x * ∫ (x : ℝ), f x ∂G1 + f x ^ 2 ≤ ∫ (x : ℝ), x * F x ∂G1 - F x * 0 - x * ∫ (x : ℝ), F x ∂G1 + x * F x
    linarith
  --> this : ∫ (x : ℝ), f x ^ 2 ∂G1 - (2 * ∫ (x : ℝ), f x ∂G1) * ∫ (x : ℝ), f x ∂G1 + ∫ (x : ℝ), f x ^ 2 ∂G1 ≤ ∫ (x : ℝ), x * F x ∂G1 - (∫ (x : ℝ), F x ∂G1) * 0 + ∫ (x : ℝ), x * F x ∂G1
  linarith [stein dF mF (b'.sq.mom' G1)]

lemma var_heat {m m' : ℝ → ℝ} (d : ∀ x, HasDerivAt m (m' x) x) (c : Continuous m') (b : BM m B) (b' : BM m' B')
    (hM : BM M 1) (h : ℝ) (ht : 0 ≤ t) (hτ : 0 ≤ τ) {θ : ℝ} (θ0 : 0 < θ) :
    ∫ x, M x ^ 2 ∂Gs h (t + τ) - ∫ x, Hs τ M x ^ 2 ∂Gs h t ≤
      (1 + θ) * τ * ∫ x, m' x ^ 2 ∂Gs h (t + τ) + (1 + θ⁻¹) * ∫ x, (M x - m x) ^ 2 ∂Gs h (t + τ) := by
  refine ((hM.sq.Gs h ht hτ).sub (hi _ _ ((hM.Hs τ).sq.mom' _))).le (((b'.sq.Gs h ht hτ).mul _).add (((hM.sub b).sq.Gs h ht hτ).mul _)) fun x => ?_
  --> x : ℝ
  --> ⊢ Hs τ (fun x => M x ^ 2) x - Hs τ M x ^ 2 ≤ (1 + θ) * τ * Hs τ (fun x => m' x ^ 2) x + (1 + θ⁻¹) * Hs τ (fun x => (M x - m x) ^ 2) x
  have i {f B} (k : BM f B) : HI G1 (fun g => f (x + √τ * g)) (Hs τ f x) := k.hi (heat_m √τ) x
  have j {f B} (k : BM f B) : BM (fun g => f (x + √τ * g)) B := ⟨k.1.comp (by fun_prop), fun _ => k.2 _⟩
  have p := poincare (fun g => (d _).comp g (((hasDerivAt_id' g).const_mul √τ).const_add x)) (by fun_prop) (j b) ((j b').mul (.const _))
  --> p : ∫ (x_1 : ℝ), (m ∘ fun x_2 => x + √τ * x_2) x_1 ^ 2 ∂G1 - (∫ (x_1 : ℝ), (m ∘ fun x_2 => x + √τ * x_2) x_1 ∂G1) ^ 2 ≤ ∫ (x_1 : ℝ), (m' (x + √τ * x_1) * (√τ * 1)) ^ 2 ∂G1
  simp only [Function.comp, mul_one, mul_pow, integral_mul_const, sq_sqrt hτ, (i b).2, (i b.sq).2, (i b'.sq).2] at p
  --> p : Hs τ (fun x => m x ^ 2) x - Hs τ m x ^ 2 ≤ Hs τ (fun x => m' x ^ 2) x * τ
  have := (((i hM.sq).sub ((i hM).mul (2 * Hs τ m x))).addc (Hs τ m x ^ 2)).le
    (((((i b.sq).sub ((i b).mul (2 * Hs τ m x))).addc (Hs τ m x ^ 2)).mul (1 + θ)).add ((i (hM.sub b).sq).mul (1 + θ⁻¹))) fun g => by
      --> g : ℝ
      --> ⊢ M (x + √τ * g) ^ 2 - 2 * Hs τ m x * M (x + √τ * g) + Hs τ m x ^ 2 ≤ (1 + θ) * (m (x + √τ * g) ^ 2 - 2 * Hs τ m x * m (x + √τ * g) + Hs τ m x ^ 2) + (1 + θ⁻¹) * (M (x + √τ * g) - m (x + √τ * g)) ^ 2
      generalize M _ = u, m (x + _) = v, Hs τ m x = w
      --> u v w : ℝ
      --> ⊢ u ^ 2 - 2 * w * u + w ^ 2 ≤ (1 + θ) * (v ^ 2 - 2 * w * v + w ^ 2) + (1 + θ⁻¹) * (u - v) ^ 2
      rw [← sub_nonneg]; /-> ⊢ 0 ≤ (1 + θ) * (v ^ 2 - 2 * w * v + w ^ 2) + (1 + θ⁻¹) * (u - v) ^ 2 - (u ^ 2 - 2 * w * u + w ^ 2) -/ exact (show 0 ≤ (θ * (v - w) - (u - v)) ^ 2 / θ by positivity).trans_eq (by field_simp; /-> ⊢ (θ * (v - w) - (u - v)) ^ 2 = θ * (1 + θ) * (v * (v - w * 2) + w ^ 2) + (u - v) ^ 2 * (θ + 1) - θ * (u * (u - w * 2) + w ^ 2) -/ ring)
  --> this : Hs τ (fun x => M x ^ 2) x - 2 * Hs τ m x * Hs τ M x + Hs τ m x ^ 2 ≤ (1 + θ) * (Hs τ (fun x => m x ^ 2) x - 2 * Hs τ m x * Hs τ m x + Hs τ m x ^ 2) + (1 + θ⁻¹) * Hs τ (fun x => (M x - m x) ^ 2) x
  linarith [mul_le_mul_of_nonneg_left p θ0.le, sq_nonneg (Hs τ M x - Hs τ m x)]

lemma gain_heat (hM : BM M 1) (h : ℝ) (ht : 0 ≤ t) (hδ : 0 ≤ δ) :
    ∫ x, ∫ g, g * M (heat √δ x g) ∂G1 ∂Gs h t = ∫ g, g * Hs t M (h + √δ * g) ∂G1 ∧
    ∫ x, (x - h) * M x ∂Gs h (t + δ) = ∫ x, (x - h) * Hs δ M x ∂Gs h t + √δ * ∫ x, ∫ g, g * M (heat √δ x g) ∂G1 ∂Gs h t := by
  constructor
  --> ⊢ ∫ (x : ℝ), ∫ (g : ℝ), g * M (heat (√δ) x g) ∂G1 ∂Gs h t = ∫ (g : ℝ), g * Hs t M (h + √δ * g) ∂G1
  · rw [integral_integral_swap ((mom_id.comp measurePreserving_snd).mul (hM.mom ((Gs h t).prod G1) (heat_m √δ))).int]
    --> ⊢ ∫ (y : ℝ), ∫ (x : ℝ), y * M (heat (√δ) x y) ∂Gs h t ∂G1 = ∫ (g : ℝ), g * Hs t M (h + √δ * g) ∂G1
    congr 1; ext g
    --> g : ℝ  ⊢ ∫ (x : ℝ), g * M (heat (√δ) x g) ∂Gs h t = g * Hs t M (h + √δ * g)
    rw [integral_const_mul, ← int_comp (Gs_mp h ht) (f := fun x => M (heat √δ x g)) (hM.1.comp (heat_m _).of_uncurry_right)]
    --> ⊢ g * ∫ (x : ℝ), M (heat (√δ) (h + √t * x) g) ∂G1 = g * Hs t M (h + √δ * g)
    simp only [Hs, KK, heat, add_right_comm h]
  --> ⊢ ∫ (x : ℝ), (x - h) * M x ∂Gs h (t + δ) = ∫ (x : ℝ), (x - h) * Hs δ M x ∂Gs h t + √δ * ∫ (x : ℝ), ∫ (g : ℝ), g * M (heat (√δ) x g) ∂G1 ∂Gs h t
  have m (t) := (Gs_mom h t).sub (.const h)
  --> m : ∀ (t : ℝ), Mom (Gs h t) fun x => x - h
  have a := hi_nxt (heat_m √δ) (Gs h t) (f := fun x => (x - h) * M x)
  --> a : Integrable (fun x => (x - h) * M x) (nxt (heat √δ) (Gs h t)) → HI (Gs h t) (KK (heat √δ) fun x => (x - h) * M x) (∫ (x : ℝ), (x - h) * M x ∂nxt (heat √δ) (Gs h t))
  rw [Gs_nxt h ht hδ] at a
  --> a : Integrable (fun x => (x - h) * M x) (Gs h (t + δ)) → HI (Gs h t) … (∫ (x : ℝ), (x - h) * M x ∂Gs h (t + δ))
  rw [← (a ((m _).mul (hM.mom' _)).int).2]
  --> ⊢ ∫ (x : ℝ), KK (heat √δ) (fun x => (x - h) * M x) x ∂Gs h t = …
  refine (((hi _ _ ((m t).mul ((hM.Hs δ).mom' _))).add ((hi _ _ ((hM.gain (heat_m √δ)).mom' _)).mul √δ)).congr (fun x => ?_) rfl).2
  --> x : ℝ
  --> ⊢ KK (heat √δ) (fun x => (x - h) * M x) x = (x - h) * Hs δ M x + √δ * ∫ (g : ℝ), g * M (heat (√δ) x g) ∂G1
  exact ((((hM.hi (heat_m √δ) x).mul (x - h)).add ((hi _ _ (mom_id.mul (hM.mom _ ((heat_m √δ).of_uncurry_left (x := x))))).mul √δ)).congr
    (fun g => by simp only [heat]; ring) rfl).2

lemma heat_low (hM : BM M 1) {h q val α : ℝ} {n : ℕ} (δ0 : 0 < δ) (hq : q = n * δ) (q0 : 0 < q) (α0 : 0 ≤ α)
    (hα : ∫ x, (x - h) * M x ∂Gs h q = α * q) (B S : ℝ → ℝ)
    (hB : ∀ τ, 0 ≤ τ → τ + δ ≤ q → B (τ + δ) ≤ B τ ∧ B τ ≤ ∫ x, Hs (τ + δ) M x ^ 2 ∂Gs h (q - (τ + δ)) ∧
      S (τ + δ) - S τ ≤ √(B τ - B (τ + δ)) * √δ)
    (hL : Low (Gs h q) M (B 0) val) : Low (.dirac h) (Hs q M) (B q) (val + α * (S q - S 0)) := by
  have H0 : Hs 0 M = M := by ext; /-> ⊢ Hs 0 M x✝ = M x✝ -/ simp [Hs, KK, heat]
  let c := ∫ g, g * Hs (q - δ) M (h + √δ * g) ∂G1
  have le {k : ℕ} (hk : k + 1 ≤ n) : k * δ + δ ≤ q := by rw [hq, ← add_one_mul]; gcongr; /-> ⊢ ↑k + 1 ≤ ↑n -/ exact_mod_cast hk
  have st {τ : ℝ} (a : 0 ≤ τ) (b : τ + δ ≤ q) : ∫ x, ∫ g, g * Hs τ M (heat √δ x g) ∂G1 ∂Gs h (q - (τ + δ)) = c ∧
      ∫ x, (x - h) * Hs τ M x ∂Gs h (q - τ) = ∫ x, (x - h) * Hs (τ + δ) M x ∂Gs h (q - (τ + δ)) + √δ * c := by
    obtain ⟨u, v⟩ := gain_heat (hM.Hs τ) h (sub_nonneg.2 b) δ0.le
    --> u : ∫ (x : ℝ), ∫ (g : ℝ), g * Hs τ M (heat (√δ) x g) ∂G1 ∂Gs h (q - (τ + δ)) = ∫ (g : ℝ), g * Hs (q - (τ + δ)) (Hs τ M) (h + √δ * g) ∂G1
    --> v : ∫ (x : ℝ), (x - h) * Hs τ M x ∂Gs h (q - (τ + δ) + δ) = ∫ (x : ℝ), (x - h) * Hs δ (Hs τ M) x ∂Gs h (q - (τ + δ)) + √δ * ∫ (x : ℝ), ∫ (g : ℝ), g * Hs τ M (heat (√δ) x g) ∂G1 ∂Gs h (q - (τ + δ))
    rw [Hs_add hM (sub_nonneg.2 b) a, show q - (τ + δ) + τ = q - δ by ring] at u
    --> u : … = ∫ (g : ℝ), g * Hs (q - δ) M (h + √δ * g) ∂G1
    rw [u, Hs_add hM δ0.le a, show q - (τ + δ) + δ = q - τ by ring, add_comm δ] at v
    --> v : ∫ (x : ℝ), (x - h) * Hs τ M x ∂Gs h (q - τ) = ∫ (x : ℝ), (x - h) * Hs (τ + δ) M x ∂Gs h (q - (τ + δ)) + √δ * ∫ (g : ℝ), g * Hs (q - δ) M (h + √δ * g) ∂G1
    exact ⟨u, v⟩
  have k1 (k : ℕ) (hk : k ≤ n) : α * q = ∫ x, (x - h) * Hs (k * δ) M x ∂Gs h (q - k * δ) + k * √δ * c := by
    induction k with
    --> hk : 0 ≤ n  ⊢ α * q = ∫ (x : ℝ), (x - h) * Hs (↑0 * δ) M x ∂Gs h (q - ↑0 * δ) + ↑0 * √δ * c
    | zero => simp [H0, hα]
    --> ih : k ≤ n → α * q = ∫ (x : ℝ), (x - h) * Hs (↑k * δ) M x ∂Gs h (q - ↑k * δ) + ↑k * √δ * c
    --> hk : k + 1 ≤ n
    --> ⊢ α * q = ∫ (x : ℝ), (x - h) * Hs (↑(k + 1) * δ) M x ∂Gs h (q - ↑(k + 1) * δ) + ↑(k + 1) * √δ * c
    | succ k ih => rw [ih (by omega), (st (by positivity) (le hk)).2]; push_cast; rw [add_one_mul (k : ℝ) δ]; /-> ⊢ ∫ (x : ℝ), (x - h) * Hs (↑k * δ + δ) M x ∂Gs h (q - (↑k * δ + δ)) + √δ * c + ↑k * √δ * c = ∫ (x : ℝ), (x - h) * Hs (↑k * δ + δ) M x ∂Gs h (q - (↑k * δ + δ)) + (↑k + 1) * √δ * c -/ ring
  have hc : c = α * √δ := by
    have := k1 n le_rfl
    --> this : α * q = ∫ (x : ℝ), (x - h) * Hs (↑n * δ) M x ∂Gs h (q - ↑n * δ) + ↑n * √δ * c
    rw [← hq] at this; simp [Gs] at this
    --> this : α * q = ↑n * √δ * c
    have n0 : (0 : ℝ) < n := pos_of_mul_pos_left (hq ▸ q0) δ0.le
    refine mul_left_cancel₀ (mul_pos n0 (sqrt_pos.2 δ0)).ne' ?_
    --> ⊢ ↑n * √δ * c = ↑n * √δ * (α * √δ)
    rw [← this, hq]; /-> ⊢ α * (↑n * δ) = ↑n * √δ * (α * √δ) -/ linear_combination (-α * n) * sq_sqrt δ0.le
  have k2 (k : ℕ) (hk : k ≤ n) : Low (Gs h (q - k * δ)) (Hs (k * δ) M) (B (k * δ)) (val + α * (S (k * δ) - S 0)) := by
    induction k with
    --> hk : 0 ≤ n  ⊢ Low (Gs h (q - ↑0 * δ)) (Hs (↑0 * δ) M) (B (↑0 * δ)) (val + α * (S (↑0 * δ) - S 0))
    | zero => simpa [H0] using hL
    | succ k ih =>
      --> ih : k ≤ n → Low (Gs h (q - ↑k * δ)) (Hs (↑k * δ) M) (B (↑k * δ)) (val + α * (S (↑k * δ) - S 0))
      --> hk : k + 1 ≤ n
      --> ⊢ Low (Gs h (q - ↑(k + 1) * δ)) (Hs (↑(k + 1) * δ) M) (B (↑(k + 1) * δ)) (val + α * (S (↑(k + 1) * δ) - S 0))
      have ih := ih (by omega); have a : 0 ≤ k * δ := (by positivity); have b := le hk
      --> ih : Low (Gs h (q - ↑k * δ)) (Hs (↑k * δ) M) (B (↑k * δ)) (val + α * (S (↑k * δ) - S 0))
      --> b : ↑k * δ + δ ≤ q
      push_cast; rw [add_one_mul (k : ℝ) δ]
      --> ⊢ Low (Gs h (q - (↑k * δ + δ))) (Hs (↑k * δ + δ) M) (B (↑k * δ + δ)) (val + α * (S (↑k * δ + δ) - S 0))
      generalize k * δ = τ at *
      --> τ : ℝ;  ih✝ : k ≤ n → Low (Gs h (q - τ)) (Hs τ M) (B τ) (val + α * (S τ - S 0))
      --> ih : Low (Gs h (q - τ)) (Hs τ M) (B τ) (val + α * (S τ - S 0));  a : 0 ≤ τ;  b : τ + δ ≤ q
      --> ⊢ Low (Gs h (q - (τ + δ))) (Hs (τ + δ) M) (B (τ + δ)) (val + α * (S (τ + δ) - S 0))
      obtain ⟨b1, b2, b3⟩ := hB τ a b
      --> b1 : B (τ + δ) ≤ B τ;  b2 : B τ ≤ ∫ (x : ℝ), Hs (τ + δ) M x ^ 2 ∂Gs h (q - (τ + δ))
      --> b3 : S (τ + δ) - S τ ≤ √(B τ - B (τ + δ)) * √δ
      have s := sq_sqrt (sub_nonneg.2 b1)
      --> s : √(B τ - B (τ + δ)) ^ 2 = B τ - B (τ + δ)
      rw [show q - τ = q - (τ + δ) + δ by ring, ← Gs_nxt h (sub_nonneg.2 b) δ0.le] at ih
      --> ih : Low (nxt (heat √δ) (Gs h (q - (τ + δ)))) (Hs τ M) (B τ) (val + α * (S τ - S 0))
      have e : KK (heat √δ) (Hs τ M) = Hs (τ + δ) M := add_comm δ τ ▸ Hs_add hM δ0.le a
      have := Low.step (B := B (τ + δ)) (b := √(B τ - B (τ + δ))) (ih.mono (by linarith) le_rfl) (heat_m _) (hM.Hs τ) (sqrt_nonneg _) (by rw [e]; /-> ⊢ B (τ + δ) + √(B τ - B (τ + δ)) ^ 2 ≤ ∫ (x : ℝ), Hs (τ + δ) M x ^ 2 ∂Gs h (q - (τ + δ)) -/ linarith)
      --> this : Low (Gs h (q - (τ + δ))) (KK (heat √δ) (Hs τ M)) (B (τ + δ)) (val + α * (S τ - S 0) + √(B τ - B (τ + δ)) * ∫ (x : ℝ), ∫ (g : ℝ), g * Hs τ M (heat (√δ) x g) ∂G1 ∂Gs h (q - (τ + δ)))
      rw [e, (st a b).1, hc] at this
      --> this : Low (Gs h (q - (τ + δ))) (Hs (τ + δ) M) (B (τ + δ)) (val + α * (S τ - S 0) + √(B τ - B (τ + δ)) * (α * √δ))
      exact this.mono le_rfl (by linarith [mul_le_mul_of_nonneg_left b3 α0])
  simpa [← hq, Gs] using k2 n le_rfl

/-- A schedule that absorbs a first-order mismatch at a second-order cost. -/
lemma schedule (hM : BM M 1) {h q val α a ε t : ℝ} (q1 : q ≤ 1) (ε0 : 0 < ε) (εt : 12 * ε ≤ t) (tq : t ≤ q)
    (εl : -1024 ≤ log (ε ^ 2)) (α0 : 0 ≤ α) (hα : ∫ x, (x - h) * M x ∂Gs h q = α * q) (ha : |a - q| ≤ ε)
    (hv : ∀ τ, 0 < τ → τ ≤ q → max (2 * t) (a - τ - ε * √τ - ε ^ 2) ≤ ∫ x, Hs τ M x ^ 2 ∂Gs h (q - τ))
    (hL : Low (Gs h q) M (a - 4 * ε ^ 2) val) :
    Low (.dirac h) (Hs q M) 0 (val + α * ((a + q) / 2 - ε ^ 2 * (1030 + 16 / t))) := by
  have t0 : 0 < t := by linarith
  have q0 : 0 < q := by linarith
  have e2 : 0 < ε ^ 2 := by positivity
  have e3 : ε ^ 2 ≤ ε / 12 := by nlinarith
  obtain ⟨n, hn⟩ := exists_nat_gt (q / ε ^ 2)
  --> n : ℕ;  hn : q / ε ^ 2 < ↑n
  have n0 : (0 : ℝ) < n := lt_trans (by positivity) hn
  obtain ⟨δ, δ0, δ1, hq⟩ : ∃ δ : ℝ, 0 < δ ∧ δ < ε ^ 2 ∧ q = n * δ :=
    ⟨q / n, by positivity, (div_lt_comm₀ e2 n0).1 hn, by field_simp⟩
  obtain ⟨l, hl⟩ : ∃ l, l * t = q - a + ε * √(q + ε ^ 2) + 3 * ε ^ 2 := ⟨_, div_mul_cancel₀ _ t0.ne'⟩
  have ha := abs_le.1 ha
  --> ha : -ε ≤ a - q ∧ a - q ≤ ε
  have l1 : |l| * t ≤ 4 * ε := by
    have : √(q + ε ^ 2) ≤ 2 := sqrt_le_iff.2 ⟨by norm_num, by linarith⟩
    rw [← abs_of_pos t0, ← abs_mul, hl, abs_le]; /-> ⊢ -(4 * ε) ≤ q - a + ε * √(q + ε ^ 2) + 3 * ε ^ 2 ∧ q - a + ε * √(q + ε ^ 2) + 3 * ε ^ 2 ≤ 4 * ε -/ constructor <;> nlinarith [sqrt_nonneg (q + ε ^ 2), ha.1, ha.2]
  have l2 : |l| ≤ 1 / 2 := by nlinarith
  let k (τ : ℝ) := max 0 (t - q + τ)
  let B (τ : ℝ) := a - τ - ε * √(τ + ε ^ 2) - 3 * ε ^ 2 + l * k τ
  have k0 : k 0 = 0 := max_eq_left (by linarith)
  have kq : k q = t := by simp [k, t0.le]
  have B0 : B 0 = a - 4 * ε ^ 2 := by simp [B, k0, ε0.le]; /-> ⊢ a - ε * ε - 3 * ε ^ 2 = a - 4 * ε ^ 2 -/ ring
  have Bq : B q = 0 := by simp only [B, kq]; /-> ⊢ a - q - ε * √(q + ε ^ 2) - 3 * ε ^ 2 + l * t = 0 -/ linarith
  refine (heat_low hM δ0 hq q0 α0 hα B (fun τ => (τ - B τ) / 2 - ε ^ 2 * log (τ + ε ^ 2) - l ^ 2 * k τ) (fun τ τ0 τ1 => ?_)
    (B0 ▸ hL)).mono Bq.ge (add_le_add le_rfl (mul_le_mul_of_nonneg_left ?_ α0))
  swap
  --> ⊢ (a + q) / 2 - ε ^ 2 * (1030 + 16 / t) ≤ (q - B q) / 2 - ε ^ 2 * log (q + ε ^ 2) - l ^ 2 * k q - ((0 - B 0) / 2 - ε ^ 2 * log (0 + ε ^ 2) - l ^ 2 * k 0)
  · have : l ^ 2 * t ≤ ε ^ 2 * (16 / t) := by
      have := pow_le_pow_left₀ (by positivity) l1 2
      --> this : (|l| * t) ^ 2 ≤ (4 * ε) ^ 2
      rw [mul_pow, sq_abs] at this; rw [← mul_div_assoc, le_div_iff₀ t0]; /-> this : l ^ 2 * t ^ 2 ≤ (4 * ε) ^ 2  ⊢ l ^ 2 * t * t ≤ ε ^ 2 * 16 -/ linarith
    simp only [B0, Bq, k0, kq, zero_add]
    --> ⊢ … ≤ (q - 0) / 2 - ε ^ 2 * log (q + ε ^ 2) - l ^ 2 * t - ((0 - (a - 4 * ε ^ 2)) / 2 - ε ^ 2 * log (ε ^ 2) - l ^ 2 * 0)
    have k : log (q + ε ^ 2) - log (ε ^ 2) ≤ 1025 := by linarith [log_le_sub_one_of_pos (add_pos q0 e2)]
    linarith [mul_le_mul_of_nonneg_left k e2.le]
  --> τ : ℝ;  τ0 : 0 ≤ τ;  τ1 : τ + δ ≤ q
  --> ⊢ B (τ + δ) ≤ B τ ∧ B τ ≤ ∫ (x : ℝ), Hs (τ + δ) M x ^ 2 ∂Gs h (q - (τ + δ)) ∧ (τ + δ - B (τ + δ)) / 2 - ε ^ 2 * log (τ + δ + ε ^ 2) - l ^ 2 * k (τ + δ) - ((τ - B τ) / 2 - ε ^ 2 * log (τ + ε ^ 2) - l ^ 2 * k τ) ≤ √(B τ - B (τ + δ)) * √δ
  obtain ⟨u, u0, u1, hu⟩ : ∃ u, 0 ≤ u ∧ u ≤ δ ∧ k (τ + δ) = k τ + u := ⟨k (τ + δ) - k τ, by simp only [k]; /-> ⊢ 0 ≤ max 0 (t - q + (τ + δ)) - max 0 (t - q + τ) ∧ max 0 (t - q + (τ + δ)) - max 0 (t - q + τ) ≤ δ ∧ max 0 (t - q + (τ + δ)) = max 0 (t - q + τ) + (max 0 (t - q + (τ + δ)) - max 0 (t - q + τ)) -/ grind⟩
  have x1 : ε ≤ √(τ + ε ^ 2) := le_sqrt_of_sq_le (by linarith)
  have x2 := sq_sqrt (show 0 ≤ τ + ε ^ 2 by positivity)
  --> x2 : √(τ + ε ^ 2) ^ 2 = τ + ε ^ 2
  have y2 := sq_sqrt (show 0 ≤ τ + δ + ε ^ 2 by positivity)
  --> y2 : √(τ + δ + ε ^ 2) ^ 2 = τ + δ + ε ^ 2
  obtain ⟨v, v0, hv'⟩ : ∃ v, 0 ≤ v ∧ √(τ + δ + ε ^ 2) = √(τ + ε ^ 2) + v :=
    ⟨√(τ + δ + ε ^ 2) - √(τ + ε ^ 2), sub_nonneg.2 (sqrt_le_sqrt (by linarith)), by ring⟩
  rw [hv'] at y2
  --> y2 : (√(τ + ε ^ 2) + v) ^ 2 = τ + δ + ε ^ 2
  have v1 : ε * v ≤ δ / 2 := by nlinarith only [x1, x2, y2, v0]
  have v2 : v ^ 2 ≤ δ * (log (τ + δ + ε ^ 2) - log (τ + ε ^ 2)) := by
    rw [← log_div (by positivity) (by positivity)]
    --> ⊢ v ^ 2 ≤ δ * log ((τ + δ + ε ^ 2) / (τ + ε ^ 2))
    refine le_trans ?_ (mul_le_mul_of_nonneg_left (one_sub_inv_le_log_of_pos (by positivity)) δ0.le)
    --> ⊢ v ^ 2 ≤ δ * (1 - ((τ + δ + ε ^ 2) / (τ + ε ^ 2))⁻¹)
    have := pow_le_pow_left₀ (a := v * (√(τ + ε ^ 2) + v)) (b := δ) (by positivity) (by nlinarith only [x1, x2, y2, v0, ε0]) 2
    --> this : (v * (√(τ + ε ^ 2) + v)) ^ 2 ≤ δ ^ 2
    rw [mul_pow, y2] at this; field_simp; /-> this : v ^ 2 * (τ + δ + ε ^ 2) ≤ δ ^ 2  ⊢ v ^ 2 * (τ + δ + ε ^ 2) ≤ δ * (τ + δ + ε ^ 2 - (τ + ε ^ 2)) -/ linarith only [this]
  have Δ : B τ - B (τ + δ) = δ + ε * v - l * u := by simp only [B, hu, hv']; /-> ⊢ a - τ - ε * √(τ + ε ^ 2) - 3 * ε ^ 2 + l * k τ - (a - (τ + δ) - ε * (√(τ + ε ^ 2) + v) - 3 * ε ^ 2 + l * (k τ + u)) = δ + ε * v - l * u -/ ring
  have lu := abs_le.1 (abs_mul_le' l2 ((abs_of_nonneg u0).trans_le u1))
  --> lu : -(1 / 2 * δ) ≤ l * u ∧ l * u ≤ 1 / 2 * δ
  have Δ0 : 0 ≤ B τ - B (τ + δ) := by linarith [lu.2, mul_nonneg ε0.le v0]
  refine ⟨by linarith, le_trans ?_ (hv _ (by positivity) τ1), ?_⟩
  --> ⊢ B τ ≤ max (2 * t) (a - (τ + δ) - ε * √(τ + δ) - ε ^ 2)
  · have b : B τ ≤ a - (τ + δ) - ε * √(τ + δ) - ε ^ 2 + l * k (τ + δ) := by
      have : ε * √(τ + δ) ≤ ε * √(τ + δ + ε ^ 2) := by gcongr 2; /-> ⊢ τ + δ ≤ τ + δ + ε ^ 2 -/ linarith
      have e : B (τ + δ) = a - (τ + δ) - ε * √(τ + δ + ε ^ 2) - 3 * ε ^ 2 + l * k (τ + δ) := rfl
      linarith [lu.1]
    rcases le_total (t - q + (τ + δ)) 0 with c | c
    --> c : t - q + (τ + δ) ≤ 0
    · rw [show k (τ + δ) = 0 from max_eq_left c] at b; /-> b : B τ ≤ a - (τ + δ) - ε * √(τ + δ) - ε ^ 2 + l * 0 -/ exact le_max_of_le_right (by linarith)
    --> c : 0 ≤ t - q + (τ + δ)
    · rw [show k (τ + δ) = _ from max_eq_right c] at b
      --> b : B τ ≤ a - (τ + δ) - ε * √(τ + δ) - ε ^ 2 + l * (t - q + (τ + δ))
      exact le_max_of_le_left (by linarith [mul_le_mul_of_nonneg_right (abs_le.1 l2).2 c, ha.2, mul_nonneg ε0.le (sqrt_nonneg (τ + δ))])
  --> ⊢ (τ + δ - B (τ + δ)) / 2 - ε ^ 2 * log (τ + δ + ε ^ 2) - l ^ 2 * k (τ + δ) - ((τ - B τ) / 2 - ε ^ 2 * log (τ + ε ^ 2) - l ^ 2 * k τ) ≤ √(B τ - B (τ + δ)) * √δ
  have s1 := sq_sqrt Δ0; have s2 := sq_sqrt δ0.le
  --> s1 : √(B τ - B (τ + δ)) ^ 2 = B τ - B (τ + δ);  s2 : √δ ^ 2 = δ
  have z : δ * (√(B τ - B (τ + δ)) - √δ) ^ 2 ≤ (ε * v - l * u) ^ 2 := by
    have (x y : ℝ) (_ : 0 ≤ x) (_ : 0 ≤ y) : y ^ 2 * (x - y) ^ 2 ≤ (x ^ 2 - y ^ 2) ^ 2 := by
      linarith only [show 0 ≤ (x - y) ^ 2 * (x * (x + 2 * y)) by positivity]
    have := this _ _ (sqrt_nonneg (B τ - B (τ + δ))) (sqrt_nonneg δ)
    --> this : √δ ^ 2 * (√(B τ - B (τ + δ)) - √δ) ^ 2 ≤ (√(B τ - B (τ + δ)) ^ 2 - √δ ^ 2) ^ 2
    rw [s1, s2] at this; /-> this : δ * (√(B τ - B (τ + δ)) - √δ) ^ 2 ≤ (B τ - B (τ + δ) - δ) ^ 2 -/ exact this.trans_eq (by rw [Δ]; /-> ⊢ (δ + ε * v - l * u - δ) ^ 2 = (ε * v - l * u) ^ 2 -/ ring)
  rw [sub_sq, s1, s2] at z
  --> z : δ * (B τ - B (τ + δ) - 2 * √(B τ - B (τ + δ)) * √δ + δ) ≤ (ε * v - l * u) ^ 2
  refine le_of_mul_le_mul_left ?_ δ0
  --> ⊢ δ * (… - …) ≤ δ * (√(B τ - B (τ + δ)) * √δ)
  simp only [hu]
  --> ⊢ δ * (… - l ^ 2 * (k τ + u) - …) ≤ δ * (√(B τ - B (τ + δ)) * √δ)
  linarith only [z, sq_nonneg (ε * v + l * u), mul_le_mul_of_nonneg_left v2 e2.le, mul_le_mul_of_nonneg_left u1 (mul_nonneg (sq_nonneg l) u0)]

/-- An odd increasing function has a positive mean in a positive field. -/
lemma mean_pos {h x b : ℝ} (t0 : 0 ≤ t) (mono : Monotone f) (odd : ∀ x, f (-x) = -f x) (i : Integrable f (Gs h t))
    (x0 : 0 ≤ x) (xh : x ≤ h) (b0 : 0 ≤ b) (bh : √t * b ≤ h) : b * pdf b * f x ≤ ∫ x, f x ∂Gs h t := by
  have a := (HI.mk i rfl).comp (Gs_mp h t0)
  --> a : HI G1 (fun x => f (h + √t * x)) (∫ (x : ℝ), f x ∂Gs h t)
  have c := a.add (a.comp (T := fun g => -g) (ν := G1) ⟨by fun_prop, by simp [gaussianReal_map_neg]⟩)
  --> c : HI G1 (fun x => f (h + √t * x) + f (h + √t * -x)) (∫ (x : ℝ), f x ∂Gs h t + ∫ (x : ℝ), f x ∂Gs h t)
  have z : f 0 = 0 := by have := odd 0; rw [neg_zero] at this; /-> this : f 0 = -f 0 -/ linarith
  have := (hi_box (a := -b) (b := b) (by linarith) (pdf b * f x)).le ⟨integrable_G1 c.1, (int_G1 _).symm.trans c.2⟩ fun g => by
    --> g : ℝ
    --> ⊢ (Set.Icc (-b) b).indicator (fun x_1 => pdf b * f x) g ≤ pdf g * (f (h + √t * g) + f (h + √t * -g))
    simp only [Set.indicator, Set.mem_Icc, ← abs_le]; split_ifs with k
    --> k : |g| ≤ b  ⊢ pdf b * f x ≤ pdf g * (f (h + √t * g) + f (h + √t * -g))
    · refine mul_le_mul ?_ ?_ (z ▸ mono x0) (pdf_pos _).le
      --> ⊢ pdf b ≤ pdf g
      · unfold pdf; gcongr 4; /-> ⊢ g ^ 2 ≤ b ^ 2 -/ exact sq_le' k
      --> ⊢ f x ≤ f (h + √t * g) + f (h + √t * -g)
      have k := abs_le.1 (abs_mul_le' (abs_of_nonneg (sqrt_nonneg t)).le k)
      --> k : -(√t * b) ≤ √t * g ∧ √t * g ≤ √t * b
      rcases le_total 0 (√t * g) with s | s
      --> s : 0 ≤ √t * g
      · linarith [mono (a := x) (b := h + √t * g) (by linarith), mono (a := 0) (b := h + √t * -g) (by linarith [k.2])]
      --> s : √t * g ≤ 0
      · linarith [mono (a := x) (b := h + √t * -g) (by linarith), mono (a := 0) (b := h + √t * g) (by linarith [k.1])]
    --> k : ¬|g| ≤ b  ⊢ 0 ≤ pdf g * (f (h + √t * g) + f (h + √t * -g))
    · exact mul_nonneg (pdf_pos _).le (by linarith [mono (a := -(h + √t * g)) (b := h + √t * -g) (by linarith), odd (h + √t * g)])
  --> this : (b - -b) * (pdf b * f x) ≤ ∫ (x : ℝ), f x ∂Gs h t + ∫ (x : ℝ), f x ∂Gs h t
  linarith

namespace Slab
variable {A e s0 s1 x0 P : ℝ} {Φ ρ : ℝ → ℝ → ℝ} {γ Γ J J' : ℝ → ℝ} {κ : ℝ} {W : ℝ → ℝ} (h : Slab A e κ W Φ ρ γ Γ J J' s0 s1)
include h

theorem startU {x1 : ℝ} (I : InvU A e s0 (Φ s0) (ρ s0) (γ s0) (J s0) (W s0)) (nν : Near A e s0 (W s0) (ρ s0) (Gs x0 (1 - rr s0 ^ 2)))
    (hx : |x1| ≤ x0) (hP : ∫ x, Φ s0 x ∂Gs x0 (1 - rr s0 ^ 2) + J s0 + 2200 * e ^ 2 < P) :
    ∀ᶠ N : ℕ in atTop, gs x1 N ≤ N * P := by
  have hs : s0 ∈ Set.Icc s0 s1 := ⟨le_rfl, h.le⟩
  have n := h.now s0 hs
  --> n : Now A e κ Φ ρ γ Γ J' s0
  have q0 : 0 ≤ 1 - rr s0 ^ 2 := by nlinarith [rr_pos s0, rr_lt h.pos]
  obtain ⟨E, c, h1, h2, h3, h4, h5⟩ := I
  --> E : ℝ → ℝ;  c : ℝ;  h1 : Lip (rexp (5 * (1024 - s0))) E;  h2 : Cl A s0 (2 * e * (1024 - s0)) E
  --> h3 : ∀ (x : ℝ), |E x| ≤ e * rr s0
  --> h4 : Up (1 - rr s0 ^ 2) (γ s0) fun x => Φ s0 x + c + log (1 + γ s0 * E x) / γ s0
  --> h5 : c + ∫ (x : ℝ), ρ s0 x * E x ≤ J s0 + e ^ 2 * (2100 - 2 * s0 - 2048 * W s0)
  have i := (((hi _ _ ((h.lipΦ hs).mom (Gs_mom x0 _))).addc c).add (hi _ _ (h2.bm.mom' _))).comp (Gs_mp x0 q0)
  --> i : HI G1 (fun x => Φ s0 (x0 + √(1 - rr s0 ^ 2) * x) + c + E (x0 + √(1 - rr s0 ^ 2) * x)) (∫ (x : ℝ), Φ s0 x ∂Gs x0 (1 - rr s0 ^ 2) + c + ∫ (x : ℝ), E x ∂Gs x0 (1 - rr s0 ^ 2))
  refine (h4.mono (ψ := fun x => Φ s0 x + c + E x) n.γ0 fun x => ?_).final n.γ0 q0 hx i.1 ?_
  --> x : ℝ  ⊢ Φ s0 x + c + log (1 + γ s0 * E x) / γ s0 ≤ Φ s0 x + c + E x
  · rw [add_le_add_iff_left, div_le_iff₀ n.γ0]
    --> ⊢ log (1 + γ s0 * E x) ≤ E x * γ s0
    linarith [log_le_sub_one_of_pos (one_half_pos.trans (half_le n.γ0 (rr_pos _) n.γ1 h.e1 (h3 x)))]
  --> ⊢ ∫ (g : ℝ), Φ s0 (x0 + √(1 - rr s0 ^ 2) * g) + c + E (x0 + √(1 - rr s0 ^ 2) * g) ∂G1 < P
  · rw [i.2]; linarith [(abs_le.1 (nν.le (h.bN _ hs).2 h.e0 (h.le.trans h.top) h2)).2, sq_nonneg e, mul_nonneg (sq_nonneg e) h.pos.le,
      mul_nonneg (sq_nonneg e) (h.bN _ hs).1]

theorem startL {x1 q ε t x b : ℝ} (I : InvL A e s0 (Φ s0) (Dx Φ s0) (ρ s0) (Γ s0) (J s0) (W s0)) (hq : q = 1 - rr s0 ^ 2)
    (nν : Near A e s0 (W s0) (ρ s0) (Gs x0 q)) (hψ : |(∫ x, ρ s0 x * (1 - Dx Φ s0 x ^ 2)) - rr s0 ^ 2| ≤ e / 10)
    (hε : max (5 / 2 * e + 11 / 10 * (e / rr s0)) (e / rr s0 + e / √q) ≤ ε) (εt : 12 * ε ≤ t) (tq : t ≤ q) (εl : -1024 ≤ log (ε ^ 2)) (εΓ : ε ≤ Γ s0)
    (hx0 : 0 ≤ x) (hx : x ≤ x0) (b0 : 0 ≤ b) (hb : √q * b ≤ x0)
    (hm : √(2 * t) + e + x0 / rr s0 / 10 ^ 8 ≤ b * pdf b * Dx Φ s0 x)
    (hP : P < ∫ x, Φ s0 x ∂Gs x0 q + J s0 - ε ^ 2 * (810 + (Γ s0 + ε) * (1030 + 16 / t)) - |x1 - x0| * (e + 2 / rr s0 * x0)) :
    ∀ᶠ N : ℕ in atTop, N * P < gs x1 N := by
  have hs : s0 ∈ Set.Icc s0 s1 := ⟨le_rfl, h.le⟩
  have n := h.now s0 hs; have r0 := rr_pos s0; have r1 := rr_lt h.pos; have e0 := h.e0; have top := h.le.trans h.top
  --> n : Now A e κ Φ ρ γ Γ J' s0;  r0 : 0 < rr s0;  r1 : rr s0 < 1;  e0 : 0 < e;  top : s0 ≤ 1024
  have q0 : 0 < q := by nlinarith only [hq, r0, r1]
  have q1 : q ≤ 1 := by nlinarith only [hq]
  have sq0 := sqrt_pos.2 q0
  --> sq0 : 0 < √q
  obtain ⟨hε, hε'⟩ := max_le_iff.1 hε
  --> hε : 5 / 2 * e + 11 / 10 * (e / rr s0) ≤ ε;  hε' : e / rr s0 + e / √q ≤ ε
  have er : e ≤ e / rr s0 := le_div_self e0.le r0 r1.le
  have eq : 0 < e / √q := by positivity
  have ε0 : 0 < ε := by linarith
  have eε : (18 / 5 * e) ^ 2 ≤ ε ^ 2 := by gcongr; /-> ⊢ 18 / 5 * e ≤ ε -/ linarith
  have es := mul_nonneg (sq_nonneg e) h.pos.le
  --> es : 0 ≤ e ^ 2 * s0
  have mν := Gs_mom x0 q; have mp := Gs_mp x0 q0.le
  --> mν : Mom (Gs x0 q) fun x => x;  mp : MeasurePreserving (fun g => x0 + √q * g) G1 (Gs x0 q)
  obtain ⟨M, Q, hM, Q0, hD, hL⟩ := I _ inferInstance mν nν
  --> M : ℝ → ℝ;  Q : ℝ;  hM : BM M 1;  Q0 : 0 ≤ Q
  --> hD : ∫ (x : ℝ), (M x - Dx Φ s0 x) ^ 2 ∂Gs x0 q + Q / 2 ≤ e ^ 2 * (1200 - s0) / 1200
  --> hL : Low (Gs x0 q) M (∫ (x : ℝ), M x ^ 2 ∂Gs x0 q - 9 * e ^ 2) (∫ (x : ℝ), Φ s0 x - x * M x ∂Gs x0 q + J s0 + Γ s0 * (1 - rr s0 ^ 2 - ∫ (x : ℝ), M x ^ 2 ∂Gs x0 q) / 2 - 4 * Q - 10 * e ^ 2 * (1030 - s0))
  have bm := h.bm hs; have bx := h.bmx hs; have bD := hM.sub bm
  --> bm : BM (Dx Φ s0) 2;  bx : BM (Dx (Dx Φ) s0) (2 / rr s0);  bD : BM (fun x => M x - Dx Φ s0 x) (1 + 2)
  have i {f B} (k : BM f B) := hi _ _ (k.mom' (Gs x0 q))
  --> i : ∀ {f : ℝ → ℝ} {B : ℝ}, BM f B → HI (Gs x0 q) f (∫ (x : ℝ), f x ∂Gs x0 q)
  have Q2 : Q ≤ 2 * e ^ 2 := by linarith only [hD, es, show 0 ≤ ∫ x, (M x - Dx Φ s0 x) ^ 2 ∂Gs x0 q by positivity]
  replace hD : ∫ x, (M x - Dx Φ s0 x) ^ 2 ∂Gs x0 q ≤ e ^ 2 := by linarith only [hD, es, Q0]
  have cs {f : ℝ → ℝ} {c : ℝ} (m : Mom (Gs x0 q) f) (c0 : 0 ≤ c) (k : ∫ x, f x ^ 2 ∂Gs x0 q ≤ c ^ 2) :
      |∫ x, f x * (M x - Dx Φ s0 x) ∂Gs x0 q| ≤ c * e :=
    abs_le_of_sq_le_sq ((cauchy m (bD.mom' _)).trans (by rw [mul_pow]; gcongr)) (by positivity)
  have n2 := nν.le (h.bN _ hs).2 e0 top (Cl.inner h.hA bx.sq (by simp [n.ev2]) fun x hx => by simp [(n.out x hx).2.2.1])
  --> n2 : |∫ (x : ℝ), Dx (Dx Φ) s0 x ^ 2 ∂Gs x0 q - ∫ (x : ℝ), ρ s0 x * Dx (Dx Φ) s0 x ^ 2| ≤ e * (100 * rr s0 * (2 / rr s0) ^ 2) / 1000
  have n1 := nν.le (h.bN _ hs).2 e0 top (Cl.inner h.hA bx n.ev2 fun x hx => (n.out x hx).2.2.1)
  --> n1 : |∫ (x : ℝ), Dx (Dx Φ) s0 x ∂Gs x0 q - ∫ (x : ℝ), ρ s0 x * Dx (Dx Φ) s0 x| ≤ e * (100 * rr s0 * (2 / rr s0)) / 1000
  have n0 := abs_le.1 (nν.le (h.bN _ hs).2 e0 top (Cl.inner h.hA ((BM.const 1).sub bm.sq) (by simp [n.odd]) fun x hx => by simp [(n.out x hx).2.1]))
  --> n0 : -(e * (100 * rr s0 * (|1| + 2 ^ 2)) / 1000) ≤ ∫ (x : ℝ), 1 - Dx Φ s0 x ^ 2 ∂Gs x0 q - ∫ (x : ℝ), ρ s0 x * (1 - Dx Φ s0 x ^ 2) ∧ ∫ (x : ℝ), 1 - Dx Φ s0 x ^ 2 ∂Gs x0 q - ∫ (x : ℝ), ρ s0 x * (1 - Dx Φ s0 x ^ 2) ≤ e * (100 * rr s0 * (|1| + 2 ^ 2)) / 1000
  replace n2 : |∫ x, Dx (Dx Φ) s0 x ^ 2 ∂Gs x0 q - 1| ≤ e / rr s0 :=
    (abs_sub_le _ _ _).trans ((add_le_add n2 ((le_div_iff₀' r0).2 n.q2)).trans (by field_simp; norm_num))
  replace n1 : |∫ x, Dx (Dx Φ) s0 x ∂Gs x0 q - Γ s0| ≤ e / rr s0 :=
    (abs_sub_le _ _ _).trans ((add_le_add n1 ((le_div_iff₀' r0).2 n.q1)).trans (by field_simp; /-> ⊢ 100 * rr s0 * 2 ^ 2 + 1000 ≤ 2 * 1000 -/ linarith only [r1]))
  have ha : |∫ x, M x ^ 2 ∂Gs x0 q - q| ≤ ε := by
    have a := cs ((hM.add bm).mom' _) (by norm_num) ((le_abs_self _).trans (abs_int_le (hM.add bm).sq.2))
    --> a : |∫ (x : ℝ), (M x + Dx Φ s0 x) * (M x - Dx Φ s0 x) ∂Gs x0 q| ≤ (1 + 2) * e
    rw [(((i hM.sq).sub (i bm.sq)).congr (fun _ => by ring) rfl).2] at a
    --> a : |∫ (x : ℝ), M x ^ 2 ∂Gs x0 q - ∫ (x : ℝ), Dx Φ s0 x ^ 2 ∂Gs x0 q| ≤ (1 + 2) * e
    rw [((HI.const 1).sub (i bm.sq)).2, abs_one] at n0
    --> n0 : -(e * (100 * rr s0 * (1 + 2 ^ 2)) / 1000) ≤ 1 - ∫ (x : ℝ), Dx Φ s0 x ^ 2 ∂Gs x0 q - … ∧ 1 - ∫ (x : ℝ), Dx Φ s0 x ^ 2 ∂Gs x0 q - … ≤ e * (100 * rr s0 * (1 + 2 ^ 2)) / 1000
    rw [abs_le] at a hψ ⊢
    --> hψ : -(e / 10) ≤ … ∧ (∫ (x : ℝ), ρ s0 x * (1 - Dx Φ s0 x ^ 2)) - rr s0 ^ 2 ≤ e / 10
    --> a : -((1 + 2) * e) ≤ … ∧ ∫ (x : ℝ), M x ^ 2 ∂Gs x0 q - ∫ (x : ℝ), Dx Φ s0 x ^ 2 ∂Gs x0 q ≤ (1 + 2) * e
    --> ⊢ -ε ≤ ∫ (x : ℝ), M x ^ 2 ∂Gs x0 q - q ∧ ∫ (x : ℝ), M x ^ 2 ∂Gs x0 q - q ≤ ε
    constructor <;> linarith only [a.1, a.2, n0.1, n0.2, hψ.1, hψ.2, hq, er, eq, hε, e0, mul_le_mul_of_nonneg_left r1.le e0.le]
  obtain ⟨α, hα⟩ : ∃ α, ∫ x, (x - x0) * M x ∂Gs x0 q = α * q := ⟨_, (div_mul_cancel₀ _ q0.ne').symm⟩
  have my := mν.sub (.const x0)
  --> my : Mom (Gs x0 q) fun x => x - x0
  have αΓ : |α - Γ s0| ≤ ε := by
    have a := cs my sq0.le (by rw [← int_comp mp (by fun_prop)]; /-> ⊢ ∫ (x : ℝ), (x0 + √q * x - x0) ^ 2 ∂G1 ≤ √q ^ 2 -/ simp [mul_pow, integral_const_mul, hi_sq.2])
    --> a : |∫ (x : ℝ), (x - x0) * (M x - Dx Φ s0 x) ∂Gs x0 q| ≤ √q * e
    have st := stein (fun g => (h.sΦ.dx.hx s0 _).comp g (((hasDerivAt_id' g).const_mul √q).const_add x0))
      (bm.mom _ mp.measurable) ((bx.mom _ mp.measurable).mul (.const _))
    --> st : ∫ (x : ℝ), x * (Dx Φ s0 ∘ fun x => x0 + √q * x) x ∂G1 = ∫ (x : ℝ), Dx (Dx Φ) s0 (x0 + √q * x) * (√q * 1) ∂G1
    rw [integral_mul_const, int_comp mp bx.1] at st
    --> st : ∫ (x : ℝ), x * (Dx Φ s0 ∘ fun x => x0 + √q * x) x ∂G1 = (∫ (x : ℝ), Dx (Dx Φ) s0 x ∂Gs x0 q) * (√q * 1)
    rw [(((hi _ _ (my.mul (hM.mom' _))).sub (hi _ _ (my.mul (bm.mom' _)))).congr (fun _ => by ring) rfl).2, hα,
      ← int_comp mp (my.mul (bm.mom' _)).1] at a
    --> a : |α * q - ∫ (x : ℝ), (x0 + √q * x - x0) * Dx Φ s0 (x0 + √q * x) ∂G1| ≤ √q * e
    simp only [add_sub_cancel_left, mul_assoc, integral_const_mul, Function.comp] at a st
    --> st : ∫ (x : ℝ), x * Dx Φ s0 (x0 + √q * x) ∂G1 = (∫ (x : ℝ), Dx (Dx Φ) s0 x ∂Gs x0 q) * (√q * 1)
    --> a : |α * q - √q * ∫ (a : ℝ), a * Dx Φ s0 (x0 + √q * a) ∂G1| ≤ √q * e
    have : |α - ∫ x, Dx (Dx Φ) s0 x ∂Gs x0 q| ≤ e / √q := by
      nth_rw 1 [st, ← sq_sqrt q0.le] at a
      --> a : |α * √q ^ 2 - √q * ((∫ (x : ℝ), Dx (Dx Φ) s0 x ∂Gs x0 q) * (√q * 1))| ≤ √q * e
      refine le_of_mul_le_mul_left ?_ (abs_pos.2 (pow_pos sq0 2).ne')
      --> ⊢ |√q ^ 2| * |α - ∫ (x : ℝ), Dx (Dx Φ) s0 x ∂Gs x0 q| ≤ |√q ^ 2| * (e / √q)
      rw [← abs_mul]; refine le_trans (le_of_eq (by congr 1; ring)) (a.trans_eq ?_)
      --> ⊢ √q * e = |√q ^ 2| * (e / √q)
      rw [abs_sq]; /-> ⊢ √q * e = √q ^ 2 * (e / √q) -/ field_simp
    linarith only [abs_sub_le α (∫ x, Dx (Dx Φ) s0 x ∂Gs x0 q) (Γ s0), this, n1, hε']
  have mean : √(2 * t) ≤ ∫ x, M x ∂Gs x0 q := by
    have a := cs (Mom.const 1) zero_le_one (by simp)
    --> a : |∫ (x : ℝ), 1 * (M x - Dx Φ s0 x) ∂Gs x0 q| ≤ 1 * e
    simp only [one_mul, ((i hM).sub (i bm)).2] at a
    --> a : |∫ (x : ℝ), M x ∂Gs x0 q - ∫ (x : ℝ), Dx Φ s0 x ∂Gs x0 q| ≤ e
    have j := (i bm).add ((hi _ _ mν).mul (1 / rr s0 / 10 ^ 8))
    --> j : HI (Gs x0 q) (fun x => Dx Φ s0 x + 1 / rr s0 / 10 ^ 8 * x) (∫ (x : ℝ), Dx Φ s0 x ∂Gs x0 q + 1 / rr s0 / 10 ^ 8 * ∫ (x : ℝ), x ∂Gs x0 q)
    have := mean_pos q0.le (monotone_of_hasDerivAt_nonneg (fun x => (h.sΦ.dx.hx s0 x).fun_add ((hasDerivAt_id' x).const_mul (1 / rr s0 / 10 ^ 8)))
      fun x => by simp only [Pi.zero_apply]; field_simp; linarith only [n.cvx x]) (fun x => by simp only [n.odd]; ring) j.1 hx0 hx b0 hb
    --> this : b * pdf b * (Dx Φ s0 x + 1 / rr s0 / 10 ^ 8 * x) ≤ ∫ (x : ℝ), Dx Φ s0 x + 1 / rr s0 / 10 ^ 8 * x ∂Gs x0 q
    rw [j.2, integral_id_gaussianReal] at this
    --> this : b * pdf b * (Dx Φ s0 x + 1 / rr s0 / 10 ^ 8 * x) ≤ ∫ (x : ℝ), Dx Φ s0 x ∂Gs x0 q + 1 / rr s0 / 10 ^ 8 * x0
    have p := pdf_pos b
    --> p : 0 < pdf b
    linarith only [this, hm, (abs_le.1 a).1, show 0 ≤ b * pdf b * (1 / rr s0 / 10 ^ 8 * x) by positivity,
      show x0 / rr s0 = 1 / rr s0 * x0 by ring]
  have mean' : |∫ x, M x ∂Gs x0 q| ≤ e + 2 / rr s0 * x0 := by
    have a := cs (Mom.const 1) zero_le_one (by simp)
    --> a : |∫ (x : ℝ), 1 * (M x - Dx Φ s0 x) ∂Gs x0 q| ≤ 1 * e
    simp only [one_mul, ((i hM).sub (i bm)).2] at a
    --> a : |∫ (x : ℝ), M x ∂Gs x0 q - ∫ (x : ℝ), Dx Φ s0 x ∂Gs x0 q| ≤ e
    have z := int_neg fun g => Dx Φ s0 (√q * g)
    --> z : ∫ (g : ℝ), Dx Φ s0 (√q * -g) ∂G1 = ∫ (g : ℝ), Dx Φ s0 (√q * g) ∂G1
    simp only [mul_neg, n.odd, integral_neg, neg_eq_self] at z
    --> z : ∫ (a : ℝ), Dx Φ s0 (√q * a) ∂G1 = 0
    have c := (((i bm).comp mp).sub ⟨(bm.mom G1 (f := fun g => √q * g) (by fun_prop)).int, z⟩).abs_le (.const (2 / rr s0 * x0)) fun g => by
      --> g : ℝ  ⊢ |Dx Φ s0 (x0 + √q * g) - Dx Φ s0 (√q * g)| ≤ 2 / rr s0 * x0
      simpa [abs_of_nonneg (hx0.trans hx)] using tay1 (a := √q * g) (b := x0 + √q * g) (h.sΦ.dx.hx s0) fun x _ => bx.2 x
    --> c : |∫ (x : ℝ), Dx Φ s0 x ∂Gs x0 q - 0| ≤ 2 / rr s0 * x0
    rw [sub_zero] at c; /-> c : |∫ (x : ℝ), Dx Φ s0 x ∂Gs x0 q| ≤ 2 / rr s0 * x0 -/ linarith only [a, c, abs_sub_abs_le_abs_sub (∫ x, M x ∂Gs x0 q) (∫ x, Dx Φ s0 x ∂Gs x0 q)]
  have t0 : 0 < t := by linarith
  refine (schedule hM q1 ε0 εt tq εl (by linarith only [(abs_le.1 αΓ).1, εΓ]) hα ha (fun τ τ0 τ1 => max_le ?_ ?_)
    (hL.mono (by linarith only [eε, sq_nonneg e]) le_rfl)).final (hP.trans_le ?_)
  --> τ : ℝ;  τ0 : 0 < τ;  τ1 : τ ≤ q  ⊢ 2 * t ≤ ∫ (x : ℝ), Hs τ M x ^ 2 ∂Gs x0 (q - τ)
  · refine le_trans ?_ (sq_int_le ((hM.Hs τ).mom' _))
    --> ⊢ 2 * t ≤ (∫ (x : ℝ), Hs τ M x ∂Gs x0 (q - τ)) ^ 2
    rw [(hM.Gs x0 (sub_nonneg.2 τ1) τ0.le).2, sub_add_cancel]; /-> ⊢ 2 * t ≤ (∫ (x : ℝ), M x ∂Gs x0 q) ^ 2 -/ exact (sqrt_le_iff.1 mean).2
  --> τ : ℝ;  τ0 : 0 < τ;  τ1 : τ ≤ q
  --> ⊢ ∫ (x : ℝ), M x ^ 2 ∂Gs x0 q - τ - ε * √τ - ε ^ 2 ≤ ∫ (x : ℝ), Hs τ M x ^ 2 ∂Gs x0 (q - τ)
  · have s := sqrt_pos.2 τ0
    --> s : 0 < √τ
    have v := var_heat (h.sΦ.dx.hx s0) (h.sΦ.dx.dx.cont s0) bm bx hM x0 (sub_nonneg.2 τ1) τ0.le (div_pos e0 s)
    --> v : ∫ (x : ℝ), M x ^ 2 ∂Gs x0 (q - τ + τ) - ∫ (x : ℝ), Hs τ M x ^ 2 ∂Gs x0 (q - τ) ≤ (1 + e / √τ) * τ * ∫ (x : ℝ), Dx (Dx Φ) s0 x ^ 2 ∂Gs x0 (q - τ + τ) + (1 + (e / √τ)⁻¹) * ∫ (x : ℝ), (M x - Dx Φ s0 x) ^ 2 ∂Gs x0 (q - τ + τ)
    rw [sub_add_cancel] at v
    --> v : ∫ (x : ℝ), M x ^ 2 ∂Gs x0 q - … ≤ (1 + e / √τ) * τ * ∫ (x : ℝ), Dx (Dx Φ) s0 x ^ 2 ∂Gs x0 q + (1 + (e / √τ)⁻¹) * ∫ (x : ℝ), (M x - Dx Φ s0 x) ^ 2 ∂Gs x0 q
    have v := v.trans (add_le_add (mul_le_mul_of_nonneg_left (sub_le_iff_le_add.1 (abs_le.1 n2).2) (by positivity))
      (mul_le_mul_of_nonneg_left hD (by positivity)))
    --> v : … ≤ (1 + e / √τ) * τ * (e / rr s0 + 1) + (1 + (e / √τ)⁻¹) * e ^ 2
    have s2 := sq_sqrt τ0.le
    --> s2 : √τ ^ 2 = τ
    have s1 : τ ≤ √τ := le_sqrt_of_sq_le (by nlinarith only [τ0, τ1, q1])
    rw [show (1 + e / √τ) * τ = τ + e * √τ by field_simp; /-> ⊢ (√τ + e) * τ = √τ * (τ + e * √τ) -/ linear_combination (-e) * s2,
      show (1 + (e / √τ)⁻¹) * e ^ 2 = e ^ 2 + e * √τ by field_simp] at v
    --> v : … ≤ (τ + e * √τ) * (e / rr s0 + 1) + (e ^ 2 + e * √τ)
    have k : 0 ≤ e / rr s0 := by positivity
    linarith only [v, eε, sq_nonneg e, mul_le_mul_of_nonneg_left s1 k, mul_le_mul_of_nonneg_left h.e1 (mul_nonneg k s.le),
      mul_le_mul_of_nonneg_left (show 2 * e + 11 / 10 * (e / rr s0) ≤ ε by linarith) s.le, mul_nonneg k s.le]
  --> ⊢ ∫ (x : ℝ), Φ s0 x ∂Gs x0 q + J s0 - ε ^ 2 * (810 + (Γ s0 + ε) * (1030 + 16 / t)) - |x1 - x0| * (e + 2 / rr s0 * x0) ≤ x1 * Hs q M x0 + (∫ (x : ℝ), Φ s0 x - x * M x ∂Gs x0 q + J s0 + Γ s0 * (1 - rr s0 ^ 2 - ∫ (x : ℝ), M x ^ 2 ∂Gs x0 q) / 2 - 4 * Q - 10 * e ^ 2 * (1030 - s0) + α * ((∫ (x : ℝ), M x ^ 2 ∂Gs x0 q + q) / 2 - ε ^ 2 * (1030 + 16 / t)))
  rw [show Hs q M x0 = _ from int_comp mp hM.1, (((hi _ _ ((h.lipΦ hs).mom mν)).sub
    ((hi _ _ (my.mul (hM.mom' _))).add ((i hM).mul x0))).congr (g := fun x => Φ s0 x - x * M x) (fun _ => by ring) rfl).2, hα, ← hq]
  --> ⊢ … ≤ x1 * ∫ (x : ℝ), M x ∂Gs x0 q + (∫ (x : ℝ), Φ s0 x ∂Gs x0 q - (α * q + x0 * ∫ (x : ℝ), M x ∂Gs x0 q) + J s0 + Γ s0 * (q - ∫ (x : ℝ), M x ^ 2 ∂Gs x0 q) / 2 - 4 * Q - 10 * e ^ 2 * (1030 - s0) + …)
  have α3 : α ≤ Γ s0 + ε := by linarith only [(abs_le.1 αΓ).2]
  linarith only [(abs_le.1 (abs_mul_le' (le_refl |x1 - x0|) mean')).1, (abs_le.1 (abs_mul_le' αΓ ha)).1,
    mul_le_mul_of_nonneg_left α3 (show 0 ≤ ε ^ 2 * (1030 + 16 / t) by positivity), eε, es, sq_nonneg e, Q2]

end Slab
end SK
end

/-! ## Polynomials are controlled by their values at Chebyshev nodes -/
noncomputable section
namespace SK
open Real Finset
open Polynomial (derivative)
open Polynomial.Chebyshev (T U)
open scoped Polynomial

def Pol (n : ℕ) (f : ℝ → ℝ) : Prop := ∃ p : ℝ[X], p.natDegree ≤ n ∧ ∀ x, f x = p.eval x

section Pol
variable {n m N : ℕ} {f g : ℝ → ℝ}
lemma Pol.const (c : ℝ) : Pol n fun _ => c := ⟨.C c, by simp⟩
lemma Pol.id : Pol 1 fun x => x := ⟨.X, by simp⟩
lemma Pol.mono (h : Pol n f) (k : n ≤ m) : Pol m f := h.imp fun _ h => ⟨h.1.trans k, h.2⟩
lemma Pol.add : Pol n f → Pol n g → Pol n fun x => f x + g x
  | ⟨p, a, b⟩, ⟨q, c, d⟩ => ⟨p + q, Polynomial.natDegree_add_le_of_degree_le a c, by simp [b, d]⟩
lemma Pol.sub : Pol n f → Pol n g → Pol n fun x => f x - g x
  | ⟨p, a, b⟩, ⟨q, c, d⟩ => ⟨p - q, (Polynomial.natDegree_sub_le _ _).trans (max_le a c), by simp [b, d]⟩
lemma Pol.mul : Pol n f → Pol m g → Pol (n + m) fun x => f x * g x
  | ⟨p, a, b⟩, ⟨q, c, d⟩ => ⟨p * q, Polynomial.natDegree_mul_le_of_le a c, by simp [b, d]⟩
lemma Pol.mulc (h : Pol n f) (c : ℝ) : Pol n fun x => f x * c := h.mul (m := 0) (.const c)
lemma Pol.cmul (h : Pol n f) (c : ℝ) : Pol n fun x => c * f x := by simpa only [mul_comm] using h.mulc c
lemma Pol.div (h : Pol n f) (c : ℝ) : Pol n fun x => f x / c := h.mulc c⁻¹
lemma Pol.pow (h : Pol n f) (k : ℕ) : Pol (n * k) fun x => f x ^ k := by
  induction k with
  | zero => simpa using Pol.const 1
  | succ k ih => exact ih.mul h
lemma Pol.sum {f : ℕ → ℝ → ℝ} (h : ∀ i < m, Pol n (f i)) : Pol n fun x => ∑ i ∈ range m, f i x := by
  induction m with
  | zero => simpa using Pol.const 0
  | succ k ih => simpa only [sum_range_succ] using (ih fun i hi => h i (by omega)).add (h k (by omega))

def TC (k : ℕ) (x : ℝ) : ℝ := (T ℝ k).eval x
lemma Pol.TC (k : ℕ) : Pol k (TC k) := ⟨T ℝ k, by simp, fun _ => rfl⟩
lemma TC_cos (k : ℕ) (θ : ℝ) : TC k (cos θ) = cos (k * θ) := by simp [TC]
lemma TC_one (k : ℕ) : TC k 1 = 1 := by simp [TC]
lemma TC_neg (k : ℕ) : TC k (-1) = (-1) ^ k := by rw [← cos_pi, TC_cos, cos_nat_mul_pi, cos_pi]
lemma TC_le (k : ℕ) {x : ℝ} (h : |x| ≤ 1) : |TC k x| ≤ 1 := Polynomial.Chebyshev.abs_eval_T_real_le_one _ h

lemma Pol.expand (h : Pol n f) (k : n < N) : ∃ c : ℕ → ℝ, f = fun x => ∑ k ∈ range N, c k * SK.TC k x := by
  obtain ⟨p, a, b⟩ := h
  --> p : ℝ[X];  a : p.natDegree ≤ n;  b : ∀ (x : ℝ), f x = Polynomial.eval x p
  have m : p ∈ Polynomial.degreeLT ℝ N := Polynomial.mem_degreeLT.2 (Polynomial.degree_le_natDegree.trans_lt (by exact_mod_cast a.trans_lt k))
  rw [← Polynomial.Sequence.span_degreeLT (Polynomial.Chebyshev.chebyshevTsequence ℝ) (by simp),
    show Set.Iio N = range N by simp, Submodule.mem_span_image_finset_iff_exists_fun'] at m
  --> m : ∃ c, ∑ i ∈ range N, c i • ↑(Polynomial.Chebyshev.chebyshevTsequence ℝ) i = p
  obtain ⟨c, rfl⟩ := m
  --> c : ℕ → ℝ;  a : (∑ i ∈ range N, c i • ↑(Polynomial.Chebyshev.chebyshevTsequence ℝ) i).natDegree ≤ n
  --> b : ∀ (x : ℝ), f x = Polynomial.eval x (∑ i ∈ range N, c i • ↑(Polynomial.Chebyshev.chebyshevTsequence ℝ) i)
  exact ⟨c, funext fun x => by simp [b, Polynomial.eval_finsetSum, SK.TC, Polynomial.Chebyshev.chebyshevTsequence]⟩

def th (N i : ℕ) : ℝ := (4 * i + 1) * π / (2 * N)
def nd (N i : ℕ) : ℝ := cos (th N i)

lemma sum_cos {k : ℤ} (h : |k| < 2 * N) : ∑ i ∈ range N, cos (k * th N i) = if k = 0 then (N : ℝ) else 0 := by
  split_ifs with k0; /-> k0 : k = 0  ⊢ ∑ i ∈ range N, cos (↑k * th N i) = ↑N -/ · simp [k0]
  --> k0 : ¬k = 0  ⊢ ∑ i ∈ range N, cos (↑k * th N i) = 0
  wlog p : 0 < k generalizing k
  --> this : ∀ {k : ℤ}, |k| < 2 * ↑N → ¬k = 0 → 0 < k → ∑ i ∈ range N, cos (↑k * th N i) = 0;  p : ¬0 < k
  · simpa using this (k := -k) (by simpa) (by simpa) (by omega)
  --> p : 0 < k
  rw [abs_of_pos p] at h
  --> h : k < 2 * ↑N
  have N0 : (N : ℝ) ≠ 0 := by norm_cast; /-> ⊢ ¬N = 0 -/ omega
  by_cases e : k = N
  --> e : k = ↑N
  · exact sum_eq_zero fun i _ => cos_eq_zero_iff.2 ⟨2 * i, by rw [e, th]; push_cast; field_simp; /-> i : ℕ;  x✝ : i ∈ range N  ⊢ 4 * ↑i + 1 = ↑i * 2 ^ 2 + 1 -/ ring⟩
  --> e : ¬k = ↑N
  have s : sin (k * π / N) ≠ 0 := sin_ne_zero_iff.2 fun j hj => by
    --> j : ℤ;  hj : ↑j * π = ↑k * π / ↑N  ⊢ False
    field_simp at hj; norm_cast at hj
    --> hj : j * ↑N = k
    rcases lt_trichotomy j 1 with c | rfl | c
    --> c : j < 1
    exacts [by nlinarith, by omega, by nlinarith]
  refine mul_left_cancel₀ (mul_ne_zero two_ne_zero s) ?_
  --> ⊢ 2 * sin (↑k * π / ↑N) * ∑ i ∈ range N, cos (↑k * th N i) = 2 * sin (↑k * π / ↑N) * 0
  have := sum_range_sub (fun i => sin (k * th N i - k * π / N)) N
  --> this : ∑ i ∈ range N, (sin (↑k * th N (i + 1) - ↑k * π / ↑N) - sin (↑k * th N i - ↑k * π / ↑N)) = sin (↑k * th N N - ↑k * π / ↑N) - sin (↑k * th N 0 - ↑k * π / ↑N)
  rw [show k * th N N - k * π / N = k * th N 0 - k * π / N + k * (2 * π) by simp only [th]; push_cast; field_simp; /-> ⊢ 4 * ↑N + 1 - 2 = 4 * 0 + 1 - 2 + ↑N * 2 ^ 2 -/ ring,
    sin_add_int_mul_two_pi, sub_self] at this
  --> this : ∑ i ∈ range N, (sin (↑k * th N (i + 1) - ↑k * π / ↑N) - sin (↑k * th N i - ↑k * π / ↑N)) = 0
  rw [mul_zero, ← this, mul_sum]
  --> ⊢ ∑ i ∈ range N, 2 * sin (↑k * π / ↑N) * cos (↑k * th N i) = ∑ i ∈ range N, (sin (↑k * th N (i + 1) - ↑k * π / ↑N) - sin (↑k * th N i - ↑k * π / ↑N))
  refine sum_congr rfl fun i _ => ?_
  --> i : ℕ;  x✝ : i ∈ range N  ⊢ … = … - sin (↑k * th N i - ↑k * π / ↑N)
  rw [show k * th N (i + 1) - k * π / N = k * th N i + k * π / N by simp only [th]; push_cast; field_simp; ring, sin_add, sin_sub]; /-> ⊢ … = sin (↑k * th N i) * cos (↑k * π / ↑N) + cos (↑k * th N i) * sin (↑k * π / ↑N) - (sin (↑k * th N i) * cos (↑k * π / ↑N) - cos (↑k * th N i) * sin (↑k * π / ↑N)) -/ ring

def wk (k : ℕ) : ℝ := if k = 0 then 1 else 2
lemma coeff_eq (c : ℕ → ℝ) {k : ℕ} (hk : k < N) :
    wk k * ∑ i ∈ range N, (∑ l ∈ range N, c l * TC l (nd N i)) * TC k (nd N i) = N * c k := by
  simp only [sum_mul]; rw [sum_comm]
  --> ⊢ wk k * ∑ y ∈ range N, ∑ x ∈ range N, c y * TC y (nd N x) * TC k (nd N x) = ↑N * c k
  have (l : ℕ) (hl : l < N) : ∑ i ∈ range N, c l * TC l (nd N i) * TC k (nd N i) =
      c l / 2 * ((if (l - k : ℤ) = 0 then (N : ℝ) else 0) + if (l + k : ℤ) = 0 then (N : ℝ) else 0) := by
    rw [← sum_cos (by grind), ← sum_cos (by grind), ← sum_add_distrib, mul_sum]
    --> ⊢ … = ∑ i ∈ range N, c l / 2 * (cos (↑(↑l - ↑k) * th N i) + cos (↑(↑l + ↑k) * th N i))
    exact sum_congr rfl fun i _ => by push_cast; simp only [nd, TC_cos, add_mul, sub_mul, cos_add, cos_sub]; /-> i : ℕ;  x✝ : i ∈ range N  ⊢ c l * cos (↑l * th N i) * cos (↑k * th N i) = c l / 2 * (cos (↑l * th N i) * cos (↑k * th N i) + sin (↑l * th N i) * sin (↑k * th N i) + (cos (↑l * th N i) * cos (↑k * th N i) - sin (↑l * th N i) * sin (↑k * th N i))) -/ ring
  rw [sum_eq_single_of_mem k (mem_range.2 hk) fun l hl ne => by
    --> l : ℕ;  hl : l ∈ range N;  ne : l ≠ k  ⊢ ∑ x ∈ range N, c l * TC l (nd N x) * TC k (nd N x) = 0
    rw [this l (mem_range.1 hl), if_neg (by omega), if_neg (by omega)]; simp, this k hk]
  --> ⊢ wk k * (c k / 2 * ((if ↑k - ↑k = 0 then ↑N else 0) + if ↑k + ↑k = 0 then ↑N else 0)) = ↑N * c k
  by_cases h : k = 0 <;> simp [wk, h] <;> ring

lemma comb_le (c t : ℕ → ℝ) {B : ℝ} (a : ∑ k ∈ range N, t k ^ 2 ≤ N * B ^ 2) :
    (∑ k ∈ range N, c k * t k) ^ 2 ≤ B ^ 2 * (2 * ∑ i ∈ range N, (∑ l ∈ range N, c l * TC l (nd N i)) ^ 2) := by
  refine (sum_mul_sq_le_sq_mul_sq _ _ _).trans ((mul_le_mul_of_nonneg_left a (by positivity)).trans ?_)
  --> ⊢ (∑ i ∈ range N, c i ^ 2) * (↑N * B ^ 2) ≤ …
  rw [← mul_assoc, mul_comm]; gcongr _ * ?_
  --> ⊢ (∑ i ∈ range N, c i ^ 2) * ↑N ≤ 2 * ∑ i ∈ range N, (∑ l ∈ range N, c l * TC l (nd N i)) ^ 2
  conv_rhs => enter [2, 2, i]; rw [sq, mul_sum]
  --> ⊢ (∑ i ∈ range N, c i ^ 2) * ↑N ≤ 2 * ∑ i ∈ range N, ∑ i_1 ∈ range N, … * (c i_1 * TC i_1 (nd N i))
  rw [sum_comm, mul_sum, sum_mul]
  --> ⊢ ∑ i ∈ range N, c i ^ 2 * ↑N ≤ ∑ i ∈ range N, 2 * ∑ x ∈ range N, (∑ l ∈ range N, c l * TC l (nd N x)) * (c i * TC i (nd N x))
  refine sum_le_sum fun k hk => ?_
  --> k : ℕ;  hk : k ∈ range N
  --> ⊢ c k ^ 2 * ↑N ≤ 2 * ∑ x ∈ range N, (∑ l ∈ range N, c l * TC l (nd N x)) * (c k * TC k (nd N x))
  have := congrArg (c k * ·) (coeff_eq c (mem_range.1 hk))
  --> this : c k * (wk k * ∑ i ∈ range N, (∑ l ∈ range N, c l * TC l (nd N i)) * TC k (nd N i)) = c k * (↑N * c k)
  simp only [mul_left_comm _ (c k), ← mul_sum]
  --> ⊢ c k ^ 2 * ↑N ≤ c k * (2 * ∑ i ∈ range N, (∑ l ∈ range N, c l * TC l (nd N i)) * TC k (nd N i))
  unfold wk at this; /-> this : c k * ((if k = 0 then 1 else 2) * …) = c k * (↑N * c k) -/ split_ifs at this <;> linarith [show 0 ≤ c k ^ 2 * N by positivity]

lemma Pol.sq_le (h : Pol n f) (k : n < N) {x : ℝ} (hx : |x| ≤ 1) : f x ^ 2 ≤ 2 * ∑ i ∈ range N, f (nd N i) ^ 2 := by
  obtain ⟨c, rfl⟩ := h.expand k
  --> c : ℕ → ℝ;  h : Pol n fun x => ∑ k ∈ range N, c k * SK.TC k x
  --> ⊢ (fun x => ∑ k ∈ range N, c k * SK.TC k x) x ^ 2 ≤ 2 * ∑ i ∈ range N, (fun x => ∑ k ∈ range N, c k * SK.TC k x) (nd N i) ^ 2
  simpa using comb_le (N := N) (B := 1) c _ ((sum_le_sum fun k _ => sq_le' (TC_le k hx)).trans (by simp))

lemma Pol.markov (h : Pol n f) (k : n < N) {x : ℝ} (hx : |x| ≤ 1) :
    ∃ d, HasDerivAt f d x ∧ d ^ 2 ≤ √((n + 1) ^ 5 / 5 / N) ^ 2 * (2 * ∑ i ∈ range N, f (nd N i) ^ 2) := by
  obtain ⟨c, rfl⟩ := h.expand n.lt_add_one
  --> c : ℕ → ℝ;  h : Pol n fun x => ∑ k ∈ range (n + 1), c k * SK.TC k x
  --> ⊢ ∃ d, HasDerivAt (fun x => ∑ k ∈ range (n + 1), c k * SK.TC k x) d x ∧ d ^ 2 ≤ √((↑n + 1) ^ 5 / 5 / ↑N) ^ 2 * (2 * ∑ i ∈ range N, (fun x => ∑ k ∈ range (n + 1), c k * SK.TC k x) (nd N i) ^ 2)
  have N0 : (N : ℝ) ≠ 0 := by norm_cast; omega
  have pad (f : ℕ → ℝ) : ∑ l ∈ range N, (if l ∈ range (n + 1) then f l else 0) = ∑ l ∈ range (n + 1), f l := by
    rw [sum_ite_mem, inter_eq_right.2 (range_mono k)]
  have five (n : ℕ) : ∑ l ∈ range n, ((l : ℝ) ^ 2) ^ 2 ≤ n ^ 5 / 5 := by
    induction n with
    --> k : n < N;  h : Pol n fun x => ∑ k ∈ range (n + 1), c k * SK.TC k x
    --> pad : ∀ (f : ℕ → ℝ), (∑ l ∈ range N, if l ∈ range (n + 1) then f l else 0) = ∑ l ∈ range (n + 1), f l
    --> ⊢ ∑ l ∈ range 0, (↑l ^ 2) ^ 2 ≤ ↑0 ^ 5 / 5
    | zero => simp
    --> ih : ∑ l ∈ range n, (↑l ^ 2) ^ 2 ≤ ↑n ^ 5 / 5  ⊢ ∑ l ∈ range (n + 1), (↑l ^ 2) ^ 2 ≤ ↑(n + 1) ^ 5 / 5
    | succ n ih => rw [sum_range_succ]; push_cast; /-> ⊢ ∑ x ∈ range n, (↑x ^ 2) ^ 2 + (↑n ^ 2) ^ 2 ≤ (↑n + 1) ^ 5 / 5 -/ linarith [show (0 : ℝ) ≤ 2 * n ^ 3 + 2 * n ^ 2 + n by positivity]
  have := comb_le (N := N) (B := √((n + 1) ^ 5 / 5 / N)) (fun l => if l ∈ range (n + 1) then c l else 0)
    (fun l => if l ∈ range (n + 1) then (derivative (T ℝ l)).eval x else 0) (by
      --> ⊢ ∑ k ∈ range N, (if k ∈ range (n + 1) then Polynomial.eval x (derivative (T ℝ ↑k)) else 0) ^ 2 ≤ ↑N * √((↑n + 1) ^ 5 / 5 / ↑N) ^ 2
      simp only [ite_pow, zero_pow two_ne_zero, pad]
      --> ⊢ ∑ l ∈ range (n + 1), Polynomial.eval x (derivative (T ℝ ↑l)) ^ 2 ≤ ↑N * √((↑n + 1) ^ 5 / 5 / ↑N) ^ 2
      rw [sq_sqrt (by positivity), mul_div_cancel₀ _ N0]
      --> ⊢ ∑ l ∈ range (n + 1), Polynomial.eval x (derivative (T ℝ ↑l)) ^ 2 ≤ (↑n + 1) ^ 5 / 5
      refine le_trans (sum_le_sum fun l _ => sq_le' ?_) ((five (n + 1)).trans (by simp))
      --> l : ℕ;  x✝ : l ∈ range (n + 1)  ⊢ |Polynomial.eval x (derivative (T ℝ ↑l))| ≤ ↑l ^ 2
      refine (Polynomial.Chebyshev.abs_iterate_derivative_T_real_le l 1 hx).trans ?_
      --> ⊢ Polynomial.eval 1 ((⇑derivative)^[1] (T ℝ ↑l)) ≤ ↑l ^ 2
      rw [Function.iterate_one, Polynomial.Chebyshev.derivative_T_eval_one]; /-> ⊢ ↑↑l ^ 2 ≤ ↑l ^ 2 -/ simp)
  --> this : (∑ k ∈ range N, (if k ∈ range (n + 1) then c k else 0) * if k ∈ range (n + 1) then Polynomial.eval x (derivative (T ℝ ↑k)) else 0) ^ 2 ≤ √((↑n + 1) ^ 5 / 5 / ↑N) ^ 2 * (2 * ∑ i ∈ range N, (∑ l ∈ range N, (if l ∈ range (n + 1) then c l else 0) * SK.TC l (nd N i)) ^ 2)
  simp only [ite_mul, zero_mul, pad] at this
  --> this : (∑ l ∈ range (n + 1), c l * if l ∈ range (n + 1) then Polynomial.eval x (derivative (T ℝ ↑l)) else 0) ^ 2 ≤ √((↑n + 1) ^ 5 / 5 / ↑N) ^ 2 * (2 * ∑ x ∈ range N, (∑ l ∈ range (n + 1), c l * SK.TC l (nd N x)) ^ 2)
  simp +contextual only [if_true] at this
  --> this : (∑ x_1 ∈ range (n + 1), c x_1 * Polynomial.eval x (derivative (T ℝ ↑x_1))) ^ 2 ≤ …
  exact ⟨_, HasDerivAt.fun_sum fun (k : ℕ) _ => ((T ℝ k).hasDerivAt x).const_mul (c k), this⟩

def mo (k : ℕ) : ℝ := if k % 2 = 0 then 2 / (1 - (k : ℝ) ^ 2) else 0
lemma int_TC (k : ℕ) : ∫ x in -1..1, TC k x = mo k := …  -- left out, as it's proved elsewhere

/-- Fejér's weights. -/
def fw (N i : ℕ) : ℝ := (∑ k ∈ range N, wk k * mo k * TC k (nd N i)) / N
lemma Pol.quad (h : Pol n f) (k : n < N) : ∫ x in -1..1, f x = ∑ i ∈ range N, fw N i * f (nd N i) := by
  obtain ⟨c, e⟩ := h.expand k
  --> c : ℕ → ℝ;  e : f = fun x => ∑ k ∈ range N, c k * SK.TC k x
  have N0 : (N : ℝ) ≠ 0 := by norm_cast; omega
  simp only [fw, sum_div, sum_mul]; rw [sum_comm]; subst e
  --> h : Pol n fun x => ∑ k ∈ range N, c k * SK.TC k x
  --> ⊢ ∫ (x : ℝ) in -1..1, (fun x => ∑ k ∈ range N, c k * SK.TC k x) x = ∑ y ∈ range N, ∑ x ∈ range N, wk y * mo y * SK.TC y (nd N x) / ↑N * (fun x => ∑ k ∈ range N, c k * SK.TC k x) (nd N x)
  rw [intervalIntegral.integral_finsetSum fun k _ => Continuous.intervalIntegrable (by unfold SK.TC; fun_prop) _ _]
  --> ⊢ ∑ i ∈ range N, ∫ (x : ℝ) in -1..1, c i * SK.TC i x = …
  refine sum_congr rfl fun k hk => ?_
  --> k : ℕ;  hk : k ∈ range N
  --> ⊢ ∫ (x : ℝ) in -1..1, c k * SK.TC k x = ∑ x ∈ range N, wk k * mo k * SK.TC k (nd N x) / ↑N * …
  rw [intervalIntegral.integral_const_mul, int_TC, show c k * mo k = mo k / N * (N * c k) by field_simp, ← coeff_eq c (mem_range.1 hk), mul_sum, mul_sum]
  --> ⊢ ∑ i ∈ range N, mo k / ↑N * (wk k * ((∑ l ∈ range N, c l * SK.TC l (nd N i)) * SK.TC k (nd N i))) = …
  exact sum_congr rfl fun _ _ => by ring
lemma Pol.cont (h : Pol n f) : Continuous f := by obtain ⟨p, _, e⟩ := h; rw [funext e]; fun_prop

/-- A function that twice its sum over the nodes dominates. -/
def Ctl (N : ℕ) (f : ℝ → ℝ) : Prop := ∀ x, |x| ≤ 1 → f x ≤ 2 * ∑ i ∈ range N, f (nd N i)
lemma Pol.ctl (h : Pol n f) (k : n < N) : Ctl N fun x => f x ^ 2 := fun _ => h.sq_le k
lemma Ctl.add (h : Ctl N f) (k : Ctl N g) : Ctl N fun x => f x + g x := fun x hx => by
  --> ⊢ (fun x => f x + g x) x ≤ 2 * ∑ i ∈ range N, (fun x => f x + g x) (nd N i)
  rw [sum_add_distrib]; /-> ⊢ (fun x => f x + g x) x ≤ 2 * (∑ x ∈ range N, f (nd N x) + ∑ x ∈ range N, g (nd N x)) -/ linarith [h x hx, k x hx]
lemma Ctl.div (h : Ctl N f) (c : ℝ) : Ctl N fun x => f x / c ^ 2 := fun x hx => by
  --> ⊢ (fun x => f x / c ^ 2) x ≤ 2 * ∑ i ∈ range N, (fun x => f x / c ^ 2) (nd N i)
  dsimp only; rw [← sum_div, ← mul_div_assoc]; gcongr; /-> ⊢ f x ≤ 2 * ∑ i ∈ range N, f (nd N i) -/ exact h x hx
lemma Ctl.sum {f : ℕ → ℝ → ℝ} (h : ∀ i < m, Ctl N (f i)) : Ctl N fun x => ∑ i ∈ range m, f i x := fun x hx => by
  --> ⊢ (fun x => ∑ i ∈ range m, f i x) x ≤ 2 * ∑ i ∈ range N, (fun x => ∑ i ∈ range m, f i x) (nd N i)
  rw [sum_comm, mul_sum]; /-> ⊢ (fun x => ∑ i ∈ range m, f i x) x ≤ ∑ i ∈ range m, 2 * ∑ x ∈ range N, f i (nd N x) -/ exact sum_le_sum fun i hi => h i (mem_range.1 hi) x hx
end Pol

/-! ### Chebyshev series -/
def cp (n : ℕ) (c : ℕ → ℝ) : ℝ[X] := ∑ b ∈ range n, Polynomial.C (c b) * T ℝ b
def ch (n : ℕ) (c : ℕ → ℝ) (x : ℝ) : ℝ := ∑ b ∈ range n, c b * TC b x
lemma cp_eval (n : ℕ) (c : ℕ → ℝ) (x : ℝ) : (cp n c).eval x = ch n c x := by simp [cp, ch, Polynomial.eval_finsetSum, TC]
lemma Pol.ch (n : ℕ) (c : ℕ → ℝ) : Pol n (ch n c) := .sum fun b hb => ((Pol.TC b).mono hb.le).cmul _
lemma ch_le (n : ℕ) (c : ℕ → ℝ) {x : ℝ} (h : |x| ≤ 1) : |ch n c x| ≤ ∑ b ∈ range n, |c b| :=
  (abs_sum_le_sum_abs _ _).trans (sum_le_sum fun b _ => by simpa only [mul_one] using abs_mul_le' (le_refl |c b|) (TC_le b h))
lemma le_ch {n : ℕ} (n0 : 0 < n) (c : ℕ → ℝ) {x : ℝ} (h : |x| ≤ 1) : 2 * c 0 - ∑ b ∈ range n, |c b| ≤ ch n c x := by
  have := single_le_sum (f := fun b => c b * TC b x + |c b|) (fun b _ => by
    --> b : ℕ;  x✝ : b ∈ range n  ⊢ 0 ≤ c b * TC b x + |c b|
    linarith [(abs_le.1 (abs_mul_le' (le_refl |c b|) (TC_le b h))).1]) (mem_range.2 n0)
  --> this : c 0 * TC 0 x + |c 0| ≤ ∑ x_1 ∈ range n, (c x_1 * TC x_1 x + |c x_1|)
  rw [sum_add_distrib, show TC 0 x = 1 by simp [TC]] at this
  --> this : c 0 * 1 + |c 0| ≤ ∑ x_1 ∈ range n, c x_1 * TC x_1 x + ∑ x ∈ range n, |c x|
  unfold ch; /-> ⊢ 2 * c 0 - ∑ b ∈ range n, |c b| ≤ ∑ b ∈ range n, c b * TC b x -/ linarith [le_abs_self (c 0)]
lemma ch_pad {n m : ℕ} {c : ℕ → ℝ} (z : ∀ b, n ≤ b → c b = 0) (h : n ≤ m) (x : ℝ) : ch m c x = ch n c x :=
  (sum_subset (range_mono h) fun b _ hb => by simp [z b (by simpa using hb)]).symm
lemma ch_congr {n : ℕ} {c c' : ℕ → ℝ} (h : ∀ b < n, c b = c' b) (x : ℝ) : ch n c x = ch n c' x :=
  sum_congr rfl fun b hb => by rw [h b (mem_range.1 hb)]
lemma ch_comm (n m : ℕ) (c : ℕ → ℕ → ℝ) (u x : ℝ) : ch n (fun a => ch m (c a) x) u = ch m (fun b => ch n (c · b) u) x := by
  simp only [ch, sum_mul]; rw [sum_comm]; /-> ⊢ ∑ y ∈ range m, ∑ x_1 ∈ range n, c x_1 y * TC y x * TC x_1 u = ∑ x_1 ∈ range m, ∑ i ∈ range n, c i x_1 * TC i u * TC x_1 x -/ simp only [mul_right_comm]
lemma ch_sub (n : ℕ) (c c' : ℕ → ℝ) (x : ℝ) : ch n (fun b => c b - c' b) x = ch n c x - ch n c' x := by simp [ch, sub_mul]
lemma ch_div (n : ℕ) (c : ℕ → ℝ) (a x : ℝ) : ch n (fun b => c b / a) x = ch n c x / a := by simp [ch, sum_div, div_mul_eq_mul_div]

lemma cp_deriv {n : ℕ} {c c' : ℕ → ℝ} (z : c n = 0) (z0 : c' n = 0) (z1 : c' (n + 1) = 0)
    (h : ∀ b < n, 2 * (b + 1) * c (b + 1) = (if b = 0 then 2 else 1) * c' b - c' (b + 2)) : derivative (cp n c) = cp n c' := by
  have key (m : ℕ) (hm : m < n) : 2 * derivative (cp (m + 2) c) =
      2 * cp (m + 1) c' - .C (c' (m + 1)) * U ℝ (m - 1) - .C (c' (m + 2)) * U ℝ m := by
    induction m with
    | zero =>
      --> hm : 0 < n
      --> ⊢ 2 * derivative (cp (0 + 2) c) = 2 * cp (0 + 1) c' - Polynomial.C (c' (0 + 1)) * U ℝ (↑0 - 1) - Polynomial.C (c' (0 + 2)) * U ℝ ↑0
      have := congrArg Polynomial.C (h 0 hm)
      --> this : Polynomial.C (2 * (↑0 + 1) * c (0 + 1)) = Polynomial.C ((if 0 = 0 then 2 else 1) * c' 0 - c' (0 + 2))
      simpa [cp, sum_range_succ, map_ofNat] using this
    | succ m ih =>
      --> ih : m < n → 2 * derivative (cp (m + 2) c) = 2 * cp (m + 1) c' - Polynomial.C (c' (m + 1)) * U ℝ (↑m - 1) - Polynomial.C (c' (m + 2)) * U ℝ ↑m
      --> hm : m + 1 < n
      --> ⊢ 2 * derivative (cp (m + 1 + 2) c) = 2 * cp (m + 1 + 1) c' - Polynomial.C (c' (m + 1 + 1)) * U ℝ (↑(m + 1) - 1) - Polynomial.C (c' (m + 1 + 2)) * U ℝ ↑(m + 1)
      have e := congrArg Polynomial.C (h _ hm)
      --> e : Polynomial.C (2 * (↑(m + 1) + 1) * c (m + 1 + 1)) = Polynomial.C ((if m + 1 = 0 then 2 else 1) * c' (m + 1) - c' (m + 1 + 2))
      have ih := ih (by omega)
      --> ih : 2 * derivative (cp (m + 2) c) = 2 * cp (m + 1) c' - Polynomial.C (c' (m + 1)) * U ℝ (↑m - 1) - Polynomial.C (c' (m + 2)) * U ℝ ↑m
      have t := Polynomial.Chebyshev.two_mul_T_eq_U_sub_U ℝ (m - 1)
      --> t : 2 * T ℝ (↑m - 1 + 2) = U ℝ (↑m - 1 + 2) - U ℝ (↑m - 1)
      rw [show (m - 1 + 2 : ℤ) = m + 1 by ring] at t
      --> t : 2 * T ℝ (↑m + 1) = U ℝ (↑m + 1) - U ℝ (↑m - 1)
      rw [cp, sum_range_succ, cp, sum_range_succ (fun b => Polynomial.C (c' b) * T ℝ b), map_add, Polynomial.derivative_C_mul, Polynomial.Chebyshev.T_derivative_eq_U]
      --> ⊢ 2 * (derivative (∑ x ∈ range (m + 2), Polynomial.C (c x) * T ℝ ↑x) + Polynomial.C (c (m + 2)) * (↑↑(m + 2) * U ℝ (↑(m + 2) - 1))) = 2 * (∑ x ∈ range (m + 1), Polynomial.C (c' x) * T ℝ ↑x + Polynomial.C (c' (m + 1)) * T ℝ ↑(m + 1)) - … - …
      simp [map_ofNat] at e
      --> e : 2 * (↑m + 1 + 1) * Polynomial.C (c (m + 1 + 1)) = Polynomial.C (c' (m + 1)) - Polynomial.C (c' (m + 1 + 2))
      unfold cp at ih; push_cast; simp only [add_sub_cancel_right, show (m + 2 - 1 : ℤ) = m + 1 by ring]
      --> ih : 2 * derivative (∑ b ∈ range (m + 2), Polynomial.C (c b) * T ℝ ↑b) = 2 * ∑ b ∈ range (m + 1), Polynomial.C (c' b) * T ℝ ↑b - … - Polynomial.C (c' (m + 2)) * U ℝ ↑m
      --> ⊢ 2 * (… + Polynomial.C (c (m + 2)) * ((↑m + 2) * U ℝ (↑m + 1))) = 2 * (… + Polynomial.C (c' (m + 1)) * T ℝ (↑m + 1)) - Polynomial.C (c' (m + 1 + 1)) * U ℝ ↑m - Polynomial.C (c' (m + 1 + 2)) * U ℝ (↑m + 1)
      linear_combination ih + U ℝ (m + 1) * e - Polynomial.C (c' (m + 1)) * t
  cases n with
  --> z : c 0 = 0;  z0 : c' 0 = 0;  z1 : c' (0 + 1) = 0
  --> h : ∀ b < 0, 2 * (↑b + 1) * c (b + 1) = (if b = 0 then 2 else 1) * c' b - c' (b + 2)
  --> key : ∀ m < 0, 2 * derivative (cp (m + 2) c) = 2 * cp (m + 1) c' - Polynomial.C (c' (m + 1)) * U ℝ (↑m - 1) - Polynomial.C (c' (m + 2)) * U ℝ ↑m
  --> ⊢ derivative (cp 0 c) = cp 0 c'
  | zero => simp [cp]
  | succ n =>
    --> z : c (n + 1) = 0;  z0 : c' (n + 1) = 0;  z1 : c' (n + 1 + 1) = 0
    --> h : ∀ b < n + 1, 2 * (↑b + 1) * c (b + 1) = (if b = 0 then 2 else 1) * c' b - c' (b + 2)
    --> key : ∀ m < n + 1, …  ⊢ derivative (cp (n + 1) c) = cp (n + 1) c'
    have := key n (by omega)
    --> this : 2 * derivative (cp (n + 2) c) = 2 * cp (n + 1) c' - Polynomial.C (c' (n + 1)) * U ℝ (↑n - 1) - Polynomial.C (c' (n + 2)) * U ℝ ↑n
    rw [show cp (n + 2) c = cp (n + 1) c by rw [cp, sum_range_succ, z]; simp [cp]] at this
    --> this : 2 * derivative (cp (n + 1) c) = …
    simpa [z0, z1] using this

def td (i b : ℕ) : ℝ := (∏ l ∈ range i, ((b : ℝ) ^ 2 - (l : ℝ) ^ 2)) / ∏ l ∈ range i, (2 * (l : ℝ) + 1)
lemma T_right (i b : ℕ) : (derivative^[i] (T ℝ b)).eval 1 = td i b := by
  rw [Polynomial.Chebyshev.iterate_derivative_T_eval_one_eq_div]; /-> ⊢ ↑(∏ l ∈ range i, (↑b ^ 2 - ↑l ^ 2)) / ↑(∏ l ∈ range i, (2 * l + 1)) = td i b -/ simp [td]
lemma T_parity (i b : ℕ) (x : ℝ) : (derivative^[i] (T ℝ b)).eval (-x) = (-1) ^ (b + i) * (derivative^[i] (T ℝ b)).eval x := by
  induction i generalizing x with
  --> ⊢ Polynomial.eval (-x) ((⇑derivative)^[0] (T ℝ ↑b)) = (-1) ^ (b + 0) * Polynomial.eval x ((⇑derivative)^[0] (T ℝ ↑b))
  | zero => simp [Polynomial.Chebyshev.T_eval_neg]
  | succ i ih =>
    --> ih : ∀ (x : ℝ), Polynomial.eval (-x) ((⇑derivative)^[i] (T ℝ ↑b)) = (-1) ^ (b + i) * Polynomial.eval x ((⇑derivative)^[i] (T ℝ ↑b))
    --> ⊢ Polynomial.eval (-x) ((⇑derivative)^[i + 1] (T ℝ ↑b)) = (-1) ^ (b + (i + 1)) * Polynomial.eval x ((⇑derivative)^[i + 1] (T ℝ ↑b))
    have a := ((derivative^[i] (T ℝ b)).hasDerivAt (-x)).comp x (hasDerivAt_neg x)
    --> a : HasDerivAt ((fun x => Polynomial.eval x ((⇑derivative)^[i] (T ℝ ↑b))) ∘ Neg.neg) (Polynomial.eval (-x) (derivative ((⇑derivative)^[i] (T ℝ ↑b))) * -1) x
    simp only [Function.comp_def, ih] at a
    --> a : HasDerivAt (fun x => (-1) ^ (b + i) * …) … x
    have := a.unique (((derivative^[i] (T ℝ b)).hasDerivAt x).const_mul _)
    --> this : Polynomial.eval (-x) (derivative ((⇑derivative)^[i] (T ℝ ↑b))) * -1 = (-1) ^ (b + i) * Polynomial.eval x (derivative ((⇑derivative)^[i] (T ℝ ↑b)))
    rw [Function.iterate_succ_apply']; /-> ⊢ Polynomial.eval (-x) (derivative ((⇑derivative)^[i] (T ℝ ↑b))) = (-1) ^ (b + (i + 1)) * Polynomial.eval x (derivative ((⇑derivative)^[i] (T ℝ ↑b))) -/ linear_combination -this
lemma cp_right (n i : ℕ) (c : ℕ → ℝ) : (derivative^[i] (cp n c)).eval 1 = ∑ b ∈ range n, c b * td i b := by
  simp only [cp, Polynomial.iterate_derivative_sum, Polynomial.iterate_derivative_C_mul, Polynomial.eval_finsetSum, Polynomial.eval_C_mul, T_right]
lemma cp_left (n i : ℕ) (c : ℕ → ℝ) : (derivative^[i] (cp n c)).eval (-1) = ∑ b ∈ range n, c b * ((-1) ^ (b + i) * td i b) := by
  simp only [cp, Polynomial.iterate_derivative_sum, Polynomial.iterate_derivative_C_mul, Polynomial.eval_finsetSum, Polynomial.eval_C_mul, T_parity, T_right]

/-! ### The fast cosine transform -/
def UC (k : ℕ) (y : ℝ) : ℝ := (U ℝ k).eval y
lemma fold_cos (k : ℕ) (α β : ℝ) : cos ((k + 1) * α + β) = UC (k + 1) (cos α) * cos β - UC k (cos α) * cos (α - β) := by
  induction k generalizing β with
  --> ⊢ cos ((↑0 + 1) * α + β) = UC (0 + 1) (cos α) * cos β - UC 0 (cos α) * cos (α - β)
  | zero => simp [UC, cos_add, cos_sub]; /-> ⊢ cos α * cos β - sin α * sin β = 2 * cos α * cos β - (cos α * cos β + sin α * sin β) -/ ring
  | succ k ih =>
    --> ih : ∀ (β : ℝ), cos ((↑k + 1) * α + β) = UC (k + 1) (cos α) * cos β - UC k (cos α) * cos (α - β)
    --> ⊢ cos ((↑(k + 1) + 1) * α + β) = UC (k + 1 + 1) (cos α) * cos β - UC (k + 1) (cos α) * cos (α - β)
    rw [show ((k + 1 : ℕ) + 1) * α + β = (k + 1) * α + (α + β) by push_cast; ring, ih]
    --> ⊢ UC (k + 1) (cos α) * cos (α + β) - UC k (cos α) * cos (α - (α + β)) = …
    simp [UC, add_assoc, Polynomial.Chebyshev.U_add_two, cos_add, cos_sub]; /-> ⊢ Polynomial.eval (cos α) (U ℝ (↑k + 1)) * (cos α * cos β - sin α * sin β) - Polynomial.eval (cos α) (U ℝ ↑k) * cos β = (2 * cos α * Polynomial.eval (cos α) (U ℝ (↑k + 1)) - Polynomial.eval (cos α) (U ℝ ↑k)) * cos β - Polynomial.eval (cos α) (U ℝ (↑k + 1)) * (cos α * cos β + sin α * sin β) -/ ring

lemma fold_all (q L : ℕ) (c : ℕ → ℝ) (θ : ℝ) :
    ch q (fun j => c j + ∑ k ∈ range L, if j = 0 then TC (q * (k + 1)) (cos θ) * c (q * (k + 1)) else
      UC (k + 1) (TC q (cos θ)) * c (q * (k + 1) + j) - UC k (TC q (cos θ)) * c (q * (k + 2) - j)) (cos θ) = ch (q * (L + 1)) c (cos θ) := by
  induction L with
  --> ⊢ ch q (fun j => c j + ∑ k ∈ range 0, …) (cos θ) = ch (q * (0 + 1)) c (cos θ)
  | zero => simp
  | succ k ih =>
    --> k : ℕ
    --> ih : ch q (fun j => c j + ∑ k ∈ range k, if j = 0 then TC (q * (k + 1)) (cos θ) * c (q * (k + 1)) else UC (k + 1) (TC q (cos θ)) * c (q * (k + 1) + j) - UC k (TC q (cos θ)) * c (q * (k + 2) - j)) (cos θ) = ch (q * (k + 1)) c (cos θ)
    --> ⊢ ch q (fun j => c j + ∑ k ∈ range (k + 1), …) (cos θ) = ch (q * (k + 1 + 1)) c (cos θ)
    unfold ch at *
    --> ih : ∑ b ∈ range q, … b * TC b (cos θ) = ∑ b ∈ range (q * (k + 1)), c b * TC b (cos θ)
    --> ⊢ ∑ b ∈ range q, … b * TC b (cos θ) = ∑ b ∈ range (q * (k + 1 + 1)), c b * TC b (cos θ)
    conv_rhs => rw [mul_add_one q, sum_range_add, ← ih]
    --> ⊢ … = ∑ b ∈ range q, (fun j => c j + ∑ k ∈ range k, if j = 0 then TC (q * (k + 1)) (cos θ) * c (q * (k + 1)) else UC (k + 1) (TC q (cos θ)) * c (q * (k + 1) + j) - UC k (TC q (cos θ)) * c (q * (k + 2) - j)) b * TC b (cos θ) + ∑ x ∈ range q, c (q * (k + 1) + x) * TC (q * (k + 1) + x) (cos θ)
    simp only [sum_range_succ, ← add_assoc, add_mul (_ + _ : ℝ), sum_add_distrib]; congr 1
    --> ⊢ ∑ x ∈ range q, (if x = 0 then … else UC (k + 1) (TC q (cos θ)) * c (q * (k + 1) + x) - UC k (TC q (cos θ)) * c (q * (k + 2) - x)) * TC x (cos θ) = …
    cases q with
    --> ih : ∑ b ∈ range 0, (fun j => c j + ∑ k ∈ range k, if j = 0 then TC (0 * (k + 1)) (cos θ) * c (0 * (k + 1)) else UC (k + 1) (TC 0 (cos θ)) * c (0 * (k + 1) + j) - UC k (TC 0 (cos θ)) * c (0 * (k + 2) - j)) b * TC b (cos θ) = ∑ b ∈ range (0 * (k + 1)), c b * TC b (cos θ)
    --> ⊢ ∑ x ∈ range 0, (if x = 0 then TC (0 * (k + 1)) (cos θ) * c (0 * (k + 1)) else UC (k + 1) (TC 0 (cos θ)) * c (0 * (k + 1) + x) - UC k (TC 0 (cos θ)) * c (0 * (k + 2) - x)) * TC x (cos θ) = ∑ x ∈ range 0, c (0 * (k + 1) + x) * TC (0 * (k + 1) + x) (cos θ)
    | zero => simp
    | succ q =>
      --> ih : ∑ b ∈ range (q + 1), (fun j => c j + ∑ k ∈ range k, if j = 0 then TC ((q + 1) * (k + 1)) (cos θ) * c ((q + 1) * (k + 1)) else UC (k + 1) (TC (q + 1) (cos θ)) * c ((q + 1) * (k + 1) + j) - UC k (TC (q + 1) (cos θ)) * c ((q + 1) * (k + 2) - j)) b * TC b (cos θ) = ∑ b ∈ range ((q + 1) * (k + 1)), c b * TC b (cos θ)
      --> ⊢ ∑ x ∈ range (q + 1), (if x = 0 then TC ((q + 1) * (k + 1)) (cos θ) * c ((q + 1) * (k + 1)) else UC (k + 1) (TC (q + 1) (cos θ)) * c ((q + 1) * (k + 1) + x) - UC k (TC (q + 1) (cos θ)) * c ((q + 1) * (k + 2) - x)) * TC x (cos θ) = ∑ x ∈ range (q + 1), c ((q + 1) * (k + 1) + x) * TC ((q + 1) * (k + 1) + x) (cos θ)
      simp only [sum_range_succ', Nat.add_one_ne_zero, if_false, if_true]; congr 1; swap
      --> ⊢ … * TC 0 (cos θ) = c ((q + 1) * (k + 1) + 0) * TC ((q + 1) * (k + 1) + 0) (cos θ)
      · simp [TC, mul_comm]
      --> ⊢ ∑ x ∈ range q, (UC (k + 1) (TC (q + 1) (cos θ)) * c ((q + 1) * (k + 1) + (x + 1)) - UC k (TC (q + 1) (cos θ)) * c ((q + 1) * (k + 2) - (x + 1))) * TC (x + 1) (cos θ) = ∑ k_1 ∈ range q, c ((q + 1) * (k + 1) + (k_1 + 1)) * TC ((q + 1) * (k + 1) + (k_1 + 1)) (cos θ)
      simp only [sub_mul, sum_sub_distrib]
      --> ⊢ ∑ x ∈ range q, … * TC (x + 1) (cos θ) - ∑ x ∈ range q, … * TC (x + 1) (cos θ) = …
      nth_rw 2 [← sum_range_reflect]; rw [← sum_sub_distrib]
      --> ⊢ ∑ x ∈ range q, (… - UC k (TC (q + 1) (cos θ)) * c ((q + 1) * (k + 2) - (q - 1 - x + 1)) * TC (q - 1 - x + 1) (cos θ)) = …
      refine sum_congr rfl fun j hj => ?_
      --> j : ℕ;  hj : j ∈ range q
      --> ⊢ UC (k + 1) (TC (q + 1) (cos θ)) * c ((q + 1) * (k + 1) + (j + 1)) * TC (j + 1) (cos θ) - UC k (TC (q + 1) (cos θ)) * c ((q + 1) * (k + 2) - (q - 1 - j + 1)) * TC (q - 1 - j + 1) (cos θ) = c ((q + 1) * (k + 1) + (j + 1)) * TC ((q + 1) * (k + 1) + (j + 1)) (cos θ)
      obtain ⟨d, rfl⟩ := Nat.exists_eq_add_of_lt (mem_range.1 hj)
      --> d : ℕ
      --> ih : ∑ b ∈ range (j + d + 1 + 1), (fun j_1 => c j_1 + ∑ k ∈ range k, if j_1 = 0 then TC ((j + d + 1 + 1) * (k + 1)) (cos θ) * c ((j + d + 1 + 1) * (k + 1)) else UC (k + 1) (TC (j + d + 1 + 1) (cos θ)) * c ((j + d + 1 + 1) * (k + 1) + j_1) - UC k (TC (j + d + 1 + 1) (cos θ)) * c ((j + d + 1 + 1) * (k + 2) - j_1)) b * TC b (cos θ) = ∑ b ∈ range ((j + d + 1 + 1) * (k + 1)), c b * TC b (cos θ)
      --> hj : j ∈ range (j + d + 1)
      --> ⊢ UC (k + 1) (TC (j + d + 1 + 1) (cos θ)) * c ((j + d + 1 + 1) * (k + 1) + (j + 1)) * TC (j + 1) (cos θ) - UC k (TC (j + d + 1 + 1) (cos θ)) * c ((j + d + 1 + 1) * (k + 2) - (j + d + 1 - 1 - j + 1)) * TC (j + d + 1 - 1 - j + 1) (cos θ) = c ((j + d + 1 + 1) * (k + 1) + (j + 1)) * TC ((j + d + 1 + 1) * (k + 1) + (j + 1)) (cos θ)
      rw [show j + d + 1 - 1 - j = d by omega, show (j + d + 1 + 1) * (k + 2) - (d + 1) = (j + d + 1 + 1) * (k + 1) + (j + 1) from
        Nat.sub_eq_of_eq_add (by ring)]
      --> ⊢ … - UC k (TC (j + d + 1 + 1) (cos θ)) * … * TC (d + 1) (cos θ) = c … * TC ((j + d + 1 + 1) * (k + 1) + (j + 1)) (cos θ)
      have := fold_cos k ((j + d + 1 + 1) * θ) ((j + 1) * θ)
      --> this : cos ((↑k + 1) * ((↑j + ↑d + 1 + 1) * θ) + (↑j + 1) * θ) = UC (k + 1) (cos ((↑j + ↑d + 1 + 1) * θ)) * cos ((↑j + 1) * θ) - UC k (cos ((↑j + ↑d + 1 + 1) * θ)) * cos ((↑j + ↑d + 1 + 1) * θ - (↑j + 1) * θ)
      simp only [TC_cos]; push_cast
      --> ⊢ UC (k + 1) (cos ((↑j + ↑d + 1 + 1) * θ)) * … * cos ((↑j + 1) * θ) - UC k (cos ((↑j + ↑d + 1 + 1) * θ)) * … * cos ((↑d + 1) * θ) = … * cos (((↑j + ↑d + 1 + 1) * (↑k + 1) + (↑j + 1)) * θ)
      rw [show ((j + d + 1 + 1) * (k + 1) + (j + 1)) * θ = (k + 1) * ((j + d + 1 + 1) * θ) + (j + 1) * θ by ring, this,
        show (j + d + 1 + 1) * θ - (j + 1) * θ = (d + 1) * θ by ring]; /-> ⊢ … = … * (UC (k + 1) (cos ((↑j + ↑d + 1 + 1) * θ)) * cos ((↑j + 1) * θ) - UC k (cos ((↑j + ↑d + 1 + 1) * θ)) * cos ((↑d + 1) * θ)) -/ ring

lemma fold_half (q : ℕ) (c : ℕ → ℝ) (θ : ℝ) :
    ch q (fun j => if j = 0 then c 0 + TC q (cos θ) * c q else c j + 2 * TC q (cos θ) * c (q + j) - c (2 * q - j)) (cos θ) =
      ch (2 * q) c (cos θ) := by
  rw [mul_comm 2 q, ← fold_all q 1]; refine ch_congr (fun j _ => ?_) _
  --> j : ℕ;  x✝ : j < q
  --> ⊢ (if j = 0 then c 0 + TC q (cos θ) * c q else c j + 2 * TC q (cos θ) * c (q + j) - c (q * 2 - j)) = c j + ∑ k ∈ range 1, if j = 0 then TC (q * (k + 1)) (cos θ) * c (q * (k + 1)) else UC (k + 1) (TC q (cos θ)) * c (q * (k + 1) + j) - UC k (TC q (cos θ)) * c (q * (k + 2) - j)
  split_ifs with h <;> simp [h, UC]; /-> h : ¬j = 0  ⊢ c j + 2 * TC q (cos θ) * c (q + j) - c (q * 2 - j) = c j + (2 * TC q (cos θ) * c (q + j) - c (q * 2 - j)) -/ ring

lemma TC_mod {m q : ℕ} (m0 : 0 < m) (q0 : 0 < q) (k i : ℕ) : TC (q * k) (nd (m * q) (i % m)) = TC (q * k) (nd (m * q) i) := by
  simp only [nd, TC_cos]
  --> ⊢ cos (↑(q * k) * th (m * q) (i % m)) = cos (↑(q * k) * th (m * q) i)
  rw [← cos_add_nat_mul_two_pi _ (k * (i / m))]; congr 1
  --> ⊢ ↑(q * k) * th (m * q) (i % m) + ↑(k * (i / m)) * (2 * π) = ↑(q * k) * th (m * q) i
  conv_rhs => rw [← Nat.mod_add_div i m]
  --> ⊢ ↑(q * k) * th (m * q) (i % m) + ↑(k * (i / m)) * (2 * π) = ↑(q * k) * th (m * q) (i % m + m * (i / m))
  simp only [th]; push_cast; field_simp; /-> ⊢ ↑k * (4 * ↑(i % m) + 1 + 2 ^ 2 * ↑m * ↑(i / m)) = ↑k * (4 * (↑(i % m) + ↑m * ↑(i / m)) + 1) -/ ring

lemma sum_split (f : ℕ → ℝ) (m q : ℕ) : ∑ c ∈ range m, ∑ l ∈ range q, f (c + m * l) = ∑ i ∈ range (m * q), f i := by
  rw [sum_comm]
  --> ⊢ ∑ y ∈ range q, ∑ x ∈ range m, f (x + m * y) = ∑ i ∈ range (m * q), f i
  induction q with
  --> ⊢ ∑ y ∈ range 0, ∑ x ∈ range m, f (x + m * y) = ∑ i ∈ range (m * 0), f i
  | zero => simp
  --> ih : ∑ y ∈ range q, ∑ x ∈ range m, f (x + m * y) = ∑ i ∈ range (m * q), f i
  --> ⊢ ∑ y ∈ range (q + 1), ∑ x ∈ range m, f (x + m * y) = ∑ i ∈ range (m * (q + 1)), f i
  | succ q ih => rw [sum_range_succ, ih, mul_add_one, sum_range_add]; /-> ⊢ ∑ i ∈ range (m * q), f i + ∑ x ∈ range m, f (x + m * q) = ∑ x ∈ range (m * q), f x + ∑ x ∈ range m, f (m * q + x) -/ simp only [add_comm]

/-! ### Gluing polynomials -/
/-- `f i` is the `i`th derivative of `f 0`, up to order `n`. -/
def Tower (n : ℕ) (f : ℕ → ℝ → ℝ) : Prop := (∀ i < n, ∀ x, HasDerivAt (f i) (f (i + 1) x) x) ∧ Continuous (f n)

lemma Tower.smooth {n : ℕ} {f : ℕ → ℝ → ℝ} (h : Tower n f) : ContDiff ℝ n (f 0) := by
  induction n generalizing f with
  --> h : Tower 0 f  ⊢ ContDiff ℝ (↑0) (f 0)
  | zero => exact contDiff_zero.2 h.2
  | succ n ih =>
    --> ih : ∀ {f : ℕ → ℝ → ℝ}, Tower n f → ContDiff ℝ (↑n) (f 0);  h : Tower (n + 1) f
    --> ⊢ ContDiff ℝ (↑(n + 1)) (f 0)
    push_cast; rw [contDiff_succ_iff_deriv, show deriv (f 0) = f 1 from funext fun x => (h.1 0 (by omega) x).deriv]
    --> ⊢ Differentiable ℝ (f 0) ∧ (↑n = ⊤ → AnalyticOn ℝ (f 0) Set.univ) ∧ ContDiff ℝ (↑n) (f 1)
    exact ⟨fun x => (h.1 0 (by omega) x).differentiableAt, by simp, ih (f := fun i => f (i + 1)) ⟨fun i hi => h.1 _ (by omega), h.2⟩⟩

lemma Tower.glue {n : ℕ} {f g : ℕ → ℝ → ℝ} (h : Tower n f) (k : Tower n g) (a : ℝ) (e : ∀ i ≤ n, f i a = g i a) :
    ∃ F, Tower n F ∧ ∀ i ≤ n, ∀ x, (x ≤ a → F i x = f i x) ∧ (a ≤ x → F i x = g i x) := by
  let F (i : ℕ) (x : ℝ) := if x ≤ a then f i x else g i x
  have s (i) (hi : i ≤ n) (x) : (x ≤ a → F i x = f i x) ∧ (a ≤ x → F i x = g i x) := by have := e i hi; simp only [F]; /-> this : f i a = g i a  ⊢ (x ≤ a → (if x ≤ a then f i x else g i x) = f i x) ∧ (a ≤ x → (if x ≤ a then f i x else g i x) = g i x) -/ grind
  refine ⟨F, ⟨fun i hi x => ?_, h.2.if_le k.2 continuous_id continuous_const fun x hx => by simpa [← hx] using e n le_rfl⟩, s⟩
  --> i : ℕ;  hi : i < n;  x : ℝ  ⊢ HasDerivAt (F i) (F (i + 1) x) x
  rw [← hasDerivWithinAt_univ, ← Set.Iic_union_Ici (a := a)]
  --> ⊢ HasDerivWithinAt (F i) (F (i + 1) x) (Set.Iic a ∪ Set.Ici a) x
  refine .union ?_ ?_
  --> ⊢ HasDerivWithinAt (F i) (F (i + 1) x) (Set.Iic a) x
  · by_cases c : x ≤ a
    --> c : x ≤ a
    · rw [(s _ hi x).1 c]; /-> ⊢ HasDerivWithinAt (F i) (f i.succ x) (Set.Iic a) x -/ exact (h.1 i hi x).hasDerivWithinAt.congr_of_mem (fun y => (s i hi.le y).1) c
    --> c : ¬x ≤ a
    · exact HasFDerivWithinAt.of_notMem_closure (by simpa using c)
  --> ⊢ HasDerivWithinAt (F i) (F (i + 1) x) (Set.Ici a) x
  · by_cases c : a ≤ x
    --> c : a ≤ x
    · rw [(s _ hi x).2 c]; /-> ⊢ HasDerivWithinAt (F i) (g i.succ x) (Set.Ici a) x -/ exact (k.1 i hi x).hasDerivWithinAt.congr_of_mem (fun y => (s i hi.le y).2) c
    --> c : ¬a ≤ x
    · exact HasFDerivWithinAt.of_notMem_closure (by simpa using c)

lemma Tower.pieces {n J : ℕ} {f : ℕ → ℕ → ℝ → ℝ} {E : ℕ → ℝ} (h : ∀ j, Tower n (f j)) (E0 : E 0 = 0)
    (mono : ∀ i j, i ≤ j → j ≤ J → E i ≤ E j) (e : ∀ j < J, ∀ i ≤ n, f j i (E (j + 1)) = f (j + 1) i (E (j + 1)))
    (z : ∀ i ≤ n, i % 2 = 1 → f 0 i 0 = 0) : ∃ F, Tower n F ∧ ∀ i ≤ n, (∀ x, F i (-x) = (-1) ^ i * F i x) ∧
      ∀ j ≤ J, ∀ x, E j ≤ x → (j < J → x ≤ E (j + 1)) → F i x = f j i x := by
  obtain ⟨F, t, s⟩ : ∃ F, Tower n F ∧ ∀ i ≤ n, ∀ j ≤ J, ∀ x, E j ≤ x → (j < J → x ≤ E (j + 1)) → F i x = f j i x := by
    induction J with
    --> mono : ∀ (i j : ℕ), i ≤ j → j ≤ 0 → E i ≤ E j
    --> e : ∀ j < 0, ∀ i ≤ n, f j i (E (j + 1)) = f (j + 1) i (E (j + 1))
    --> ⊢ ∃ F, Tower n F ∧ ∀ i ≤ n, ∀ j ≤ 0, ∀ (x : ℝ), E j ≤ x → (j < 0 → x ≤ E (j + 1)) → F i x = f j i x
    | zero => exact ⟨f 0, h 0, by simp⟩
    | succ J ih =>
      --> ih : (∀ (i j : ℕ), i ≤ j → j ≤ J → E i ≤ E j) → (∀ j < J, ∀ i ≤ n, f j i (E (j + 1)) = f (j + 1) i (E (j + 1))) → ∃ F, Tower n F ∧ ∀ i ≤ n, ∀ j ≤ J, ∀ (x : ℝ), E j ≤ x → (j < J → x ≤ E (j + 1)) → F i x = f j i x
      --> mono : ∀ (i j : ℕ), i ≤ j → j ≤ J + 1 → E i ≤ E j
      --> e : ∀ j < J + 1, ∀ i ≤ n, f j i (E (j + 1)) = f (j + 1) i (E (j + 1))
      --> ⊢ ∃ F, Tower n F ∧ ∀ i ≤ n, ∀ j ≤ J + 1, ∀ (x : ℝ), E j ≤ x → (j < J + 1 → x ≤ E (j + 1)) → F i x = f j i x
      obtain ⟨F, t, s⟩ := ih (fun i j a b => mono i j a (by omega)) fun j hj => e j (by omega)
      --> F : ℕ → ℝ → ℝ;  t : Tower n F
      --> s : ∀ i ≤ n, ∀ j ≤ J, ∀ (x : ℝ), E j ≤ x → (j < J → x ≤ E (j + 1)) → F i x = f j i x
      obtain ⟨G, u, v⟩ := t.glue (h (J + 1)) (E (J + 1)) fun i hi =>
        (s i hi J le_rfl _ (mono _ _ (by omega) le_rfl) (by simp)).trans (e J (by omega) i hi)
      --> G : ℕ → ℝ → ℝ;  u : Tower n G
      --> v : ∀ i ≤ n, ∀ (x : ℝ), (x ≤ E (J + 1) → G i x = F i x) ∧ (E (J + 1) ≤ x → G i x = f (J + 1) i x)
      refine ⟨G, u, fun i hi j hj x a b => ?_⟩
      --> i : ℕ;  hi : i ≤ n;  j : ℕ;  hj : j ≤ J + 1;  x : ℝ;  a : E j ≤ x;  b : j < J + 1 → x ≤ E (j + 1)
      --> ⊢ G i x = f j i x
      rcases hj.eq_or_lt with rfl | hj
      --> hj : J + 1 ≤ J + 1;  a : E (J + 1) ≤ x;  b : J + 1 < J + 1 → x ≤ E (J + 1 + 1)
      --> ⊢ G i x = f (J + 1) i x
      · exact (v i hi x).2 a
      --> hj : j < J + 1
      · exact ((v i hi x).1 ((b hj).trans (mono _ _ hj le_rfl))).trans (s i hi j (by omega) x a fun _ => b hj)
  have r : Tower n fun i x => (-1) ^ i * F i (-x) := ⟨fun i hi x =>
    (((t.1 i hi (-x)).comp x (hasDerivAt_neg x)).const_mul _).congr_deriv (by ring), by have := t.2; /-> this : Continuous (F n)  ⊢ Continuous ((fun i x => (-1) ^ i * F i (-x)) n) -/ fun_prop⟩
  obtain ⟨G, u, v⟩ := r.glue t 0 fun i hi => by
    --> i : ℕ;  hi : i ≤ n  ⊢ (-1) ^ i * F i (-0) = F i 0
    rw [neg_one_pow_eq_pow_mod_two]
    --> ⊢ (-1) ^ (i % 2) * F i (-0) = F i 0
    rcases Nat.mod_two_eq_zero_or_one i with c | c
    --> c : i % 2 = 0
    · simp [c]
    --> c : i % 2 = 1
    · simp [s i hi 0 (by omega) 0 E0.le fun h => E0 ▸ mono 0 1 (by omega) h, z i hi c]
  --> G : ℕ → ℝ → ℝ;  u : Tower n G
  --> v : ∀ i ≤ n, ∀ (x : ℝ), (x ≤ 0 → G i x = (-1) ^ i * F i (-x)) ∧ (0 ≤ x → G i x = F i x)
  refine ⟨G, u, fun i hi => ⟨fun x => ?_, fun j hj x a b => ((v i hi x).2 (E0 ▸ (mono 0 j (by omega) hj).trans a)).trans (s i hi j hj x a b)⟩⟩
  --> i : ℕ;  hi : i ≤ n;  x : ℝ  ⊢ G i (-x) = (-1) ^ i * G i x
  rcases le_total x 0 with c | c
  --> c : x ≤ 0
  · rw [(v i hi x).1 c, (v i hi (-x)).2 (by linarith), ← mul_assoc, ← mul_pow]; /-> ⊢ F i (-x) = (-1 * -1) ^ i * F i (-x) -/ simp
  --> c : 0 ≤ x
  · rw [(v i hi x).2 c, (v i hi (-x)).1 (by linarith), neg_neg]

def jet (p : ℝ[X]) (m w : ℝ) (i : ℕ) (x : ℝ) : ℝ := (derivative^[i] p).eval ((x - m) / w) / w ^ i
lemma jet_deriv (p : ℝ[X]) (m w : ℝ) (i : ℕ) (x : ℝ) : HasDerivAt (jet p m w i) (jet p m w (i + 1) x) x :=
  ((((derivative^[i] p).hasDerivAt _).comp x (((hasDerivAt_id' x).sub_const m).div_const w)).div_const _).congr_deriv
    (by rw [jet, Function.iterate_succ_apply']; /-> ⊢ Polynomial.eval ((x - m) / w) (derivative ((⇑derivative)^[i] p)) * (1 / w) / w ^ i = Polynomial.eval ((x - m) / w) (derivative ((⇑derivative)^[i] p)) / w ^ (i + 1) -/ ring)
lemma jet_tower (n : ℕ) (p : ℝ[X]) (m w : ℝ) : Tower n (jet p m w) :=
  ⟨fun i _ => jet_deriv p m w i, by unfold jet; /-> ⊢ Continuous fun x => Polynomial.eval ((x - m) / w) ((⇑derivative)^[n] p) / w ^ n -/ fun_prop⟩

end SK
end

/-! ## What the numerical program computes -/
noncomputable section
namespace SK
open Real Finset Numerics

attribute [local irreducible] stored sE coarse

section Names
variable (F : Facts)
def fGrid := F.1
def fXmono := F.2.1
def fSgrid := F.2.2.1
def fDimT := F.2.2.2.1
def fDimX := F.2.2.2.2.1
def fRest1 := F.2.2.2.2.2
def fCols := (fRest1 F).1
def fDerX := (fRest1 F).2.1
def fDerU := (fRest1 F).2.2.1
def fG5 := (fRest1 F).2.2.2.1
def fJoinX := (fRest1 F).2.2.2.2.1
def fRest2 := (fRest1 F).2.2.2.2.2
def fOuter := (fRest2 F).1
def fJoinT := (fRest2 F).2.1
def fJump := (fRest2 F).2.2.1
def fEndP := (fRest2 F).2.2.2.1
def fEndS := (fRest2 F).2.2.2.2.1
def fRest3 := (fRest2 F).2.2.2.2.2
def fNorm2 := (fRest3 F).1
def fNorm1 := (fRest3 F).2.1
def fShare := (fRest3 F).2.2.1
def fInit := (fRest3 F).2.2.2.1
def fAbove := (fRest3 F).2.2.2.2.1
def fBelow := (fRest3 F).2.2.2.2.2.1
def fBlocks := (fRest3 F).2.2.2.2.2.2.1
end Names

lemma sg_eq (a : ℕ) : sg a = (-1) ^ a := by
  rw [neg_one_pow_eq_pow_mod_two, sg]; rcases Nat.mod_two_eq_zero_or_one a with h | h <;> simp [h]
lemma nodes_eq {m : ℕ} (h : 0 < m) : nodes m = m * 128 := if_neg h.ne'
lemma cheb_eq {m : ℕ} (h : 0 < nodes m) (b i : ℕ) : cheb m b i = TC b (nd (nodes m) i) := by
  rw [cheb, cosine, if_pos (Nat.mod_lt _ (by omega)), nd, TC_cos, ← cos_add_nat_mul_two_pi _ (b * (4 * i + 1) / (4 * nodes m)), th]
  --> ⊢ cos (↑(b * (4 * i + 1) % (4 * nodes m)) * π / (2 * ↑(nodes m)) + ↑(b * (4 * i + 1) / (4 * nodes m)) * (2 * π)) = cos (↑b * ((4 * ↑i + 1) * π / (2 * ↑(nodes m))))
  have := congrArg (Nat.cast (R := ℝ)) (Nat.mod_add_div (b * (4 * i + 1)) (4 * nodes m))
  --> this : ↑(b * (4 * i + 1) % (4 * nodes m) + 4 * nodes m * (b * (4 * i + 1) / (4 * nodes m))) = ↑(b * (4 * i + 1))
  push_cast at this; congr 1; field_simp; /-> this : ↑(b * (4 * i + 1) % (4 * nodes m)) + 4 * ↑(nodes m) * ↑(b * (4 * i + 1) / (4 * nodes m)) = ↑b * (4 * ↑i + 1)  ⊢ ↑(b * (4 * i + 1) % (4 * nodes m)) + 2 ^ 2 * ↑(nodes m) * ↑(b * (4 * i + 1) / (4 * nodes m)) = ↑b * (4 * ↑i + 1) -/ linarith
lemma cheb_eq' {m : ℕ} (h : 0 < m) (b i : ℕ) : cheb m b i = TC b (nd (m * 128) i) := by
  rw [cheb_eq (by rw [nodes_eq h]; omega), nodes_eq h]
lemma twiddle_eq (n p m b i : ℕ) : twiddle n p m b i = n * cheb m b i := add_sub_cancel_right _ _
lemma second_eq (l : ℕ) (y : ℝ) : second l y = UC l y := by
  induction l using Nat.twoStepInduction with
  --> ⊢ second 0 y = UC 0 y
  | zero => rw [second]; /-> ⊢ (if 0 = 0 then 1 else if 0 = 1 then 2 * y else 2 * y * second (0 - 1) y - second (0 - 2) y) = UC 0 y -/ simp [UC]
  --> ⊢ second 1 y = UC 1 y
  | one => rw [second]; /-> ⊢ (if 1 = 0 then 1 else if 1 = 1 then 2 * y else 2 * y * second (1 - 1) y - second (1 - 2) y) = UC 1 y -/ simp [UC]
  --> n : ℕ;  a : second n y = UC n y;  b : second (n + 1) y = UC (n + 1) y
  --> ⊢ second (n + 2) y = UC (n + 2) y
  | more n a b => rw [second]; /-> ⊢ (if n + 2 = 0 then 1 else if n + 2 = 1 then 2 * y else 2 * y * second (n + 2 - 1) y - second (n + 2 - 2) y) = UC (n + 2) y -/ simp [a, b, UC, Polynomial.Chebyshev.U_add_two]
lemma TC1 (x : ℝ) : TC 1 x = x := by simp [TC]
lemma fejer_eq {m i : ℕ} (h : i < nodes m) : fejer m i = fw (nodes m) i := by
  rw [fejer, if_pos h, fw]; congr 1
  --> ⊢ (∑ b ∈ range (nodes m), if b % 2 = 0 then moment b * cheb m b i else 0) = ∑ k ∈ range (nodes m), wk k * mo k * TC k (nd (nodes m) i)
  refine sum_congr rfl fun b _ => ?_
  --> b : ℕ;  x✝ : b ∈ range (nodes m)
  --> ⊢ (if b % 2 = 0 then moment b * cheb m b i else 0) = wk b * mo b * TC b (nd (nodes m) i)
  rw [cheb_eq (by omega), moment, wk, mo]; /-> ⊢ (if b % 2 = 0 then (if b = 0 then 1.0 else 2.0) * (2 / (1 - ↑b ^ 2)) * TC b (nd (nodes m) i) else 0) = ((if b = 0 then 1 else 2) * if b % 2 = 0 then 2 / (1 - ↑b ^ 2) else 0) * TC b (nd (nodes m) i) -/ split_ifs <;> norm_num

lemma first_ok {m n : ℕ} (m0 : 0 < m) (p i : ℕ) (c : ℕ → ℝ) (z : ∀ b, n ≤ b → c b = 0) :
    ch 128 (fun a => c a + ∑ l ∈ range ((n - 1) / 128), if a = 0 then twiddle 1 p m (128 * (l + 1)) (i % (m * 1)) * c (128 * (l + 1)) else
      chebU p m (i % (m * 1)) (l + 1) * c (128 * (l + 1) + a) - chebU p m (i % (m * 1)) l * c (128 * (l + 2) - a)) (nd (m * 128) i) =
      ch n c (nd (m * 128) i) := by
  have e := TC_mod m0 (show 0 < 128 by omega)
  --> e : ∀ (k i : ℕ), TC (128 * k) (nd (m * 128) (i % m)) = TC (128 * k) (nd (m * 128) i)
  have e1 := e 1 i
  --> e1 : TC (128 * 1) (nd (m * 128) (i % m)) = TC (128 * 1) (nd (m * 128) i)
  simp only [twiddle_eq, chebU, add_sub_cancel_right, second_eq, cheb_eq' m0, mul_one, Nat.cast_one, one_mul] at e1 ⊢
  --> e1 : TC 128 (nd (m * 128) (i % m)) = TC 128 (nd (m * 128) i)
  --> ⊢ ch 128 (fun a => c a + ∑ x ∈ range ((n - 1) / 128), if a = 0 then TC (128 * (x + 1)) (nd (m * 128) (i % m)) * c (128 * (x + 1)) else UC (x + 1) (TC 128 (nd (m * 128) (i % m))) * c (128 * (x + 1) + a) - UC x (TC 128 (nd (m * 128) (i % m))) * c (128 * (x + 2) - a)) (nd (m * 128) i) = ch n c (nd (m * 128) i)
  simp only [e, e1]
  --> ⊢ ch 128 (fun a => c a + ∑ x ∈ range ((n - 1) / 128), if a = 0 then TC (128 * (x + 1)) (nd (m * 128) i) * c (128 * (x + 1)) else UC (x + 1) (TC 128 (nd (m * 128) i)) * c (128 * (x + 1) + a) - UC x (TC 128 (nd (m * 128) i)) * c (128 * (x + 2) - a)) (nd (m * 128) i) = ch n c (nd (m * 128) i)
  exact (fold_all 128 _ c _).trans (ch_pad z (by omega) _)

lemma half_ok {m w q : ℕ} (m0 : 0 < m) (h : w * q = 128) (p i : ℕ) (c : ℕ → ℝ) :
    ch q (fun a => if a = 0 then c 0 + twiddle 1 p m q (i % (m * w)) * c q else c a + twiddle 2 p m q (i % (m * w)) * c (q + a) - c (2 * q - a))
      (nd (m * 128) i) = ch (2 * q) c (nd (m * 128) i) := by
  have e := TC_mod (m := m * w) (q := q) (Nat.mul_pos m0 (Nat.pos_of_ne_zero (by rintro rfl; simp at h))) (Nat.pos_of_ne_zero (by rintro rfl; simp at h)) 1 i
  --> e : TC (q * 1) (nd (m * w * q) (i % (m * w))) = TC (q * 1) (nd (m * w * q) i)
  rw [mul_one, mul_assoc, h] at e
  --> e : TC q (nd (m * 128) (i % (m * w))) = TC q (nd (m * 128) i)
  simp only [twiddle_eq, cheb_eq' m0, e, Nat.cast_one, one_mul, Nat.cast_ofNat]
  --> ⊢ ch q (fun a => if a = 0 then c 0 + TC q (nd (m * 128) i) * c q else c a + 2 * TC q (nd (m * 128) i) * c (q + a) - c (2 * q - a)) (nd (m * 128) i) = ch (2 * q) c (nd (m * 128) i)
  exact fold_half q c _

/-- A coefficient in `v` at the time `u`, and the whole series. -/
def pu (f k j : ℕ) (u : ℝ) (b : ℕ) : ℝ := ch (dD (f / 4) k) (fun a => co f k j a b) u
def pl (f k j : ℕ) (u v : ℝ) : ℝ := ch (dn (f / 4) j) (pu f k j u) v
lemma pu_zero {f j b : ℕ} (h : dn (f / 4) j ≤ b) (k : ℕ) (u : ℝ) : pu f k j u b = 0 := by simp [pu, ch, co, h.not_gt]

def gg (k : ℕ) (u : ℝ) : ℝ := (pu 12 k 0 u 0 - pu 15 k 0 u 0 / hs k) / 2
def rF (k j : ℕ) (u v : ℝ) : ℝ := pl 3 k j u v / hs k - pl 0 k j u v + xiAt j v * (pl 1 k j u v / hw j) + pl 2 k j u v / hw j ^ 2 +
  gg k u * ((pl 1 k j u v / hw j) ^ 2 - 1)
def rP (k j : ℕ) (u v : ℝ) : ℝ := pl 7 k j u v / hs k - pl 4 k j u v - pl 6 k j u v / hw j ^ 2 + xiAt j v * (pl 5 k j u v / hw j) +
  2 * gg k u * (pl 2 k j u v / hw j ^ 2 * pl 4 k j u v + pl 1 k j u v / hw j * (pl 5 k j u v / hw j))
def rS (k j : ℕ) (u v : ℝ) : ℝ := pl 2 k j u v / hw j ^ 2 - pl 8 k j u v ^ 2
def ssq (j : ℕ) (f : ℝ → ℝ) : ℝ := ∑ i ∈ range (mX j * 128), f (nd (mX j * 128) i) ^ 2
def quad (f : ℕ → ℝ → ℝ) : ℝ := 2 * ∑ j ∈ range nJ, hw j * ∑ i ∈ range (mX j * 128), fw (mX j * 128) i * f j (nd (mX j * 128) i)
def q2 (k : ℕ) (u : ℝ) : ℝ := quad (fun j v => pl 4 k j u v * (pl 2 k j u v / hw j ^ 2) ^ 2) - 1
def q1 (k : ℕ) (u : ℝ) : ℝ := quad (fun j v => pl 4 k j u v * (pl 2 k j u v / hw j ^ 2)) - pu 12 k 0 u 0
def q0 (k : ℕ) (u : ℝ) : ℝ := quad (fun j v => pl 4 k j u v * rF k j u v) + (pu 19 k 0 u 0 / hs k - 3 * pu 16 k 0 u 0 + gg k u)
def err (k : ℕ) (u : ℝ) : ℝ :=
  ∑ j ∈ range nJ, (ssq j (rF k j u) / tolF j ^ 2 + ssq j (rP k j u) / tolP k j ^ 2 + ssq j (rS k j u) / (1 / 10 ^ 8) ^ 2) +
    q2 k u ^ 2 / (eps / 2 / exp (-sE k)) ^ 2 + q1 k u ^ 2 / (eps / 2 / exp (-sE k) ^ 2) ^ 2 + q0 k u ^ 2 / (eps ^ 2 / exp (-sE k) ^ 3) ^ 2

def IT (k w q c : ℕ) (T : ℕ → ℕ → ℝ) : Prop := ∀ i, i % (mT k * w) = c → ∀ l,
  ch q (T l) (nd (mT k * 128) i) = pu (colF l) k (colJ l) (nd (mT k * 128) i) (colB l)
lemma IT.half {k c c' : ℕ} {T : ℕ → ℕ → ℝ} (w q : ℕ) (h : IT k w (2 * q) c T) (m0 : 0 < mT k) (e : 2 * w * q = 128) (hc : c' % (mT k * w) = c) :
    IT k (2 * w) q c' fun i a => if a = 0 then T i 0 + twiddle 1 (colP i) (mT k) q c' * T i q else
      T i a + twiddle 2 (colP i) (mT k) q c' * T i (q + a) - T i (2 * q - a) := by
  rintro i rfl l
  --> i : ℕ;  hc : i % (mT k * (2 * w)) % (mT k * w) = c;  l : ℕ
  --> ⊢ ch q ((fun i_1 a => if a = 0 then T i_1 0 + twiddle 1 (colP i_1) (mT k) q (i % (mT k * (2 * w))) * T i_1 q else T i_1 a + twiddle 2 (colP i_1) (mT k) q (i % (mT k * (2 * w))) * T i_1 (q + a) - T i_1 (2 * q - a)) l) (nd (mT k * 128) i) = pu (colF l) k (colJ l) (nd (mT k * 128) i) (colB l)
  exact (half_ok m0 e _ i (T l)).trans (h i (by rw [← hc, Nat.mod_mod_of_dvd _ ⟨2, by ring⟩]) l)
lemma dfs {m c : ℕ} (w q : ℕ) (E : ℕ → ℝ) {lev : ℕ → ℝ} (hc : c < m * w)
    (h : ∀ c' < m * (2 * w), c' % (m * w) = c → lev c' = ∑ l ∈ range q, E (c' + m * (2 * w) * l)) :
    ∑ l ∈ range 2, lev (c + m * w * l) = ∑ l ∈ range (2 * q), E (c + m * w * l) := by
  rw [← sum_split]; refine sum_congr rfl fun b hb => ?_
  --> b : ℕ;  hb : b ∈ range 2  ⊢ lev (c + m * w * b) = ∑ l ∈ range q, E (c + m * w * (b + 2 * l))
  rw [h _ (by have := mem_range.1 hb; interval_cases b <;> linarith) (by simp [Nat.mod_eq_of_lt hc])]
  --> ⊢ ∑ l ∈ range q, E (c + m * w * b + m * (2 * w) * l) = ∑ l ∈ range q, E (c + m * w * (b + 2 * l))
  exact sum_congr rfl fun l _ => by congr 1; /-> l : ℕ;  x✝ : l ∈ range q  ⊢ c + m * w * b + m * (2 * w) * l = c + m * w * (b + 2 * l) -/ ring

def IX (S : ℕ → ℕ → ℕ → ℝ) (w q : ℕ) (T : ℕ → ℕ → ℕ → ℕ → ℝ) : Prop := ∀ j, 0 < mX j → ∀ f < 7, ∀ i,
  ch q (T j f (i % (mX j * w))) (nd (mX j * 128) i) = ch (dn (f / 3) j) (S j f) (nd (mX j * 128) i)
lemma IX.half {S : ℕ → ℕ → ℕ → ℝ} {T : ℕ → ℕ → ℕ → ℕ → ℝ} (w q : ℕ) (h : IX S w (2 * q) T) (e : 2 * w * q = 128) :
    IX S (2 * w) q fun j f c b => if c < mX j * (2 * w) then
      if b = 0 then T j f (c % (mX j * w)) 0 + twiddle 1 (f / 3) (mX j) q c * T j f (c % (mX j * w)) q else
      T j f (c % (mX j * w)) b + twiddle 2 (f / 3) (mX j) q c * T j f (c % (mX j * w)) (q + b) - T j f (c % (mX j * w)) (2 * q - b) else 0 := by
  intro j m0 f hf i
  --> j : ℕ;  m0 : 0 < mX j;  f : ℕ;  hf : f < 7;  i : ℕ
  --> ⊢ ch q ((fun j f c b => …) j f (i % (mX j * (2 * w)))) (nd (mX j * 128) i) = ch (dn (f / 3) j) (S j f) (nd (mX j * 128) i)
  have w0 : 0 < w := Nat.pos_of_ne_zero (by rintro rfl; /-> h : IX S 0 (2 * q) T;  e : 2 * 0 * q = 128  ⊢ False -/ simp at e)
  simp only [Nat.mod_lt i (show 0 < mX j * (2 * w) by positivity), if_true, Nat.mod_mod_of_dvd i (show mX j * w ∣ mX j * (2 * w) from ⟨2, by ring⟩)]
  --> ⊢ ch q (fun b => if b = 0 then T j f (i % (mX j * w)) 0 + twiddle 1 (f / 3) (mX j) q (i % (mX j * (2 * w))) * T j f (i % (mX j * w)) q else T j f (i % (mX j * w)) b + twiddle 2 (f / 3) (mX j) q (i % (mX j * (2 * w))) * T j f (i % (mX j * w)) (q + b) - T j f (i % (mX j * w)) (2 * q - b)) (nd (mX j * 128) i) = …
  exact (half_ok m0 e _ i _).trans (h j m0 f hf i)

set_option hygiene false in
macro "descend" w:num q:num : tactic => `(tactic| (
  refine dfs $w $q (fun i => err k (nd (mT k * 128) i)) (lev := lev) hc fun c hc hm => ?_
  unfold lev
  clear lev
  extract_lets +onlyGivenNames t lev
  have h : IT k (2 * $w) $q c t := IT.half $w $q h m0 rfl hm))

lemma block_eq (F : Facts) {k c : ℕ} (hc : c < mT k) : block k c = ∑ l ∈ range 128, err k (nd (mT k * 128) (c + mT k * 1 * l)) := by
  have m0 : 0 < mT k := by omega
  replace hc : c < mT k * 1 := by omega
  unfold block
  extract_lets +onlyGivenNames t lev
  --> t : ℕ → ℕ → ℝ;  lev : ℕ → ℝ
  --> ⊢ ∑ l ∈ range 2, lev (c + mT k * 1 * l) = ∑ l ∈ range 128, err k (nd (mT k * 128) (c + mT k * 1 * l))
  have h : IT k 1 128 c t := by
    intro i hi l; simp only [t, ← hi]
    --> i : ℕ;  hi : i % (mT k * 1) = c;  l : ℕ  ⊢ (long)
    exact first_ok m0 _ i (fun a => co (colF l) k (colJ l) a (colB l)) fun a ha => by simp [co, ha.not_gt]
  descend 1 64
  --> hc✝ : c✝ < mT k * 1;  h✝ : IT k 1 128 c✝ t✝;  hc : c < mT k * (2 * 1);  hm : c % (mT k * 1) = c✝
  --> h : IT k (2 * 1) 64 c t
  --> ⊢ ∑ l ∈ range 2, lev (c + mT k * 2 * l) = ∑ l ∈ range 64, err k (nd (mT k * 128) (c + mT k * (2 * 1) * l))
  descend 2 32
  --> hc✝¹ : c✝¹ < mT k * 1;  h✝¹ : IT k 1 128 c✝¹ t✝¹;  hc✝ : c✝ < mT k * (2 * 1)
  --> hm✝ : c✝ % (mT k * 1) = c✝¹;  h✝ : IT k (2 * 1) 64 c✝ t✝;  hc : c < mT k * (2 * 2)
  --> hm : c % (mT k * 2) = c✝;  h : IT k (2 * 2) 32 c t
  --> ⊢ ∑ l ∈ range 2, lev (c + mT k * 4 * l) = ∑ l ∈ range 32, err k (nd (mT k * 128) (c + mT k * (2 * 2) * l))
  descend 4 16
  --> hc✝² : c✝² < mT k * 1;  h✝² : IT k 1 128 c✝² t✝²;  hc✝¹ : c✝¹ < mT k * (2 * 1)
  --> hm✝¹ : c✝¹ % (mT k * 1) = c✝²;  h✝¹ : IT k (2 * 1) 64 c✝¹ t✝¹;  hc✝ : c✝ < mT k * (2 * 2)
  --> hm✝ : c✝ % (mT k * 2) = c✝¹;  h✝ : IT k (2 * 2) 32 c✝ t✝;  hc : c < mT k * (2 * 4)
  --> hm : c % (mT k * 4) = c✝;  h : IT k (2 * 4) 16 c t
  --> ⊢ ∑ l ∈ range 2, lev (c + mT k * 8 * l) = ∑ l ∈ range 16, err k (nd (mT k * 128) (c + mT k * (2 * 4) * l))
  descend 8 8
  --> hc✝³ : c✝³ < mT k * 1;  h✝³ : IT k 1 128 c✝³ t✝³;  hc✝² : c✝² < mT k * (2 * 1)
  --> hm✝² : c✝² % (mT k * 1) = c✝³;  h✝² : IT k (2 * 1) 64 c✝² t✝²;  hc✝¹ : c✝¹ < mT k * (2 * 2)
  --> hm✝¹ : c✝¹ % (mT k * 2) = c✝²;  h✝¹ : IT k (2 * 2) 32 c✝¹ t✝¹;  hc✝ : c✝ < mT k * (2 * 4)
  --> hm✝ : c✝ % (mT k * 4) = c✝¹;  h✝ : IT k (2 * 4) 16 c✝ t✝;  hc : c < mT k * (2 * 8)
  --> hm : c % (mT k * 8) = c✝;  h : IT k (2 * 8) 8 c t
  --> ⊢ ∑ l ∈ range 2, lev (c + mT k * 16 * l) = ∑ l ∈ range 8, err k (nd (mT k * 128) (c + mT k * (2 * 8) * l))
  descend 16 4
  --> hc✝⁴ : c✝⁴ < mT k * 1;  h✝⁴ : IT k 1 128 c✝⁴ t✝⁴;  hc✝³ : c✝³ < mT k * (2 * 1)
  --> hm✝³ : c✝³ % (mT k * 1) = c✝⁴;  h✝³ : IT k (2 * 1) 64 c✝³ t✝³;  hc✝² : c✝² < mT k * (2 * 2)
  --> hm✝² : c✝² % (mT k * 2) = c✝³;  h✝² : IT k (2 * 2) 32 c✝² t✝²;  hc✝¹ : c✝¹ < mT k * (2 * 4)
  --> hm✝¹ : c✝¹ % (mT k * 4) = c✝²;  h✝¹ : IT k (2 * 4) 16 c✝¹ t✝¹;  hc✝ : c✝ < mT k * (2 * 8)
  --> hm✝ : c✝ % (mT k * 8) = c✝¹;  h✝ : IT k (2 * 8) 8 c✝ t✝;  hc : c < mT k * (2 * 16)
  --> hm : c % (mT k * 16) = c✝;  h : IT k (2 * 16) 4 c t
  --> ⊢ ∑ l ∈ range 2, lev (c + mT k * 32 * l) = ∑ l ∈ range 4, err k (nd (mT k * 128) (c + mT k * (2 * 16) * l))
  descend 32 2
  --> hc✝⁵ : c✝⁵ < mT k * 1;  h✝⁵ : IT k 1 128 c✝⁵ t✝⁵;  hc✝⁴ : c✝⁴ < mT k * (2 * 1)
  --> hm✝⁴ : c✝⁴ % (mT k * 1) = c✝⁵;  h✝⁴ : IT k (2 * 1) 64 c✝⁴ t✝⁴;  hc✝³ : c✝³ < mT k * (2 * 2)
  --> hm✝³ : c✝³ % (mT k * 2) = c✝⁴;  h✝³ : IT k (2 * 2) 32 c✝³ t✝³;  hc✝² : c✝² < mT k * (2 * 4)
  --> hm✝² : c✝² % (mT k * 4) = c✝³;  h✝² : IT k (2 * 4) 16 c✝² t✝²;  hc✝¹ : c✝¹ < mT k * (2 * 8)
  --> hm✝¹ : c✝¹ % (mT k * 8) = c✝²;  h✝¹ : IT k (2 * 8) 8 c✝¹ t✝¹;  hc✝ : c✝ < mT k * (2 * 16)
  --> hm✝ : c✝ % (mT k * 16) = c✝¹;  h✝ : IT k (2 * 16) 4 c✝ t✝;  hc : c < mT k * (2 * 32)
  --> hm : c % (mT k * 32) = c✝;  h : IT k (2 * 32) 2 c t
  --> ⊢ ∑ l ∈ range 2, lev (c + mT k * 64 * l) = ∑ l ∈ range 2, err k (nd (mT k * 128) (c + mT k * (2 * 32) * l))
  descend 64 1
  --> hc✝⁶ : c✝⁶ < mT k * 1;  h✝⁶ : IT k 1 128 c✝⁶ t✝⁶;  hc✝⁵ : c✝⁵ < mT k * (2 * 1)
  --> hm✝⁵ : c✝⁵ % (mT k * 1) = c✝⁶;  h✝⁵ : IT k (2 * 1) 64 c✝⁵ t✝⁵;  hc✝⁴ : c✝⁴ < mT k * (2 * 2)
  --> hm✝⁴ : c✝⁴ % (mT k * 2) = c✝⁵;  h✝⁴ : IT k (2 * 2) 32 c✝⁴ t✝⁴;  hc✝³ : c✝³ < mT k * (2 * 4)
  --> hm✝³ : c✝³ % (mT k * 4) = c✝⁴;  h✝³ : IT k (2 * 4) 16 c✝³ t✝³;  hc✝² : c✝² < mT k * (2 * 8)
  --> hm✝² : c✝² % (mT k * 8) = c✝³;  h✝² : IT k (2 * 8) 8 c✝² t✝²;  hc✝¹ : c✝¹ < mT k * (2 * 16)
  --> hm✝¹ : c✝¹ % (mT k * 16) = c✝²;  h✝¹ : IT k (2 * 16) 4 c✝¹ t✝¹;  hc✝ : c✝ < mT k * (2 * 32)
  --> hm✝ : c✝ % (mT k * 32) = c✝¹;  h✝ : IT k (2 * 32) 2 c✝ t✝;  hc : c < mT k * (2 * 64)
  --> hm : c % (mT k * 64) = c✝;  lev : ℕ → ℕ → ℕ → ℝ;  h : IT k (2 * 64) 1 c t  ⊢ (long)
  extract_lets +onlyGivenNames x8 x7 x6 x5 x4 x3 x2 x1 x0 g resF
  --> x8 : ℕ → ℕ → ℕ → ℝ;  x7 x6 x5 x4 x3 x2 x1 x0 : ℕ → ℕ → ℕ → ℕ → ℝ;  g : ℝ;  resF : ℕ → ℕ → ℝ  ⊢ (long)
  have one (c : ℕ → ℝ) (x : ℝ) : ch 1 c x = c 0 := by simp [ch, TC]
  replace h := h c (Nat.mod_eq_of_lt hc)
  --> h : ∀ (l : ℕ), ch 1 (t l) (nd (mT k * 128) c) = pu (colF l) k (colJ l) (nd (mT k * 128) c) (colB l)
  --> ⊢ (long)
  rw [sum_range_one, mul_zero, add_zero]
  generalize nd (mT k * 128) c = u at h
  --> u : ℝ;  h : ∀ (l : ℕ), ch 1 (t l) u = pu (colF l) k (colJ l) u (colB l)  ⊢ (long)
  have hn {j} (hj : j < nJ) (f b) (hf : f < 9 ∨ (11 < f ∧ f < 20)) : lev f j b = pu f k j u b := by
    unfold lev; split_ifs with hb
    --> hb : b < dn (f / 4) j  ⊢ t (col f j + b) 0 = pu f k j u b
    · obtain ⟨a1, a2, a3⟩ := fCols F f (by omega) j hj b (by rwa [if_neg (by omega)])
      --> a1 : colF (col f j + b) = f;  a2 : colJ (col f j + b) = j;  a3 : colB (col f j + b) = b
      rw [← one (t _) u, h, a1, a2, a3]
    --> hb : ¬b < dn (f / 4) j  ⊢ 0 = pu f k j u b
    · rw [pu_zero (not_lt.1 hb)]
  have hz (f j b) (hb : dn (f / 4) j ≤ b) : lev f j b = 0 := if_neg hb.not_gt
  have h7 : IX x8 1 128 x7 := fun j m0 f hf i => by
    --> j : ℕ;  m0 : 0 < mX j;  f : ℕ;  hf : f < 7;  i : ℕ
    --> ⊢ ch 128 (x7 j f (i % (mX j * 1))) (nd (mX j * 128) i) = ch (dn (f / 3) j) (x8 j f) (nd (mX j * 128) i)
    simp only [x7, Nat.mod_lt i (show 0 < mX j * 1 by omega), if_true]
    --> ⊢ ch 128 (fun b => x8 j f b + ∑ l ∈ range ((dn (f / 3) j - 1) / 128), if b = 0 then twiddle 1 (f / 3) (mX j) (128 * (l + 1)) (i % (mX j * 1)) * x8 j f (128 * (l + 1)) else chebU (f / 3) (mX j) (i % (mX j * 1)) (l + 1) * x8 j f (128 * (l + 1) + b) - chebU (f / 3) (mX j) (i % (mX j * 1)) l * x8 j f (128 * (l + 2) - b)) (nd (mX j * 128) i) = …
    refine first_ok m0 _ i (x8 j f) fun b hb => ?_
    --> b : ℕ;  hb : dn (f / 3) j ≤ b  ⊢ x8 j f b = 0
    interval_cases f <;> simp at hb <;> simp [x8, hz, hb]
  have h6 : IX x8 2 64 x6 := h7.half 1 64 rfl
  have h5 : IX x8 4 32 x5 := h6.half 2 32 rfl
  have h4 : IX x8 8 16 x4 := h5.half 4 16 rfl
  have h3 : IX x8 16 8 x3 := h4.half 8 8 rfl
  have h2 : IX x8 32 4 x2 := h3.half 16 4 rfl
  have h1 : IX x8 64 2 x1 := h2.half 32 2 rfl
  have h0 : IX x8 128 1 x0 := h1.half 64 1 rfl
  have J0 : 0 < nJ := by have := (fGrid F).2.2.2.1; /-> this : nA < nJ -/ omega
  have hg : g = gg k u := by simp [g, hn J0, gg]
  have hv {j i} (hj : j ∈ range nJ) (hi : i ∈ range (mX j * 128)) : let v := nd (mX j * 128) i
      x0 j 0 i 0 = pl 3 k j u v / hs k - pl 0 k j u v ∧ x0 j 1 i 0 = pl 1 k j u v / hw j ∧ x0 j 2 i 0 = pl 2 k j u v / hw j ^ 2 ∧
      x0 j 3 i 0 = pl 7 k j u v / hs k - pl 4 k j u v - pl 6 k j u v / hw j ^ 2 ∧ x0 j 4 i 0 = pl 4 k j u v ∧
      x0 j 5 i 0 = pl 5 k j u v / hw j ∧ x0 j 6 i 0 = pl 8 k j u v ∧ xiNode j i = xiAt j v ∧ fejer (mX j) i = fw (mX j * 128) i ∧ i < mX j * 128 := by
    rw [mem_range] at hj hi
    --> hj : j < nJ;  hi : i < mX j * 128
    have m0 : 0 < mX j := by omega
    have e (f) (hf) := h0 j m0 f hf i
    --> e : ∀ f < 7, ch 1 (x0 j f (i % (mX j * 128))) (nd (mX j * 128) i) = ch (dn (f / 3) j) (x8 j f) (nd (mX j * 128) i)
    simp only [one, Nat.mod_eq_of_lt hi] at e
    --> e : ∀ f < 7, x0 j f i 0 = ch (dn (f / 3) j) (x8 j f) (nd (mX j * 128) i)
    simp [e, x8, hn hj, ch_sub, ch_div, pl, xiNode, cheb_eq' m0, TC1, hi, fejer_eq, nodes_eq m0]
  simp only [err, q2, q1, q0, quad, ssq, hn J0 12 0 (by omega), hn J0 19 0 (by omega), hn J0 16 0 (by omega), resF, hg]
  dsimp only at hv
  simp +contextual only [hv, if_true, rF, rP, rS]

lemma pl_u (f k j : ℕ) (v : ℝ) : Pol (dD (f / 4) k) fun u => pl f k j u v := .sum fun _ _ => (Pol.ch _ _).mulc _
lemma pu_u (f k j b : ℕ) : Pol (dD (f / 4) k) fun u => pu f k j u b := .ch _ _
lemma pl_v (f k j : ℕ) (u : ℝ) : Pol (dn (f / 4) j) fun v => pl f k j u v := .ch _ _
lemma xi_v (j : ℕ) : Pol 1 (xiAt j) := (Pol.const _).add (Pol.id.cmul _)
lemma gg_u (k : ℕ) : Pol (dD 3 k) (gg k) := ((pu_u 12 k 0 0).sub ((pu_u 15 k 0 0).div _)).div _
lemma Pol.up {n m : ℕ} {f : ℝ → ℝ} (h : Pol n f) (k : n ≤ m := by (try simp only [Nat.reduceDiv]); omega) : Pol m f := h.mono k
lemma rF_u (k j : ℕ) (v : ℝ) : Pol (dD 3 k + dD 0 k * 2) fun u => rF k j u v :=
  (((((pl_u 3 k j v).div _).sub (pl_u 0 k j v)).add (((pl_u 1 k j v).div _).cmul _)).add ((pl_u 2 k j v).div _)).up.add
    ((gg_u k).mul ((((pl_u 1 k j v).div _).pow 2).sub (.const _)))
lemma rF_v (k : ℕ) {j : ℕ} (h : 0 < dn 0 j) (u : ℝ) : Pol (dn 0 j * 2) (rF k j u) :=
  (((((pl_v 3 k j u).div _).sub (pl_v 0 k j u)).up.add ((xi_v j).mul ((pl_v 1 k j u).div _)).up).add ((pl_v 2 k j u).div _).up).add
    (((((pl_v 1 k j u).div _).pow 2).sub (.const _)).cmul _)
lemma rP_u (k j : ℕ) (v : ℝ) : Pol (dD 3 k + (dD 0 k + dD 1 k)) fun u => rP k j u v :=
  (((((pl_u 7 k j v).div _).sub (pl_u 4 k j v)).sub ((pl_u 6 k j v).div _)).add (((pl_u 5 k j v).div _).cmul _)).up.add
    (((gg_u k).cmul _).mul ((((pl_u 2 k j v).div _).mul (pl_u 4 k j v)).add (((pl_u 1 k j v).div _).mul ((pl_u 5 k j v).div _))))
lemma rP_v (k : ℕ) {j : ℕ} (h : 0 < dn 0 j) (u : ℝ) : Pol (dn 0 j + dn 1 j) (rP k j u) :=
  (((((pl_v 7 k j u).div _).sub (pl_v 4 k j u)).sub ((pl_v 6 k j u).div _)).up.add ((xi_v j).mul ((pl_v 5 k j u).div _)).up).add
    (((((pl_v 2 k j u).div _).mul (pl_v 4 k j u)).add (((pl_v 1 k j u).div _).mul ((pl_v 5 k j u).div _))).cmul _)
lemma quad_u {n : ℕ} {f : ℝ → ℕ → ℝ → ℝ} (h : ∀ j v, Pol n fun u => f u j v) : Pol n fun u => quad (f u) :=
  (Pol.sum fun j _ => (Pol.sum fun _ _ => (h j _).cmul _).cmul _).cmul _

lemma err_le (F : Facts) {k : ℕ} (hk : k < nK) {u : ℝ} (hu : |u| ≤ 1) : err k u ≤ 1 / 2 := by
  obtain ⟨d1, d2, d3, d4, d5, d6⟩ := fDimT F k hk
  --> d1 : 0 < dD 0 k;  d2 : 0 < dD 3 k;  d3 : dD 5 k = dD 3 k;  d4 : 2 * dD 2 k < mT k * 128
  --> d5 : dD 4 k < mT k * 128;  d6 : dD 1 k + 2 * dD 0 k + dD 3 k < mT k * 128
  have b := fBlocks F k hk
  --> b : ∑ c ∈ range (mT k), blocks k c ≤ 1 / 4
  unfold blocks at b
  --> b : (∑ c ∈ range (mT k), if c < mT k then block k c else 0) ≤ 1 / 4
  rw [sum_congr rfl fun c hc => (if_pos (mem_range.1 hc)).trans (block_eq F (mem_range.1 hc)), mul_one,
    sum_split fun i => err k (nd (mT k * 128) i)] at b
  --> b : ∑ i ∈ range (mT k * 128), err k (nd (mT k * 128) i) ≤ 1 / 4
  have c {f} (h : Pol (mT k * 128 - 1) f) := h.ctl (N := mT k * 128) (by omega)
  --> c : ∀ {f : ℝ → ℝ}, Pol (mT k * 128 - 1) f → Ctl (mT k * 128) fun x => f x ^ 2
  have : Ctl (mT k * 128) (err k) := by
    refine (((Ctl.sum fun j _ => (((Ctl.sum fun i _ => c (rF_u k j _).up).div _).add ((Ctl.sum fun i _ => c (rP_u k j _).up).div _)).add
      ((Ctl.sum fun i _ => c ?_).div _)).add ((c ?_).div _)).add ((c ?_).div _)).add ((c ?_).div _)
    --> j : ℕ;  x✝¹ : j < nJ;  i : ℕ;  x✝ : i < mX j * 128
    --> ⊢ Pol (mT k * 128 - 1) fun x => rS k j x (nd (mX j * 128) i)
    · exact ((pl_u 2 k j _).div _).up.sub ((pl_u 8 k j _).pow 2).up
    --> ⊢ Pol (mT k * 128 - 1) (q2 k)
    · exact (quad_u fun j v => ((pl_u 4 k j v).mul (((pl_u 2 k j v).div _).pow 2)).up).sub (.const _)
    --> ⊢ Pol (mT k * 128 - 1) (q1 k)
    · exact (quad_u fun j v => ((pl_u 4 k j v).mul ((pl_u 2 k j v).div _)).up).sub (pu_u 12 k 0 0).up
    --> ⊢ Pol (mT k * 128 - 1) (q0 k)
    · exact (quad_u fun j v => ((pl_u 4 k j v).mul (rF_u k j v)).up).add ((((pu_u 19 k 0 0).div _).sub ((pu_u 16 k 0 0).cmul _)).up.add (gg_u k).up)
  linarith [this u hu]

end SK
end

/-! ## The tiles form an approximate solution -/
noncomputable section
namespace SK
open Real Finset Numerics Filter Topology
open Polynomial (derivative)

attribute [local irreducible] stored sE coarse

def us (k : ℕ) (s : ℝ) : ℝ := (s - (sE k + hs k)) / hs k
lemma us_deriv (k : ℕ) (s : ℝ) : HasDerivAt (us k) (1 / hs k) s := ((hasDerivAt_id' s).sub_const _).div_const _
@[fun_prop] lemma us_smooth (k : ℕ) (n : WithTop ℕ∞) : ContDiff ℝ n (us k) := by unfold us; /-> ⊢ ContDiff ℝ n fun s => (s - (sE k + hs k)) / hs k -/ fun_prop
@[fun_prop] lemma rr_smooth (n : WithTop ℕ∞) : ContDiff ℝ n rr := by unfold rr; /-> ⊢ ContDiff ℝ n fun s => rexp (-s) -/ fun_prop
@[fun_prop] lemma TC_smooth (k : ℕ) (n : WithTop ℕ∞) : ContDiff ℝ n (TC k) := (Polynomial.Chebyshev.T ℝ k).contDiff_aeval n
lemma xi_left (j : ℕ) : xiAt j (-1) = xE j := by simp [xiAt]
lemma xi_right (j : ℕ) : xiAt j 1 = xE (j + 1) := by simp only [xiAt, hw]; /-> ⊢ xE j + (xE (j + 1) - xE j) / 2 + (xE (j + 1) - xE j) / 2 * 1 = xE (j + 1) -/ ring
lemma pl_eq (f k j : ℕ) (u v : ℝ) : pl f k j u v = ch (dD (f / 4) k) (fun a => ch (dn (f / 4) j) (co f k j a) v) u := (ch_comm _ _ _ _ _).symm

lemma dx_of {Φ : ℝ → ℝ → ℝ} (h : Differentiable ℝ Φ.uncurry) (s x : ℝ) : HasDerivAt (Φ s) (Dx Φ s x) x :=
  (h (s, x)).hasFDerivAt.comp_hasDerivAt x ((hasDerivAt_const x s).prodMk (hasDerivAt_id' x))
lemma dt_of {Φ : ℝ → ℝ → ℝ} (h : Differentiable ℝ Φ.uncurry) (s x : ℝ) : HasDerivAt (Φ · x) (Dt Φ s x) s :=
  HasFDerivAt.comp_hasDerivAt (f := fun s => (s, x)) s (h (s, x)).hasFDerivAt ((hasDerivAt_id' s).prodMk (hasDerivAt_const s x))
lemma far {Φ : ℝ → ℝ → ℝ} {L a c : ℝ} (h : ∀ s x, L * rr s < x → Φ s x = a + c * x) (s x : ℝ) (hx : L * rr s < x) :
    Dx Φ s x = c ∧ Dt Φ s x = 0 := by
  have o : IsOpen {p : ℝ × ℝ | L * rr p.1 < p.2} := isOpen_lt (by unfold rr; fun_prop) continuous_snd
  have := (((hasFDerivAt_snd (𝕜 := ℝ) (p := (s, x))).const_mul c).const_add a).congr_of_eventuallyEq (f₁ := Φ.uncurry)
    ((o.eventually_mem hx).mono fun p hp => h _ _ hp)
  --> this : HasFDerivAt (Function.uncurry Φ) (c • ContinuousLinearMap.snd ℝ ℝ ℝ) (s, x)
  simp [Dx, Dt, this.fderiv]

structure Sheet (g k : ℕ) (Φ : ℝ → ℝ → ℝ) : Prop where
  smooth : ContDiff ℝ (4 - g : ℕ) Φ.uncurry
  even : ∀ s x, Φ s (-x) = Φ s x ∧ Dx Φ s (-x) = -Dx Φ s x ∧ Dx (Dx Φ) s (-x) = Dx (Dx Φ) s x ∧ Dt Φ s (-x) = Dt Φ s x
  val : ∀ s, ∀ j < nJ, ∀ v, -1 ≤ v → (j + 1 < nJ → v ≤ 1) →
    Φ s (rr s * xiAt j v) = rr s * pl (4 * g) k j (us k s) v ∧ Dx Φ s (rr s * xiAt j v) = pl (4 * g + 1) k j (us k s) v / hw j ∧
    Dx (Dx Φ) s (rr s * xiAt j v) = pl (4 * g + 2) k j (us k s) v / hw j ^ 2 / rr s ∧ Dt Φ s (rr s * xiAt j v) =
      rr s * (pl (4 * g + 3) k j (us k s) v / hs k - pl (4 * g) k j (us k s) v + xiAt j v * (pl (4 * g + 1) k j (us k s) v / hw j))
set_option linter.defProp false in
def Sheet.at {g k j : ℕ} {Φ : ℝ → ℝ → ℝ} {v : ℝ} (h : Sheet g k Φ) (hj : j < nJ) (hv : |v| ≤ 1) (s : ℝ) :=
  h.val s j hj v (abs_le.1 hv).1 fun _ => (abs_le.1 hv).2

def Nk (k : ℕ) (s : ℝ) : ℝ := ∑ l ∈ range k, rate l * (sE (l + 1) - sE l) + rate k * (s - sE k)
def γk (k : ℕ) (s : ℝ) : ℝ := gg k (us k s) / rr s
def Γk (k : ℕ) (s : ℝ) : ℝ := rr s * pu 12 k 0 (us k s) 0
def Jk (k : ℕ) (s : ℝ) : ℝ := rr s ^ 3 * pu 16 k 0 (us k s) 0
def Jk' (k : ℕ) (s : ℝ) : ℝ := rr s ^ 3 * (pu 19 k 0 (us k s) 0 / hs k - 3 * pu 16 k 0 (us k s) 0)

variable (F : Facts) {g k j : ℕ} {Φ ρ : ℝ → ℝ → ℝ} {s u v : ℝ}
include F

lemma xE0 : xE 0 = 0 := (fGrid F).2.2.2.2.1
lemma nA_lt : nA < nJ := (fGrid F).2.2.2.1
lemma xE_le {i : ℕ} (h : i ≤ j) (hj : j ≤ nJ) : xE i ≤ xE j := by
  rcases h.eq_or_lt with rfl | h; /-> h : i ≤ i;  hj : i ≤ nJ  ⊢ xE i ≤ xE i -/ exacts [le_rfl, (fXmono F j (by omega) i h).le]
lemma xE_nonneg (hj : j ≤ nJ) : 0 ≤ xE j := xE0 F ▸ xE_le F j.zero_le hj
lemma hw_pos (hj : j < nJ) : 0 < hw j := by unfold hw; /-> ⊢ 0 < (xE (j + 1) - xE j) / 2 -/ linarith [fXmono F (j + 1) (by omega) j (by omega)]
lemma hs_pos (hk : k < nK) : 0 < hs k := by unfold hs; /-> ⊢ 0 < (sE (k + 1) - sE k) / 2 -/ linarith [(fSgrid F k hk).2.1]
lemma xi_mem (hj : j < nJ) (hv : |v| ≤ 1) : xE j ≤ xiAt j v ∧ xiAt j v ≤ xE (j + 1) := by
  have := hw_pos F hj; rw [← xi_left, ← xi_right]; unfold xiAt; /-> this : 0 < hw j  ⊢ xE j + hw j + hw j * -1 ≤ xE j + hw j + hw j * v ∧ xE j + hw j + hw j * v ≤ xE j + hw j + hw j * 1 -/ constructor <;> gcongr <;> grind
lemma us_left (hk : k < nK) : us k (sE k) = -1 := by have := hs_pos F hk; unfold us; field_simp; /-> this : 0 < hs k  ⊢ sE k - (sE k + hs k) = -hs k -/ ring
lemma us_right (hk : k < nK) : us k (sE (k + 1)) = 1 := by have := hs_pos F hk; unfold us; field_simp; unfold hs; /-> this : 0 < hs k  ⊢ sE (k + 1) - (sE k + (sE (k + 1) - sE k) / 2) = (sE (k + 1) - sE k) / 2 -/ ring
lemma us_mem (hk : k < nK) (h : s ∈ Set.Icc (sE k) (sE (k + 1))) : |us k s| ≤ 1 := by
  have := hs_pos F hk
  --> this : 0 < hs k
  rw [us, abs_div, abs_of_pos this, div_le_one this, hs, abs_le]; /-> ⊢ -((sE (k + 1) - sE k) / 2) ≤ s - (sE k + (sE (k + 1) - sE k) / 2) ∧ s - (sE k + (sE (k + 1) - sE k) / 2) ≤ (sE (k + 1) - sE k) / 2 -/ constructor <;> linarith [h.1, h.2]

lemma cover {i : ℕ} (hi : i < nJ) {x : ℝ} (hx : xE i * rr s ≤ x) :
    ∃ j v, i ≤ j ∧ j < nJ ∧ -1 ≤ v ∧ (j + 1 < nJ ∨ x ≤ xE nJ * rr s → v ≤ 1) ∧ x = rr s * xiAt j v := by
  obtain ⟨n, hn⟩ := Nat.exists_eq_add_of_lt hi
  --> n : ℕ;  hn : nJ = i + n + 1
  induction n using Nat.strong_induction_on generalizing i with | _ n ih
  --> ih : ∀ m < n, ∀ {i : ℕ}, i < nJ → xE i * rr s ≤ x → nJ = i + m + 1 → ∃ j v, i ≤ j ∧ j < nJ ∧ -1 ≤ v ∧ (j + 1 < nJ ∨ x ≤ xE nJ * rr s → v ≤ 1) ∧ x = rr s * xiAt j v
  by_cases! c : i + 1 < nJ ∧ xE (i + 1) * rr s < x
  --> c : i + 1 < nJ ∧ xE (i + 1) * rr s < x
  · obtain ⟨j, v, a, b⟩ := ih (n - 1) (by omega) c.1 c.2.le (by omega); /-> j : ℕ;  v : ℝ;  a : i + 1 ≤ j;  b : j < nJ ∧ -1 ≤ v ∧ (j + 1 < nJ ∨ x ≤ xE nJ * rr s → v ≤ 1) ∧ x = rr s * xiAt j v -/ exact ⟨j, v, by omega, b⟩
  --> c : i + 1 < nJ → x ≤ xE (i + 1) * rr s
  have w := hw_pos F hi; have r := rr_pos s
  --> w : 0 < hw i;  r : 0 < rr s
  refine ⟨i, (x - xE i * rr s) / (rr s * hw i) - 1, le_rfl, hi, by field_simp; linarith, fun h => ?_, by unfold xiAt; field_simp; /-> ⊢ x = rr s * (xE i + hw i) + (x - rr s * xE i - rr s * hw i) -/ ring⟩
  --> h : i + 1 < nJ ∨ x ≤ xE nJ * rr s  ⊢ (x - xE i * rr s) / (rr s * hw i) - 1 ≤ 1
  have : x ≤ xE (i + 1) * rr s := by by_cases d : i + 1 < nJ; /-> d : i + 1 < nJ -/ exacts [c d, (show nJ = i + 1 by omega) ▸ h.resolve_left d]
  field_simp; unfold hw; /-> ⊢ x - xE i * rr s - rr s * ((xE (i + 1) - xE i) / 2) ≤ rr s * ((xE (i + 1) - xE i) / 2) -/ linarith

lemma by_panels {P : ℝ → Prop} (s : ℝ) (sym : ∀ x, P x → P (-x)) (a : ∀ j < nJ, ∀ v, |v| ≤ 1 → P (rr s * xiAt j v))
    (b : ∀ x, xE nJ * rr s < x → P x) (x : ℝ) : P x := by
  wlog x0 : 0 ≤ x generalizing x
  --> this : ∀ (x : ℝ), 0 ≤ x → P x;  x0 : ¬0 ≤ x
  · simpa using sym _ (this (-x) (by linarith))
  --> x0 : 0 ≤ x
  by_cases! c : xE nJ * rr s < x; /-> c : xE nJ * rr s < x -/ · exact b x c
  --> c : x ≤ xE nJ * rr s
  obtain ⟨j, v, _, hj, v0, v1, rfl⟩ := cover F (s := s) (x := x) (Nat.zero_lt_of_lt (nA_lt F)) (by simpa [xE0 F])
  --> j : ℕ;  v : ℝ;  left✝ : 0 ≤ j;  hj : j < nJ;  v0 : -1 ≤ v;  x0 : 0 ≤ rr s * xiAt j v
  --> c : rr s * xiAt j v ≤ xE nJ * rr s;  v1 : j + 1 < nJ ∨ rr s * xiAt j v ≤ xE nJ * rr s → v ≤ 1
  --> ⊢ P (rr s * xiAt j v)
  exact a j hj v (abs_le.2 ⟨v0, v1 (.inr c)⟩)

lemma pu_deriv (hk : k < nK) (g : ℕ) (hg : g < 6) (hj : j < nJ) (b : ℕ) (s : ℝ) :
    HasDerivAt (fun s => pu (4 * g) k j (us k s) b) (pu (4 * g + 3) k j (us k s) b / hs k) s := by
  have e0 : 4 * g / 4 = g := by omega
  have e3 : (4 * g + 3) / 4 = g := by omega
  by_cases! hb : dn g j ≤ b
  --> hb : dn g j ≤ b
  · simp [pu_zero, e0, e3, hb, hasDerivAt_const]
  --> hb : b < dn g j
  have := ((cp (dD g k) fun a => co (4 * g) k j a b).hasDerivAt _).comp s (us_deriv k s)
  --> this : HasDerivAt ((fun x => Polynomial.eval x (cp (dD g k) fun a => co (4 * g) k j a b)) ∘ us k) (Polynomial.eval (us k s) (derivative (cp (dD g k) fun a => co (4 * g) k j a b)) * (1 / hs k)) s
  rw [cp_deriv (c' := fun a => co (4 * g + 3) k j a b) (by simp [co]) (by simp [co, e3]) (by simp [co, e3])
    fun a ha => by rw [fDerU F k hk g hg j hj b hb a ha]; norm_num] at this
  --> this : HasDerivAt … (Polynomial.eval (us k s) (cp (dD g k) fun a => co (4 * g + 3) k j a b) * (1 / hs k)) s
  simpa only [Function.comp_def, cp_eval, mul_one_div, pu, e0, e3] using this

lemma sheet (hk : k < nK) (g : ℕ) (hg : g < 2) : ∃ Φ, Sheet g k Φ := by
  have J0 := Nat.zero_lt_of_lt (nA_lt F)
  --> J0 : 0 < nJ
  have ed (d) (h : d < 4) : (4 * g + d) / 4 = g := by omega
  have ej {j} (hj : j < nJ) (p i v) : jet p (xE j + hw j) (hw j) i (xiAt j v) = (derivative^[i] p).eval v / hw j ^ i := by
    simp [jet, xiAt, (hw_pos F hj).ne']
  choose! R tR hR using fun a (ha : a < dD g k) => Tower.pieces (n := 4 - g) (J := nJ - 1)
    (fun j => jet_tower _ (cp (dn g j) (co (4 * g) k j a)) (xE j + hw j) (hw j)) (xE0 F) (fun i j a b => xE_le F a (by omega))
    (fun j hj i hi => by
      --> a : ℕ;  ha : a < dD g k;  j : ℕ;  hj : j < nJ - 1;  i : ℕ;  hi : i ≤ 4 - g
      --> ⊢ jet (cp (dn g j) (co (4 * g) k j a)) (xE j + hw j) (hw j) i (xE (j + 1)) = jet (cp (dn g (j + 1)) (co (4 * g) k (j + 1) a)) (xE (j + 1) + hw (j + 1)) (hw (j + 1)) i (xE (j + 1))
      have := (fJoinX F k hk g hg a ha i (by omega)).2 j hj
      --> this : atRight g k j a i * hw (j + 1) ^ i = atLeft g k (j + 1) a i * hw j ^ i
      conv_lhs => rw [← xi_right, ej (by omega), cp_right]
      --> ⊢ (∑ b ∈ range (dn g j), co (4 * g) k j a b * td i b) / hw j ^ i = …
      conv_rhs => arg 5; rw [← xi_left]
      --> ⊢ … = jet … (xE (j + 1) + hw (j + 1)) (hw (j + 1)) i (xiAt (j + 1) (-1))
      rw [ej (by omega), cp_left, div_eq_div_iff (pow_pos (hw_pos F (by omega)) _).ne' (pow_pos (hw_pos F (by omega)) _).ne']
      --> ⊢ … * hw (j + 1) ^ i = (∑ b ∈ range (dn g (j + 1)), co (4 * g) k (j + 1) a b * ((-1) ^ (b + i) * td i b)) * hw j ^ i
      simpa only [atRight, atLeft, sg_eq, show endSlope = td from rfl] using this)
    (fun i hi o => by
      --> a : ℕ;  ha : a < dD g k;  i : ℕ;  hi : i ≤ 4 - g;  o : i % 2 = 1
      --> ⊢ jet (cp (dn g 0) (co (4 * g) k 0 a)) (xE 0 + hw 0) (hw 0) i 0 = 0
      have := (fJoinX F k hk g hg a ha i (by omega)).1.resolve_left (by omega)
      --> this : atLeft g k 0 a i = 0
      conv_lhs => arg 5; rw [← xE0 F, ← xi_left]
      --> ⊢ jet (cp (dn g 0) (co (4 * g) k 0 a)) (xE 0 + hw 0) (hw 0) i (xiAt 0 (-1)) = 0
      simp only [atLeft, sg_eq, show endSlope = td from rfl] at this
      --> this : ∑ x ∈ range (dn g 0), co (4 * g) k 0 a x * ((-1) ^ (x + i) * td i x) = 0
      rw [ej J0, cp_left, this, zero_div])
  --> R : ℕ → ℕ → ℝ → ℝ;  tR : ∀ a < dD g k, Tower (4 - g) (R a)
  --> hR : ∀ a < dD g k, ∀ i ≤ 4 - g, (∀ (x : ℝ), R a i (-x) = (-1) ^ i * R a i x) ∧ ∀ j ≤ nJ - 1, ∀ (x : ℝ), xE j ≤ x → (j < nJ - 1 → x ≤ xE (j + 1)) → R a i x = jet (cp (dn g j) (co (4 * g) k j a)) (xE j + hw j) (hw j) i x
  let Ψ (i : ℕ) (s y : ℝ) := ∑ a ∈ range (dD g k), R a i y * TC a (us k s)
  let Φ (s x : ℝ) := rr s * Ψ 0 s (x / rr s)
  have r0 (s) := (rr_pos s).ne'
  --> r0 : ∀ (s : ℝ), rr s ≠ 0
  have sm : ContDiff ℝ (4 - g : ℕ) Φ.uncurry := ContDiff.mul (by fun_prop) (ContDiff.sum fun a ha =>
    ((tR a (mem_range.1 ha)).smooth.comp (contDiff_snd.div (by fun_prop) fun _ => r0 _)).mul (by fun_prop))
  have d0 := sm.differentiable (by norm_cast; /-> ⊢ ¬4 - g = 0 -/ omega)
  --> d0 : Differentiable ℝ (Function.uncurry Φ)
  have d1 : Differentiable ℝ (Dx Φ).uncurry :=
    ((sm.fderiv_right (m := 1) (by norm_cast; omega)).clm_apply contDiff_const).differentiable (by simp)
  have dΨ (i) (hi : i < 2) (s x) : HasDerivAt (fun x => Ψ i s (x / rr s)) (Ψ (i + 1) s (x / rr s) / rr s) x := by
    rw [sum_div]; exact .fun_sum fun a ha =>
      ((((tR a (mem_range.1 ha)).1 i (by omega) _).comp x ((hasDerivAt_id' x).div_const _)).mul_const _).congr_deriv (by ring)
  have e1 (s) : Dx Φ s = fun x => Ψ 1 s (x / rr s) := funext fun x =>
    ((dx_of d0 s x).unique ((dΨ 0 (by omega) s x).const_mul _)).trans (mul_div_cancel₀ _ (r0 s))
  have e2 (s x) : Dx (Dx Φ) s x = Ψ 2 s (x / rr s) / rr s := (dx_of d1 s x).unique (e1 s ▸ dΨ 1 (by omega) s x)
  let Ψ' (s y : ℝ) := ∑ a ∈ range (dD g k), R a 0 y * deriv (fun s => TC a (us k s)) s
  have dT (a s) := (ContDiff.differentiable (n := 1) (𝕜 := ℝ) (f := fun s => TC a (us k s)) (by fun_prop) (by simp) s).hasDerivAt
  --> dT : ∀ (a : ℕ) (s : ℝ), HasDerivAt (fun s => TC a (us k s)) (deriv (fun s => TC a (us k s)) s) s
  have e3 (s x) : Dt Φ s x = rr s * (Ψ' s (x / rr s) - Ψ 0 s (x / rr s) + x / rr s * Ψ 1 s (x / rr s)) := by
    have : HasDerivAt (fun s => Ψ 0 s (x / rr s)) (Ψ' s (x / rr s) + x / rr s * Ψ 1 s (x / rr s)) s := by
      rw [mul_sum, ← sum_add_distrib]; exact .fun_sum fun a ha =>
        ((((tR a (mem_range.1 ha)).1 0 (by omega) _).comp s ((hasDerivAt_const s x).fun_div (rr_deriv s) (r0 s))).fun_mul (dT a s)).congr_deriv
          (by have := r0 s; simp only [Function.comp]; field_simp; /-> a : ℕ;  ha : a ∈ range (dD g k);  this : rr s ≠ 0  ⊢ R a (0 + 1) (x / rr s) * (0 - -x) * TC a (us k s) + rr s * R a 0 (x / rr s) * deriv (fun s => TC a (us k s)) s = rr s * R a 0 (x / rr s) * deriv (fun s => TC a (us k s)) s + x * R a (0 + 1) (x / rr s) * TC a (us k s) -/ ring)
    exact ((dt_of d0 s x).unique ((rr_deriv s).fun_mul this)).trans (by ring)
  have par (i) (hi : i < 3) (w : ℕ → ℝ) (y) : ∑ a ∈ range (dD g k), R a i (-y) * w a = (-1) ^ i * ∑ a ∈ range (dD g k), R a i y * w a := by
    rw [mul_sum]; /-> ⊢ ∑ a ∈ range (dD g k), R a i (-y) * w a = ∑ i_1 ∈ range (dD g k), (-1) ^ i * (R i_1 i y * w i_1) -/ exact sum_congr rfl fun a ha => by rw [(hR a (mem_range.1 ha) i (by omega)).1, mul_assoc]
  refine ⟨Φ, sm, fun s x => by simp only [e1, e2, e3]; simp [Φ, Ψ, Ψ', neg_div, par], fun s j hj v v0 v1 => ?_⟩
  --> s : ℝ;  j : ℕ;  hj : j < nJ;  v : ℝ;  v0 : -1 ≤ v;  v1 : j + 1 < nJ → v ≤ 1
  --> ⊢ Φ s (rr s * xiAt j v) = rr s * pl (4 * g) k j (us k s) v ∧ Dx Φ s (rr s * xiAt j v) = pl (4 * g + 1) k j (us k s) v / hw j ∧ Dx (Dx Φ) s (rr s * xiAt j v) = pl (4 * g + 2) k j (us k s) v / hw j ^ 2 / rr s ∧ Dt Φ s (rr s * xiAt j v) = rr s * (pl (4 * g + 3) k j (us k s) v / hs k - pl (4 * g) k j (us k s) v + xiAt j v * (pl (4 * g + 1) k j (us k s) v / hw j))
  have w := hw_pos F hj
  --> w : 0 < hw j
  have key (i) (hi : i < 3) (s) : Ψ i s (xiAt j v) = pl (4 * g + i) k j (us k s) v / hw j ^ i := by
    rw [pl_eq, ← ch_div, ed i (by omega)]
    --> ⊢ Ψ i s (xiAt j v) = ch (dD g k) (fun b => ch (dn g j) (co (4 * g + i) k j b) v / hw j ^ i) (us k s)
    refine ch_congr (fun a ha => ?_) _
    --> a : ℕ;  ha : a < dD g k  ⊢ R a i (xiAt j v) = ch (dn g j) (co (4 * g + i) k j a) v / hw j ^ i
    rw [(hR a ha i (by omega)).2 j (by omega) _ (by unfold xiAt; nlinarith) fun h => by
      --> h : j < nJ - 1  ⊢ xiAt j v ≤ xE (j + 1)
      rw [← xi_right]; unfold xiAt; gcongr; exact v1 (by omega), ej hj, ← cp_eval]
    --> ⊢ Polynomial.eval v ((⇑derivative)^[i] (cp (dn g j) (co (4 * g) k j a))) / hw j ^ i = Polynomial.eval v (cp (dn g j) (co (4 * g + i) k j a)) / hw j ^ i
    congr 2
    --> ⊢ (⇑derivative)^[i] (cp (dn g j) (co (4 * g) k j a)) = cp (dn g j) (co (4 * g + i) k j a)
    induction i with
    --> hi : 0 < 3  ⊢ (⇑derivative)^[0] (cp (dn g j) (co (4 * g) k j a)) = cp (dn g j) (co (4 * g + 0) k j a)
    | zero => rfl
    | succ i ih =>
      --> ih : i < 3 → (⇑derivative)^[i] (cp (dn g j) (co (4 * g) k j a)) = cp (dn g j) (co (4 * g + i) k j a)
      --> hi : i + 1 < 3
      --> ⊢ (⇑derivative)^[i + 1] (cp (dn g j) (co (4 * g) k j a)) = cp (dn g j) (co (4 * g + (i + 1)) k j a)
      rw [Function.iterate_succ_apply', ih (by omega)]
      --> ⊢ derivative (cp (dn g j) (co (4 * g + i) k j a)) = cp (dn g j) (co (4 * g + (i + 1)) k j a)
      exact cp_deriv (by simp [co, ed i (by omega)]) (by simp [co, ed (i + 1) (by omega)]) (by simp [co, ed (i + 1) (by omega)])
        fun b hb => by rw [fDerX F k hk g hg i (by omega) j hj a ha b hb]; /-> b : ℕ;  hb : b < dn g j  ⊢ (if b = 0 then 2.0 else 1.0) * co (4 * g + i + 1) k j a b - co (4 * g + i + 1) k j a (b + 2) = (if b = 0 then 2 else 1) * co (4 * g + (i + 1)) k j a b - co (4 * g + (i + 1)) k j a (b + 2) -/ norm_num [add_assoc]
  have k0 := key 0 (by omega); simp only [pow_zero, div_one, add_zero] at k0
  --> k0 : ∀ (s : ℝ), Ψ 0 s (xiAt j v) = pl (4 * g) k j (us k s) v
  have k3 : Ψ' s (xiAt j v) = pl (4 * g + 3) k j (us k s) v / hs k := by
    refine HasDerivAt.unique (f := fun s => Ψ 0 s (xiAt j v)) (.fun_sum fun a _ => (dT a s).const_mul _) ?_
    --> ⊢ HasDerivAt (fun s => Ψ 0 s (xiAt j v)) (pl (4 * g + 3) k j (us k s) v / hs k) s
    simp only [k0, pl, ← ch_div, ed 3 (by omega), show 4 * g / 4 = g by omega]
    --> ⊢ HasDerivAt (fun s => ch (dn g j) (pu (4 * g) k j (us k s)) v) (ch (dn g j) (fun b => pu (4 * g + 3) k j (us k s) b / hs k) v) s
    exact .fun_sum fun b _ => (pu_deriv F hk g (by omega) hj b s).mul_const _
  simp only [e1, e2, e3]
  --> ⊢ … ∧ Ψ 1 s (rr s * xiAt j v / rr s) = … ∧ Ψ 2 s (rr s * xiAt j v / rr s) / rr s = … ∧ rr s * (Ψ' s (rr s * xiAt j v / rr s) - Ψ 0 s (rr s * xiAt j v / rr s) + rr s * xiAt j v / rr s * Ψ 1 s (rr s * xiAt j v / rr s)) = …
  simp only [Φ, mul_div_cancel_left₀ _ (r0 s), k0, k3, key 1 (by omega), key 2 (by omega), pow_one, and_self]

lemma farΦ (hk : k < nK) (h : Sheet 0 k Φ) (s x : ℝ) (hx : xE nA * rr s < x) :
    Φ s x = x ∧ Dx Φ s x = 1 ∧ Dx (Dx Φ) s x = 0 ∧ Dt Φ s x = 0 := by
  have a (s x) (hx : xE nA * rr s < x) : Φ s x = 0 + 1 * x := by
    obtain ⟨j, v, le, hj, v0, v1, rfl⟩ := cover F (nA_lt F) hx.le
    --> hx✝ : xE nA * rr s✝ < x;  j : ℕ;  v : ℝ;  le : nA ≤ j;  hj : j < nJ;  v0 : -1 ≤ v
    --> hx : xE nA * rr s < rr s * xiAt j v;  v1 : j + 1 < nJ ∨ rr s * xiAt j v ≤ xE nJ * rr s → v ≤ 1
    --> ⊢ Φ s (rr s * xiAt j v) = 0 + 1 * (rr s * xiAt j v)
    obtain ⟨n, c⟩ := ((fOuter F).2 j hj).resolve_left (by omega)
    --> n : dn 0 j = 2
    --> c : ∀ k < nK, ∀ a < dD 0 k, (co 0 k j a 0 = if a = 0 then xE j + hw j else 0) ∧ co 0 k j a 1 = if a = 0 then hw j else 0
    rw [(h.val s j hj v v0 fun h => v1 (.inl h)).1, pl, ch]
    --> ⊢ rr s * ∑ b ∈ range (dn (4 * 0 / 4) j), pu (4 * 0) k j (us k s) b * TC b v = 0 + 1 * (rr s * xiAt j v)
    simp only [Nat.reduceMul, Nat.reduceDiv, n, sum_range_succ, pu, ch_congr fun a ha => (c k hk a ha).1, ch_congr fun a ha => (c k hk a ha).2]
    --> ⊢ rr s * (∑ b ∈ range 0, ch (dD 0 k) (fun a => co 0 k j a b) (us k s) * TC b v + ch (dD 0 k) (fun a => if a = 0 then xE j + hw j else 0) (us k s) * TC 0 v + ch (dD 0 k) (fun a => if a = 0 then hw j else 0) (us k s) * TC 1 v) = 0 + 1 * (rr s * xiAt j v)
    simp [ch, (fDimT F k hk).1, TC, xiAt]
  exact ⟨by simp [a s x hx], (far a s x hx).1, (far (a := 1) (fun s x hx => by simp [(far a s x hx).1]) s x hx).1, (far a s x hx).2⟩
lemma farρ (h : Sheet 1 k ρ) (s x : ℝ) (hx : xE nJ * rr s < x) :
    ρ s x = 0 ∧ Dx ρ s x = 0 ∧ Dx (Dx ρ) s x = 0 ∧ Dt ρ s x = 0 := by
  have J0 := nA_lt F
  --> J0 : nA < nJ
  have a (s x) (hx : xE nJ * rr s < x) : ρ s x = 0 + 0 * x := by
    obtain ⟨j, v, le, hj, v0, v1, rfl⟩ := cover F (i := nJ - 1) (by omega)
      ((mul_le_mul_of_nonneg_right (xE_le F (by omega) le_rfl) (rr_pos s).le).trans hx.le)
    --> hx✝ : xE nJ * rr s✝ < x;  j : ℕ;  v : ℝ;  le : nJ - 1 ≤ j;  hj : j < nJ;  v0 : -1 ≤ v
    --> hx : xE nJ * rr s < rr s * xiAt j v;  v1 : j + 1 < nJ ∨ rr s * xiAt j v ≤ xE nJ * rr s → v ≤ 1
    --> ⊢ ρ s (rr s * xiAt j v) = 0 + 0 * (rr s * xiAt j v)
    obtain rfl : j = nJ - 1 := by omega
    --> ⊢ ρ s (rr s * xiAt (nJ - 1) v) = 0 + 0 * (rr s * xiAt (nJ - 1) v)
    simp [(h.val s _ hj v v0 fun h => v1 (.inl h)).1, pl, ch, (fOuter F).1]
  exact ⟨by simp [a s x hx], (far a s x hx).1, (far (a := 0) (fun s x hx => by simp [(far a s x hx).1]) s x hx).1, (far a s x hx).2⟩

lemma int_panels (s : ℝ) {f : ℝ → ℝ} (c : Continuous f) (ev : ∀ x, f (-x) = f x) (z : ∀ x, xE nJ * rr s < x → f x = 0) :
    ∫ x, f x = 2 * rr s * ∑ j ∈ range nJ, hw j * ∫ v in -1..1, f (rr s * xiAt j v) := by
  have r := rr_pos s
  --> r : 0 < rr s
  have a := integral_comp_abs (f := f)
  --> a : ∫ (x : ℝ), f |x| = 2 * ∫ (x : ℝ) in Set.Ioi 0, f x
  simp only [show ∀ x, f |x| = f x from fun x => by rcases abs_choice x with h | h <;> simp [h, ev]] at a
  --> a : ∫ (x : ℝ), f x = 2 * ∫ (x : ℝ) in Set.Ioi 0, f x
  rw [a, mul_assoc, mul_sum, setIntegral_eq_of_subset_of_forall_diff_eq_zero (s := Set.Ioc 0 (xE nJ * rr s)) measurableSet_Ioi
    Set.Ioc_subset_Ioi_self fun x hx => z x (not_le.1 fun h => hx.2 ⟨hx.1, h⟩), ← intervalIntegral.integral_of_le (mul_nonneg (xE_nonneg F le_rfl) r.le)]
  --> ⊢ 2 * ∫ (x : ℝ) in 0..xE nJ * rr s, f x = 2 * ∑ i ∈ range nJ, rr s * (hw i * ∫ (v : ℝ) in -1..1, f (rr s * xiAt i v))
  have := intervalIntegral.sum_integral_adjacent_intervals (a := fun j => xE j * rr s) (n := nJ) (μ := volume) fun _ _ => c.intervalIntegrable _ _
  --> this : ∑ k ∈ range nJ, ∫ (x : ℝ) in xE k * rr s..xE (k + 1) * rr s, f x = ∫ (x : ℝ) in xE 0 * rr s..xE nJ * rr s, f x
  rw [xE0 F, zero_mul] at this
  --> this : ∑ k ∈ range nJ, ∫ (x : ℝ) in xE k * rr s..xE (k + 1) * rr s, f x = ∫ (x : ℝ) in 0..xE nJ * rr s, f x
  rw [← this]; congr 1; refine sum_congr rfl fun j _ => ?_
  --> j : ℕ;  x✝ : j ∈ range nJ
  --> ⊢ ∫ (x : ℝ) in xE j * rr s..xE (j + 1) * rr s, f x = rr s * (hw j * ∫ (v : ℝ) in -1..1, f (rr s * xiAt j v))
  have := intervalIntegral.mul_integral_comp_add_mul (f := f) (a := -1) (b := 1) (c := rr s * hw j) (d := rr s * (xE j + hw j))
  --> this : rr s * hw j * ∫ (x : ℝ) in -1..1, f (rr s * (xE j + hw j) + rr s * hw j * x) = ∫ (x : ℝ) in rr s * (xE j + hw j) + rr s * hw j * -1..rr s * (xE j + hw j) + rr s * hw j * 1, f x
  simp only [xiAt, mul_add (rr s) (_ + _), ← mul_assoc, this]; /-> ⊢ … = ∫ (x : ℝ) in rr s * (xE j + hw j) + rr s * hw j * -1..rr s * (xE j + hw j) + rr s * hw j * 1, f x -/ congr 1 <;> unfold hw <;> ring

lemma pair_le {B τ : ℝ} {f R T : ℝ → ℝ} {d : ℕ → ℝ} (h : Cl (xE nA) s B f) (ev : ∀ x, R (-x) = R x) (evT : ∀ x, T (-x) = T x)
    (a : ∀ j < nJ, ∀ v, |v| ≤ 1 → |R (rr s * xiAt j v)| ≤ d j) (iT : HI volume T τ) (T0 : ∀ x, 0 ≤ T x)
    (b : ∀ x, xE nJ * rr s < x → |R x| ≤ T x) :
    |∫ x, R x * f x| ≤ (∑ j ∈ range nJ, d j * weight j + τ * (exp ((xE nA ^ 2 - xE nJ ^ 2) / 2) / rr s)) * B := by
  have r := rr_pos s; have B0 := h.nonneg
  --> r : 0 < rr s;  B0 : 0 ≤ B
  have le {j x} (hj : j ≤ nJ) (hx : xE j * rr s ≤ x) : |f x| ≤ B * (exp ((xE nA ^ 2 - xE j ^ 2) / 2) / rr s) :=
    (h.le x).trans (by unfold WW; gcongr; /-> j : ℕ;  x : ℝ;  hj : j ≤ nJ;  hx : xE j * rr s ≤ x  ⊢ 0 ≤ xE j -/ exacts [xE_nonneg F hj, (le_div_iff₀ r).2 hx])
  have (j : Fin nJ) : ∃ (H : ℝ → ℝ) (w : ℝ), HI volume H w ∧ w ≤ weight j * B ∧ (∀ x, 0 ≤ H x) ∧ (∀ x, H (-x) = H x) ∧
      ∀ v, |v| ≤ 1 → |f (rr s * xiAt j v)| ≤ H (rr s * xiAt j v) := by
    rcases min_choice 1 (4 * hw j * exp ((xE nA ^ 2 - xE j ^ 2) / 2)) with c | c <;> rw [weight, c]
    --> c : min 1 (4 * hw ↑j * rexp ((xE nA ^ 2 - xE ↑j ^ 2) / 2)) = 1
    --> ⊢ ∃ H w, HI volume H w ∧ w ≤ 1 * B ∧ …
    · exact ⟨_, _, ⟨h.int.abs, rfl⟩, by linarith [h.l1], by simp, by simp [h.ev], by simp⟩
    --> c : min 1 (4 * hw ↑j * rexp ((xE nA ^ 2 - xE ↑j ^ 2) / 2)) = 4 * hw ↑j * rexp ((xE nA ^ 2 - xE ↑j ^ 2) / 2)
    --> ⊢ ∃ H w, HI volume H w ∧ w ≤ 4 * hw ↑j * rexp ((xE nA ^ 2 - xE ↑j ^ 2) / 2) * B ∧ …
    have i := hi_box (mul_le_mul_of_nonneg_left (xE_le F j.1.le_succ j.2) r.le) (B * (exp ((xE nA ^ 2 - xE j ^ 2) / 2) / rr s))
    --> i : HI volume ((Set.Icc (rr s * xE ↑j) (rr s * xE (↑j).succ)).indicator fun x => B * (rexp ((xE nA ^ 2 - xE ↑j ^ 2) / 2) / rr s)) ((rr s * xE (↑j).succ - rr s * xE ↑j) * (B * (rexp ((xE nA ^ 2 - xE ↑j ^ 2) / 2) / rr s)))
    have p := Set.indicator_nonneg (s := Set.Icc (rr s * xE j) (rr s * xE (j + 1))) (f := fun _ => B * (exp ((xE nA ^ 2 - xE j ^ 2) / 2) / rr s))
      fun _ _ => by positivity
    --> p : ∀ (a : ℝ), 0 ≤ (Set.Icc (rr s * xE ↑j) (rr s * xE (↑j + 1))).indicator (fun x => B * (rexp ((xE nA ^ 2 - xE ↑j ^ 2) / 2) / rr s)) a
    refine ⟨_, _, i.add (i.comp (Measure.measurePreserving_neg volume)), by unfold hw; field_simp; apply le_of_eq; /-> ⊢ (xE (↑j).succ - xE ↑j) * B * 2 * (1 + 1) = (xE (↑j).succ - xE ↑j) * B * 4 -/ ring,
      fun x => add_nonneg (p _) (p _), fun x => by simp only [neg_neg, add_comm], fun v hv => le_add_of_le_of_nonneg ?_ (p _)⟩
    --> v : ℝ;  hv : |v| ≤ 1
    --> ⊢ |f (rr s * xiAt (↑j) v)| ≤ (Set.Icc (rr s * xE ↑j) (rr s * xE (↑j).succ)).indicator (fun x => B * (rexp ((xE nA ^ 2 - xE ↑j ^ 2) / 2) / rr s)) (rr s * xiAt (↑j) v)
    obtain ⟨a, b⟩ := xi_mem F j.2 hv
    --> a : xE ↑j ≤ xiAt (↑j) v;  b : xiAt (↑j) v ≤ xE (↑j + 1)
    rw [Set.indicator_of_mem (by constructor <;> gcongr)]; /-> ⊢ |f (rr s * xiAt (↑j) v)| ≤ B * (rexp ((xE nA ^ 2 - xE ↑j ^ 2) / 2) / rr s) -/ exact le j.2.le (by nlinarith)
  choose H w i wl H0 He Hl using this
  --> H : Fin nJ → ℝ → ℝ;  w : Fin nJ → ℝ;  i : ∀ (j : Fin nJ), HI volume (H j) (w j)
  --> wl : ∀ (j : Fin nJ), w j ≤ weight ↑j * B;  H0 : ∀ (j : Fin nJ) (x : ℝ), 0 ≤ H j x
  --> He : ∀ (j : Fin nJ) (x : ℝ), H j (-x) = H j x
  --> Hl : ∀ (j : Fin nJ) (v : ℝ), |v| ≤ 1 → |f (rr s * xiAt (↑j) v)| ≤ H j (rr s * xiAt (↑j) v)
  have d0 (j : Fin nJ) : 0 ≤ d j := (abs_nonneg _).trans (a j j.2 0 (by simp))
  have I := (HI.sum univ fun j => (i j).mul (d j)).add (iT.mul (B * (exp ((xE nA ^ 2 - xE nJ ^ 2) / 2) / rr s)))
  --> I : HI volume (fun x => ∑ i, d ↑i * H i x + B * (rexp ((xE nA ^ 2 - xE nJ ^ 2) / 2) / rr s) * T x) (∑ i, d ↑i * w i + B * (rexp ((xE nA ^ 2 - xE nJ ^ 2) / 2) / rr s) * τ)
  refine (norm_integral_le_of_norm_le (f := fun x => R x * f x) I.1 (ae_of_all _
    (by_panels F s (by simp [ev, evT, h.ev, He]) (fun j hj v hv => ?_) fun x hx => ?_))).trans ?_
  --> j : ℕ;  hj : j < nJ;  v : ℝ;  hv : |v| ≤ 1
  --> ⊢ ‖R (rr s * xiAt j v) * f (rr s * xiAt j v)‖ ≤ ∑ i, d ↑i * H i (rr s * xiAt j v) + B * … * T (rr s * xiAt j v)
  · refine le_add_of_le_of_nonneg ((abs_mul_le' (a j hj v hv) (Hl ⟨j, hj⟩ v hv)).trans ?_) (mul_nonneg (by positivity) (T0 _))
    --> ⊢ d j * H ⟨j, hj⟩ (rr s * xiAt (↑⟨j, hj⟩) v) ≤ ∑ i, d ↑i * H i (rr s * xiAt j v)
    exact single_le_sum (f := fun i : Fin nJ => d i * H i (rr s * xiAt j v)) (fun i _ => mul_nonneg (d0 i) (H0 _ _)) (mem_univ ⟨j, hj⟩)
  --> x : ℝ;  hx : xE nJ * rr s < x
  --> ⊢ ‖R x * f x‖ ≤ ∑ i, d ↑i * H i x + B * (rexp ((xE nA ^ 2 - xE nJ ^ 2) / 2) / rr s) * T x
  · exact le_add_of_nonneg_of_le (sum_nonneg fun i _ => mul_nonneg (d0 i) (H0 _ _)) ((abs_mul_le' (b x hx) (le le_rfl hx.le)).trans_eq (mul_comm _ _))
  --> ⊢ ∫ (x : ℝ), ∑ i, d ↑i * H i x + B * … * T x ≤ (∑ j ∈ range nJ, d j * weight j + τ * (rexp ((xE nA ^ 2 - xE nJ ^ 2) / 2) / rr s)) * B
  · rw [I.2, add_mul, sum_range, sum_mul]
    --> ⊢ ∑ i, d ↑i * w i + … * τ ≤ ∑ i, d ↑i * weight ↑i * B + … * B
    exact add_le_add (sum_le_sum fun j _ => by linarith [mul_le_mul_of_nonneg_left (wl j) (d0 j)]) (by linarith)

lemma weight_pos (hj : j < nJ) : 0 < weight j := by have := hw_pos F hj; unfold weight; /-> this : 0 < hw j  ⊢ 0 < min 1 (4 * hw j * rexp ((xE nA ^ 2 - xE j ^ 2) / 2)) -/ positivity

lemma residuals (hk : k < nK) (hu : |u| ≤ 1) :
    (∀ j < nJ, 2 * ssq j (rF k j u) ≤ tolF j ^ 2 ∧ 2 * ssq j (rP k j u) ≤ tolP k j ^ 2 ∧ 2 * ssq j (rS k j u) ≤ (1 / 10 ^ 8) ^ 2 ∧
      0 < tolF j ∧ 0 < tolP k j) ∧ |q2 k u| ≤ eps / 2 / rr (sE k) ∧ |q1 k u| ≤ eps / 2 / rr (sE k) ^ 2 ∧ |q0 k u| ≤ eps ^ 2 / rr (sE k) ^ 3 := by
  have e0 := (fGrid F).1
  --> e0 : 0 < eps
  have sp {a b c : ℝ} (h : a + b ≤ c) (a0 : 0 ≤ a) (b0 : 0 ≤ b) : a ≤ c ∧ b ≤ c := by constructor <;> linarith
  have h := err_le F hk hu; have := rr_pos (sE k)
  --> h : err k u ≤ 1 / 2;  this : 0 < rr (sE k)
  unfold err ssq at *
  --> h : ∑ j ∈ range nJ, ((∑ i ∈ range (mX j * 128), rF k j u (nd (mX j * 128) i) ^ 2) / tolF j ^ 2 + (∑ i ∈ range (mX j * 128), rP k j u (nd (mX j * 128) i) ^ 2) / tolP k j ^ 2 + (∑ i ∈ range (mX j * 128), rS k j u (nd (mX j * 128) i) ^ 2) / (1 / 10 ^ 8) ^ 2) + q2 k u ^ 2 / (eps / 2 / rexp (-sE k)) ^ 2 + q1 k u ^ 2 / (eps / 2 / rexp (-sE k) ^ 2) ^ 2 + q0 k u ^ 2 / (eps ^ 2 / rexp (-sE k) ^ 3) ^ 2 ≤ 1 / 2
  --> ⊢ (∀ j < nJ, 2 * ∑ i ∈ range (mX j * 128), rF k j u (nd (mX j * 128) i) ^ 2 ≤ tolF j ^ 2 ∧ 2 * ∑ i ∈ range (mX j * 128), rP k j u (nd (mX j * 128) i) ^ 2 ≤ tolP k j ^ 2 ∧ 2 * ∑ i ∈ range (mX j * 128), rS k j u (nd (mX j * 128) i) ^ 2 ≤ (1 / 10 ^ 8) ^ 2 ∧ 0 < tolF j ∧ 0 < tolP k j) ∧ …
  obtain ⟨h, c0⟩ := sp h (by positivity) (by positivity)
  --> h : ∑ j ∈ range nJ, ((∑ i ∈ range (mX j * 128), rF k j u (nd (mX j * 128) i) ^ 2) / tolF j ^ 2 + (∑ i ∈ range (mX j * 128), rP k j u (nd (mX j * 128) i) ^ 2) / tolP k j ^ 2 + (∑ i ∈ range (mX j * 128), rS k j u (nd (mX j * 128) i) ^ 2) / (1 / 10 ^ 8) ^ 2) + q2 k u ^ 2 / (eps / 2 / rexp (-sE k)) ^ 2 + q1 k u ^ 2 / (eps / 2 / rexp (-sE k) ^ 2) ^ 2 ≤ 1 / 2
  --> c0 : q0 k u ^ 2 / (eps ^ 2 / rexp (-sE k) ^ 3) ^ 2 ≤ 1 / 2
  obtain ⟨h, c1⟩ := sp h (by positivity) (by positivity)
  --> h : ∑ j ∈ range nJ, ((∑ i ∈ range (mX j * 128), rF k j u (nd (mX j * 128) i) ^ 2) / tolF j ^ 2 + (∑ i ∈ range (mX j * 128), rP k j u (nd (mX j * 128) i) ^ 2) / tolP k j ^ 2 + (∑ i ∈ range (mX j * 128), rS k j u (nd (mX j * 128) i) ^ 2) / (1 / 10 ^ 8) ^ 2) + q2 k u ^ 2 / (eps / 2 / rexp (-sE k)) ^ 2 ≤ 1 / 2
  --> c1 : q1 k u ^ 2 / (eps / 2 / rexp (-sE k) ^ 2) ^ 2 ≤ 1 / 2
  obtain ⟨h, c2⟩ := sp h (by positivity) (by positivity)
  --> h : ∑ j ∈ range nJ, ((∑ i ∈ range (mX j * 128), rF k j u (nd (mX j * 128) i) ^ 2) / tolF j ^ 2 + (∑ i ∈ range (mX j * 128), rP k j u (nd (mX j * 128) i) ^ 2) / tolP k j ^ 2 + (∑ i ∈ range (mX j * 128), rS k j u (nd (mX j * 128) i) ^ 2) / (1 / 10 ^ 8) ^ 2) ≤ 1 / 2
  --> c2 : q2 k u ^ 2 / (eps / 2 / rexp (-sE k)) ^ 2 ≤ 1 / 2
  have dv {a t : ℝ} (h : a / t ^ 2 ≤ 1 / 2) (t0 : 0 < t) : 2 * a ≤ t ^ 2 := by rw [div_le_iff₀ (by positivity)] at h; /-> h : a ≤ 1 / 2 * t ^ 2 -/ linarith only [h]
  have ab {a t : ℝ} (h : a ^ 2 / t ^ 2 ≤ 1 / 2) (t0 : 0 < t) : |a| ≤ t := abs_le_of_sq_le_sq (by linarith only [dv h t0, sq_nonneg a]) t0.le
  refine ⟨fun j hj => ?_, ab c2 (by positivity), ab c1 (by positivity), ab c0 (by positivity)⟩
  --> j : ℕ;  hj : j < nJ
  --> ⊢ 2 * ∑ i ∈ range (mX j * 128), rF k j u (nd (mX j * 128) i) ^ 2 ≤ tolF j ^ 2 ∧ 2 * ∑ i ∈ range (mX j * 128), rP k j u (nd (mX j * 128) i) ^ 2 ≤ tolP k j ^ 2 ∧ 2 * ∑ i ∈ range (mX j * 128), rS k j u (nd (mX j * 128) i) ^ 2 ≤ (1 / 10 ^ 8) ^ 2 ∧ 0 < tolF j ∧ 0 < tolP k j
  obtain ⟨h, a2⟩ := sp ((single_le_sum (fun _ _ => by positivity) (mem_range.2 hj)).trans h) (by positivity) (by positivity)
  --> h : (∑ i ∈ range (mX j * 128), rF k j u (nd (mX j * 128) i) ^ 2) / tolF j ^ 2 + (∑ i ∈ range (mX j * 128), rP k j u (nd (mX j * 128) i) ^ 2) / tolP k j ^ 2 ≤ 1 / 2
  --> a2 : (∑ i ∈ range (mX j * 128), rS k j u (nd (mX j * 128) i) ^ 2) / (1 / 10 ^ 8) ^ 2 ≤ 1 / 2
  obtain ⟨a0, a1⟩ := sp h (by positivity) (by positivity)
  --> a0 : (∑ i ∈ range (mX j * 128), rF k j u (nd (mX j * 128) i) ^ 2) / tolF j ^ 2 ≤ 1 / 2
  --> a1 : (∑ i ∈ range (mX j * 128), rP k j u (nd (mX j * 128) i) ^ 2) / tolP k j ^ 2 ≤ 1 / 2
  have := hw_pos F hj; have := weight_pos F hj; have := (fShare F).1 k hk j hj
  --> this✝¹ : 0 < hw j;  this✝ : 0 < weight j;  this : 0 < share k j
  have : 0 < mX j := by have := fDimX F j hj; /-> this : 0 < dn 0 j ∧ 2 * dn 2 j < mX j * 128 ∧ dn 1 j + 2 * dn 0 j < mX j * 128 -/ omega
  have t0 : 0 < tolF j := by unfold tolF; /-> ⊢ 0 < eps * min (1 / 100) (hw j / (2600 * √((↑(dn 0 j * 2) + 1) ^ 5 / 5 / ↑(mX j * 128)))) -/ positivity
  have t1 : 0 < tolP k j := by unfold tolP; /-> ⊢ 0 < eps * (99 / 100) * share k j / rexp (-sE k) / weight j -/ positivity
  exact ⟨dv a0 t0, dv a1 t1, dv a2 (by positivity), t0, t1⟩

lemma series_le (hk : k < nK) (hu : |u| ≤ 1) : (0 < pu 12 k 0 u 0 ∧ pu 12 k 0 u 0 ≤ 2) ∧ (0 < gg k u ∧ gg k u ≤ 1) ∧
    pu 23 k 0 u 0 / hs k ^ 2 < pu 12 k 0 u 0 := by
  obtain ⟨_, d0, d5, _⟩ := fDimT F k hk
  --> left✝ : 0 < dD 0 k;  d0 : 0 < dD 3 k;  d5 : dD 5 k = dD 3 k
  --> right✝ : 2 * dD 2 k < mT k * 128 ∧ dD 4 k < mT k * 128 ∧ dD 1 k + 2 * dD 0 k + dD 3 k < mT k * 128
  have a (l) (hl : l < 3) : 0 < ch (dD 3 k) (fun a => series l k a) u := (sub_pos.2 (fNorm1 F k hk l hl).1).trans_le (le_ch d0 _ hu)
  have b (l) (hl : l < 2) : ch (dD 3 k) (fun a => series l k a) u ≤ 1 :=
    (le_abs_self _).trans ((ch_le _ _ hu).trans ((fNorm1 F k hk l (by omega)).2.resolve_left (by omega)))
  have a0 := a 0; have a1 := a 1; have a2 := a 2; have b0 := b 0; have b1 := b 1
  --> a0 : 0 < 3 → 0 < ch (dD 3 k) (fun a => series 0 k a) u
  --> a1 : 1 < 3 → 0 < ch (dD 3 k) (fun a => series 1 k a) u
  --> a2 : 2 < 3 → 0 < ch (dD 3 k) (fun a => series 2 k a) u
  --> b0 : 0 < 2 → ch (dD 3 k) (fun a => series 0 k a) u ≤ 1
  --> b1 : 1 < 2 → ch (dD 3 k) (fun a => series 1 k a) u ≤ 1
  simp [series, ch_div, ch_sub] at a0 a1 a2 b0 b1
  --> a0 : 0 < ch (dD 3 k) (fun b => co 12 k 0 b 0) u
  --> a1 : ch (dD 3 k) (fun b => co 15 k 0 b 0) u / hs k < ch (dD 3 k) (fun b => co 12 k 0 b 0) u
  --> a2 : ch (dD 3 k) (fun b => co 23 k 0 b 0) u / hs k ^ 2 < ch (dD 3 k) (fun b => co 12 k 0 b 0) u
  --> b0 : ch (dD 3 k) (fun b => co 12 k 0 b 0) u / 2 ≤ 1
  --> b1 : (ch (dD 3 k) (fun b => co 12 k 0 b 0) u - ch (dD 3 k) (fun b => co 15 k 0 b 0) u / hs k) / 2 ≤ 1
  simp only [gg, pu, Nat.reduceDiv, d5]
  --> ⊢ (0 < ch (dD 3 k) (fun a => co 12 k 0 a 0) u ∧ ch (dD 3 k) (fun a => co 12 k 0 a 0) u ≤ 2) ∧ (0 < (ch (dD 3 k) (fun a => co 12 k 0 a 0) u - ch (dD 3 k) (fun a => co 15 k 0 a 0) u / hs k) / 2 ∧ (ch (dD 3 k) (fun a => co 12 k 0 a 0) u - ch (dD 3 k) (fun a => co 15 k 0 a 0) u / hs k) / 2 ≤ 1) ∧ ch (dD 3 k) (fun a => co 23 k 0 a 0) u / hs k ^ 2 < ch (dD 3 k) (fun a => co 12 k 0 a 0) u
  exact ⟨⟨a0, by linarith⟩, ⟨by linarith, b1⟩, a2⟩

lemma smΦ (hk : k < nK) (h : Sheet 0 k Φ) : Sm 4 1 Φ := ⟨h.smooth, xE nA, 0, 0, fun s hs x => by
  --> ⊢ (xE nA < x → Φ s x = 0 + 1 * x) ∧ (x < -xE nA → Φ s x = 0 - 1 * x)
  have l := mul_le_of_le_one_right (xE_nonneg F (nA_lt F).le) (rr_lt hs).le
  --> l : xE nA * rr s ≤ xE nA
  exact ⟨fun hx => by simp [(farΦ F hk h s x (by linarith)).1], fun hx => by simp [← (h.even s x).1, (farΦ F hk h s (-x) (by linarith)).1]⟩⟩
lemma smρ (h : Sheet 1 k ρ) : Sm 3 0 ρ := ⟨h.smooth, xE nJ, 0, 0, fun s hs x => by
  --> ⊢ (xE nJ < x → ρ s x = 0 + 0 * x) ∧ (x < -xE nJ → ρ s x = 0 - 0 * x)
  have l := mul_le_of_le_one_right (xE_nonneg F le_rfl) (rr_lt hs).le
  --> l : xE nJ * rr s ≤ xE nJ
  exact ⟨fun hx => by simp [(farρ F h s x (by linarith)).1], fun hx => by simp [← (h.even s x).1, (farρ F h s (-x) (by linarith)).1]⟩⟩

lemma now (hk : k < nK) (h : Sheet 0 k Φ) (h' : Sheet 1 k ρ) (hs : s ∈ Set.Icc (sE k) (sE (k + 1))) :
    Now (xE nA) eps (rate k) Φ ρ (γk k) (Γk k) (Jk' k) s := by
  have hu := us_mem F hk hs; have r := rr_pos s; have rk := rr_anti hs.1; have rk0 := rr_pos (sE k); have e0 := (fGrid F).1
  --> hu : |us k s| ≤ 1;  r : 0 < rr s;  rk : rr s ≤ rr (sE k);  rk0 : 0 < rr (sE k);  e0 : 0 < eps
  obtain ⟨R, Q2, Q1, Q0⟩ := residuals F hk hu
  --> R : ∀ j < nJ, 2 * ssq j (rF k j (us k s)) ≤ tolF j ^ 2 ∧ 2 * ssq j (rP k j (us k s)) ≤ tolP k j ^ 2 ∧ 2 * ssq j (rS k j (us k s)) ≤ (1 / 10 ^ 8) ^ 2 ∧ 0 < tolF j ∧ 0 < tolP k j
  --> Q2 : |q2 k (us k s)| ≤ eps / 2 / rr (sE k);  Q1 : |q1 k (us k s)| ≤ eps / 2 / rr (sE k) ^ 2
  --> Q0 : |q0 k (us k s)| ≤ eps ^ 2 / rr (sE k) ^ 3
  obtain ⟨G, g, _⟩ := series_le F hk hu
  --> G : 0 < pu 12 k 0 (us k s) 0 ∧ pu 12 k 0 (us k s) 0 ≤ 2;  g : 0 < gg k (us k s) ∧ gg k (us k s) ≤ 1
  --> right✝ : pu 23 k 0 (us k s) 0 / Numerics.hs k ^ 2 < pu 12 k 0 (us k s) 0
  have out {x} (hx : xE nJ * rr s < x) := farΦ F hk h s x ((mul_le_mul_of_nonneg_right (xE_le F (nA_lt F).le le_rfl) r.le).trans_lt hx)
  --> out : ∀ {x : ℝ}, xE nJ * rr s < x → Φ s x = x ∧ Dx Φ s x = 1 ∧ Dx (Dx Φ) s x = 0 ∧ Dt Φ s x = 0
  have evR (x) : Res Φ (γk k) s (-x) = Res Φ (γk k) s x := by simp [Res, h.even]
  have outR {x} (hx : xE nJ * rr s < x) : Res Φ (γk k) s x = 0 := by simp [Res, out hx]
  have eR {j v} (hj : j < nJ) (hv : |v| ≤ 1) : Res Φ (γk k) s (rr s * xiAt j v) = rr s * rF k j (us k s) v := by
    simp only [Res, h.at hj hv, rF, γk, Nat.reduceMul, Nat.reduceAdd]; field_simp; /-> ⊢ pl 3 k j (us k s) v / Numerics.hs k - pl 0 k j (us k s) v + xiAt j v * pl 1 k j (us k s) v / hw j + (pl 2 k j (us k s) v / hw j ^ 2 + gg k (us k s) * (pl 1 k j (us k s) v ^ 2 / hw j ^ 2 - 1)) = pl 3 k j (us k s) v / Numerics.hs k - pl 0 k j (us k s) v + xiAt j v * pl 1 k j (us k s) v / hw j + pl 2 k j (us k s) v / hw j ^ 2 + gg k (us k s) * (pl 1 k j (us k s) v ^ 2 / hw j ^ 2 - 1) -/ ring
  have crude (f j) {v : ℝ} (hv : |v| ≤ 1) : |pl f k j (us k s) v| ≤ norm2 f k j :=
    pl_eq .. ▸ (ch_le _ _ hu).trans (sum_le_sum fun a _ => ch_le _ _ hv)
  have I (f : ℝ → ℝ) (p : ℕ → ℝ → ℝ) (c : ℝ) (cf : Continuous f) (ev : ∀ x, f (-x) = f x) (pp : ∀ j < nJ, Pol (dn 0 j * 2) (p j))
      (e : ∀ j < nJ, ∀ v, |v| ≤ 1 → f (rr s * xiAt j v) = c * p j v) :
      ∫ x, ρ s x * f x = rr s ^ 2 * c * quad fun j v => pl 4 k j (us k s) v * p j v := by
    rw [int_panels F s (f := fun x => ρ s x * f x) (((smρ F h').cont s).mul cf) (by simp [h'.even, ev]) fun x hx => by simp [farρ F h' s x hx], quad, mul_sum, mul_sum, mul_sum]
    --> ⊢ ∑ i ∈ range nJ, 2 * rr s * (hw i * ∫ (v : ℝ) in -1..1, ρ s (rr s * xiAt i v) * f (rr s * xiAt i v)) = ∑ i ∈ range nJ, rr s ^ 2 * c * (2 * (hw i * ∑ i_1 ∈ range (mX i * 128), fw (mX i * 128) i_1 * (pl 4 k i (us k s) (nd (mX i * 128) i_1) * p i (nd (mX i * 128) i_1))))
    refine sum_congr rfl fun j hj => ?_
    --> j : ℕ;  hj : j ∈ range nJ
    --> ⊢ 2 * rr s * (hw j * ∫ (v : ℝ) in -1..1, ρ s (rr s * xiAt j v) * f (rr s * xiAt j v)) = rr s ^ 2 * c * (2 * (hw j * ∑ i ∈ range (mX j * 128), fw (mX j * 128) i * (pl 4 k j (us k s) (nd (mX j * 128) i) * p j (nd (mX j * 128) i))))
    rw [mem_range] at hj
    --> hj : j < nJ
    rw [← ((pl_v 4 k j _).mul (pp j hj)).quad (by have := fDimX F j hj; simp only [Nat.reduceDiv]; /-> this : 0 < dn 0 j ∧ 2 * dn 2 j < mX j * 128 ∧ dn 1 j + 2 * dn 0 j < mX j * 128  ⊢ dn 1 j + dn 0 j * 2 < mX j * 128 -/ omega),
      intervalIntegral.integral_congr (g := fun v => rr s * c * (pl 4 k j (us k s) v * p j v)) fun v hv => by
        --> v : ℝ;  hv : v ∈ Set.uIcc (-1) 1
        --> ⊢ ρ s (rr s * xiAt j v) * f (rr s * xiAt j v) = (fun v => rr s * c * (pl 4 k j (us k s) v * p j v)) v
        have hv : |v| ≤ 1 := by simpa [abs_le] using hv
        simp only [h'.at hj hv, e j hj v hv]; ring, intervalIntegral.integral_const_mul]; /-> ⊢ 2 * rr s * (hw j * (rr s * c * ∫ (x : ℝ) in -1..1, pl 4 k j (us k s) x * p j x)) = rr s ^ 2 * c * (2 * (hw j * ∫ (x : ℝ) in -1..1, pl 4 k j (us k s) x * p j x)) -/ ring
  have sΦ := smΦ F hk h; have c2 := sΦ.dx.dx.cont s
  --> sΦ : Sm 4 1 Φ;  c2 : Continuous (Dx (Dx Φ) s)
  refine ⟨fun x hx => ?_, by simp [h.even], by simp [h.even], evR, ?_, ?_, ?_, ?_, ?_, fun f B hf => ?_, ?_, ?_, ?_,
    div_pos g.1 r, by simpa [γk, r.ne'] using g.2, (mul_pos r G.1).le,
    (mul_le_of_le_one_left G.1.le (rr_lt ((fSgrid F k hk).1.trans_le hs.1)).le).trans G.2⟩
  --> x : ℝ;  hx : xE nA * rr s < |x|
  --> ⊢ Φ s x = |x| ∧ (Dx Φ s x = if 0 ≤ x then 1 else -1) ∧ Dx (Dx Φ) s x = 0 ∧ Res Φ (γk k) s x = 0
  · split_ifs with c
    --> c : 0 ≤ x  ⊢ Φ s x = |x| ∧ Dx Φ s x = 1 ∧ Dx (Dx Φ) s x = 0 ∧ Res Φ (γk k) s x = 0
    · rw [abs_of_nonneg c] at hx ⊢; /-> hx : xE nA * rr s < x  ⊢ Φ s x = x ∧ Dx Φ s x = 1 ∧ Dx (Dx Φ) s x = 0 ∧ Res Φ (γk k) s x = 0 -/ simp [Res, farΦ F hk h s x hx]
    --> c : ¬0 ≤ x  ⊢ Φ s x = |x| ∧ Dx Φ s x = -1 ∧ Dx (Dx Φ) s x = 0 ∧ Res Φ (γk k) s x = 0
    · rw [abs_of_neg (not_le.1 c)] at hx ⊢
      --> hx : xE nA * rr s < -x  ⊢ Φ s x = -x ∧ Dx Φ s x = -1 ∧ Dx (Dx Φ) s x = 0 ∧ Res Φ (γk k) s x = 0
      have := farΦ F hk h s _ hx; simp only [h.even, neg_eq_iff_eq_neg] at this; /-> this : Φ s x = -x ∧ Dx Φ s x = -1 ∧ Dx (Dx Φ) s x = 0 ∧ Dt Φ s x = 0 -/ simp [Res, this]
  --> ⊢ ∀ (x : ℝ), |Dx Φ s x| ≤ 2
  · refine by_panels F s (by simp [h.even]) (fun j hj v hv => ?_) fun x hx => by simp [out hx]
    --> j : ℕ;  hj : j < nJ;  v : ℝ;  hv : |v| ≤ 1  ⊢ |Dx Φ s (rr s * xiAt j v)| ≤ 2
    rw [(h.at hj hv s).2.1, abs_div, abs_of_pos (hw_pos F hj), div_le_iff₀ (hw_pos F hj)]
    --> ⊢ |pl (4 * 0 + 1) k j (us k s) v| ≤ 2 * hw j
    exact (crude _ _ hv).trans (fNorm2 F k hk j hj).1
  --> ⊢ ∀ (x : ℝ), |rr s * Dx (Dx Φ) s x| ≤ 2
  · refine by_panels F s (by simp [h.even]) (fun j hj v hv => ?_) fun x hx => by simp [out hx]
    --> j : ℕ;  hj : j < nJ;  v : ℝ;  hv : |v| ≤ 1  ⊢ |rr s * Dx (Dx Φ) s (rr s * xiAt j v)| ≤ 2
    rw [(h.at hj hv s).2.2.1, mul_div_cancel₀ _ r.ne', abs_div, abs_sq, div_le_iff₀ (pow_pos (hw_pos F hj) 2)]
    --> ⊢ |pl (4 * 0 + 2) k j (us k s) v| ≤ 2 * hw j ^ 2
    exact (crude _ _ hv).trans (fNorm2 F k hk j hj).2
  --> ⊢ ∀ (x : ℝ), -(1 / 10 ^ 8) ≤ rr s * Dx (Dx Φ) s x
  · refine by_panels F s (by simp [h.even]) (fun j hj v hv => ?_) fun x hx => by simp [out hx]
    --> j : ℕ;  hj : j < nJ;  v : ℝ;  hv : |v| ≤ 1  ⊢ -(1 / 10 ^ 8) ≤ rr s * Dx (Dx Φ) s (rr s * xiAt j v)
    rw [(h.at hj hv s).2.2.1, mul_div_cancel₀ _ r.ne']
    --> ⊢ -(1 / 10 ^ 8) ≤ pl (4 * 0 + 2) k j (us k s) v / hw j ^ 2
    have := fDimX F j hj
    --> this : 0 < dn 0 j ∧ 2 * dn 2 j < mX j * 128 ∧ dn 1 j + 2 * dn 0 j < mX j * 128
    have p : Pol (mX j * 128 - 1) (rS k j (us k s)) := ((pl_v 2 k j _).div _).up.sub ((pl_v 8 k j _).pow 2).up
    exact (abs_le_of_sq_le_sq' ((p.sq_le (by omega) hv).trans (R j hj).2.2.1) (by positivity)).1.trans (sub_le_self _ (sq_nonneg _))
  --> ⊢ ∀ (x : ℝ), |Res Φ (γk k) s x| ≤ rr s * (eps / 100)
  · refine by_panels F s (by simp [evR]) (fun j hj v hv => ?_) fun x hx => by rw [outR hx, abs_zero]; /-> x : ℝ;  hx : xE nJ * rr s < x  ⊢ 0 ≤ rr s * (eps / 100) -/ positivity
    --> j : ℕ;  hj : j < nJ;  v : ℝ;  hv : |v| ≤ 1  ⊢ |Res Φ (γk k) s (rr s * xiAt j v)| ≤ rr s * (eps / 100)
    have := fDimX F j hj
    --> this : 0 < dn 0 j ∧ 2 * dn 2 j < mX j * 128 ∧ dn 1 j + 2 * dn 0 j < mX j * 128
    rw [eR hj hv]; refine abs_mul_le' (abs_of_pos r).le ?_
    --> ⊢ |rF k j (us k s) v| ≤ eps / 100
    exact (abs_le_of_sq_le_sq (((rF_v k this.1 _).sq_le (by omega) hv).trans (R j hj).1) (R j hj).2.2.2.1.le).trans
      ((mul_le_mul_of_nonneg_left (min_le_left _ _) e0.le).trans_eq (by ring))
  --> ⊢ ∀ (x d : ℝ), HasDerivAt (Res Φ (γk k) s) d x → |d| ≤ eps / 2600
  · refine by_panels F s (fun x a d hd => ?_) (fun j hj v hv d hd => ?_) fun x hx d hd => ?_
    --> x : ℝ;  a : ∀ (d : ℝ), HasDerivAt (Res Φ (γk k) s) d x → |d| ≤ eps / 2600;  d : ℝ
    --> hd : HasDerivAt (Res Φ (γk k) s) d (-x)
    · simpa using a (d * -1) (by simpa only [Function.comp_def, evR] using hd.comp x (hasDerivAt_neg x))
    --> j : ℕ;  hj : j < nJ;  v : ℝ;  hv : |v| ≤ 1;  d : ℝ
    --> hd : HasDerivAt (Res Φ (γk k) s) d (rr s * xiAt j v)
    · have D := fDimX F j hj; have w := hw_pos F hj
      --> D : 0 < dn 0 j ∧ 2 * dn 2 j < mX j * 128 ∧ dn 1 j + 2 * dn 0 j < mX j * 128;  w : 0 < hw j
      obtain ⟨d', a, b⟩ := (rF_v k D.1 (us k s)).markov (N := mX j * 128) (by omega) hv
      --> d' : ℝ;  a : HasDerivAt (rF k j (us k s)) d' v
      --> b : d' ^ 2 ≤ √((↑(dn 0 j * 2) + 1) ^ 5 / 5 / ↑(mX j * 128)) ^ 2 * (2 * ∑ i ∈ range (mX j * 128), rF k j (us k s) (nd (mX j * 128) i) ^ 2)
      have e := (uniqueDiffOn_Icc (show (-1 : ℝ) < 1 by norm_num) v (abs_le.1 hv)).eq_deriv _
        (hd.comp v ((((hasDerivAt_id' v).const_mul (hw j)).const_add (xE j + hw j)).const_mul (rr s))).hasDerivWithinAt
        ((a.const_mul (rr s)).hasDerivWithinAt.congr_of_mem (fun v hv => by exact eR hj (abs_le.2 hv)) (abs_le.1 hv))
      --> e : d * (rr s * (hw j * 1)) = rr s * d'
      have t := (R j hj).2.2.2.1
      --> t : 0 < tolF j
      have N0 : (0 : ℝ) < (mX j * 128 : ℕ) := by norm_cast; /-> ⊢ 0 < mX j * 128 -/ omega
      have b := abs_le_of_sq_le_sq (b.trans ((mul_le_mul_of_nonneg_left (R j hj).1 (by positivity)).trans_eq (mul_pow _ _ _).symm)) (by positivity)
      --> b : |d'| ≤ √((↑(dn 0 j * 2) + 1) ^ 5 / 5 / ↑(mX j * 128)) * tolF j
      have b := b.trans (mul_le_mul_of_nonneg_left (mul_le_mul_of_nonneg_left (min_le_right _ _) e0.le) (by positivity))
      --> b : |d'| ≤ … * (eps * (hw j / (2600 * √((↑(dn 0 j * 2) + 1) ^ 5 / 5 / ↑(mX j * 128)))))
      rw [show d' = d * hw j from mul_left_cancel₀ r.ne' (by linarith only [e]), abs_mul, abs_of_pos w] at b
      --> b : |d| * hw j ≤ …
      have m0 : 0 < √((((dn 0 j * 2 : ℕ) : ℝ) + 1) ^ 5 / 5 / (mX j * 128 : ℕ)) := by positivity
      generalize √((((dn 0 j * 2 : ℕ) : ℝ) + 1) ^ 5 / 5 / (mX j * 128 : ℕ)) = m at b m0
      --> m : ℝ;  b : |d| * hw j ≤ m * (eps * (hw j / (2600 * m)));  m0 : 0 < m
      field_simp at b; /-> b : |d| * 2600 ≤ eps -/ linarith only [b]
    --> x : ℝ;  hx : xE nJ * rr s < x;  d : ℝ;  hd : HasDerivAt (Res Φ (γk k) s) d x
    · rw [hd.unique ((hasDerivAt_const x 0).congr_of_eventuallyEq ((lt_mem_nhds hx).mono fun _ => outR)), abs_zero]; /-> ⊢ 0 ≤ eps / 2600 -/ positivity
  --> f : ℝ → ℝ;  B : ℝ;  hf : Cl (xE nA) s B f
  --> ⊢ |∫ (x : ℝ), ResP Φ ρ (γk k) s x * f x| ≤ eps * (99 / 100) * rate k * B
  · refine (pair_le F (d := fun j => rr (sE k) * tolP k j) (T := fun _ => 0) (τ := 0) hf (by simp [ResP, h.even, h'.even]) (by simp) (fun j hj v hv => ?_)
      ⟨by simp, by simp⟩ (by simp) fun x hx => by simp [ResP, farρ F h' s x hx]).trans ?_
    --> j : ℕ;  hj : j < nJ;  v : ℝ;  hv : |v| ≤ 1
    --> ⊢ |ResP Φ ρ (γk k) s (rr s * xiAt j v)| ≤ rr (sE k) * tolP k j
    · have := fDimX F j hj
      --> this : 0 < dn 0 j ∧ 2 * dn 2 j < mX j * 128 ∧ dn 1 j + 2 * dn 0 j < mX j * 128
      refine le_trans (le_of_eq ?_) (abs_mul_le' ((abs_of_pos r).trans_le rk)
        (abs_le_of_sq_le_sq (((rP_v k this.1 _).sq_le (by omega) hv).trans (R j hj).2.1) (R j hj).2.2.2.2.le))
      --> ⊢ |ResP Φ ρ (γk k) s (rr s * xiAt j v)| = |rr s * rP k j (us k s) v|
      simp only [ResP, h.at hj hv, h'.at hj hv, rP, γk, Nat.reduceMul, Nat.reduceAdd]; congr 1; field_simp; ring
    --> ⊢ (∑ j ∈ range nJ, rr (sE k) * tolP k j * weight j + 0 * (rexp ((xE nA ^ 2 - xE nJ ^ 2) / 2) / rr s)) * B ≤ eps * (99 / 100) * rate k * B
    · rw [sum_congr rfl (g := fun j => eps * (99 / 100) * share k j) fun j hj => by
        --> j : ℕ;  hj : j ∈ range nJ  ⊢ rr (sE k) * tolP k j * weight j = eps * (99 / 100) * share k j
        have := weight_pos F (mem_range.1 hj); unfold tolP rr; field_simp, zero_mul, add_zero, ← mul_sum, rate]
  --> ⊢ rr s * |(∫ (x : ℝ), ρ s x * Dx (Dx Φ) s x ^ 2) - 1| ≤ eps / 2
  · rw [I (fun x => Dx (Dx Φ) s x ^ 2) (fun j v => (pl 2 k j (us k s) v / hw j ^ 2) ^ 2) (rr s ^ 2)⁻¹ (by fun_prop) (by simp [h.even])
      (fun j _ => ((pl_v 2 k j _).div _).pow 2) fun j hj v hv => by simp only [h.at hj hv]; ring, mul_inv_cancel₀ (by positivity), one_mul]
    --> ⊢ rr s * |(quad fun j v => pl 4 k j (us k s) v * (pl 2 k j (us k s) v / hw j ^ 2) ^ 2) - 1| ≤ eps / 2
    exact (mul_le_mul rk Q2 (abs_nonneg _) rk0.le).trans_eq (by field_simp)
  --> ⊢ rr s * |(∫ (x : ℝ), ρ s x * Dx (Dx Φ) s x) - Γk k s| ≤ eps / 2
  · rw [I _ (fun j v => pl 2 k j (us k s) v / hw j ^ 2) (rr s)⁻¹ c2 (by simp [h.even])
      (fun j _ => ((pl_v 2 k j _).div _).up) fun j hj v hv => by simp only [h.at hj hv]; ring, show rr s ^ 2 * (rr s)⁻¹ = rr s by field_simp, Γk, ← mul_sub]
    --> ⊢ rr s * |rr s * ((quad fun j v => pl 4 k j (us k s) v * (pl 2 k j (us k s) v / hw j ^ 2)) - pu 12 k 0 (us k s) 0)| ≤ eps / 2
    exact (mul_le_mul rk (abs_mul_le' ((abs_of_pos r).trans_le rk) Q1) (abs_nonneg _) rk0.le).trans_eq (by field_simp)
  --> ⊢ |(Jk' k s + ∫ (x : ℝ), ρ s x * Res Φ (γk k) s x) + γk k s * rr s ^ 4| ≤ eps ^ 2
  · rw [I _ (fun j => rF k j (us k s)) (rr s) (by have := sΦ.dx.cont s; have := sΦ.dt.cont s; unfold Res; fun_prop) evR
      (fun j hj => rF_v k (fDimX F j hj).1 _) fun j hj v hv => eR hj hv]
    --> ⊢ |(Jk' k s + rr s ^ 2 * rr s * quad fun j v => pl 4 k j (us k s) v * rF k j (us k s) v) + γk k s * rr s ^ 4| ≤ eps ^ 2
    refine le_trans (le_of_eq ?_) ((abs_mul_le' ((abs_of_pos (pow_pos r 3)).trans_le (pow_le_pow_left₀ r.le rk 3)) Q0).trans_eq (by field_simp))
    --> ⊢ … = |rr s ^ 3 * q0 k (us k s)|
    simp only [Jk', γk, q0]; congr 1; field_simp; /-> ⊢ (pu 19 k 0 (us k s) 0 / Numerics.hs k - 3 * pu 16 k 0 (us k s) 0 + …) + gg k (us k s) = (quad fun j v => pl 4 k j (us k s) v * rF k j (us k s) v) + (pu 19 k 0 (us k s) 0 / Numerics.hs k - 3 * pu 16 k 0 (us k s) 0 + gg k (us k s)) -/ ring

lemma slab (hk : k < nK) (h : Sheet 0 k Φ) (h' : Sheet 1 k ρ) : Slab (xE nA) eps (rate k) (Nk k) Φ ρ (γk k) (Γk k) (Jk k) (Jk' k) (sE k) (sE (k + 1)) := by
  obtain ⟨e0, e1, _, J0, _, hA⟩ := fGrid F
  --> e0 : 0 < eps;  e1 : eps ≤ 0.1;  left✝¹ : 0 < nK;  J0 : nA < nJ;  left✝ : xE 0 = 0
  --> hA : 1 ≤ xE nA ∧ xE nA ≤ 50
  obtain ⟨s0, s1, s2⟩ := fSgrid F k hk
  --> s0 : 0 < sE k;  s1 : sE k < sE (k + 1);  s2 : sE (k + 1) ≤ 1024
  have d (g) (hg : g < 6) := pu_deriv F hk g hg (Nat.zero_lt_of_lt J0) 0
  --> d : ∀ g < 6, ∀ (s : ℝ), HasDerivAt (fun s => pu (4 * g) k 0 (us k s) 0) (pu (4 * g + 3) k 0 (us k s) 0 / hs k) s
  have d3 := d 3 (by omega); have d4 := d 4 (by omega); have d5 := d 5 (by omega)
  --> d3 : ∀ (s : ℝ), HasDerivAt (fun s => pu (4 * 3) k 0 (us k s) 0) (pu (4 * 3 + 3) k 0 (us k s) 0 / hs k) s
  --> d4 : ∀ (s : ℝ), HasDerivAt (fun s => pu (4 * 4) k 0 (us k s) 0) (pu (4 * 4 + 3) k 0 (us k s) 0 / hs k) s
  --> d5 : ∀ (s : ℝ), HasDerivAt (fun s => pu (4 * 5) k 0 (us k s) 0) (pu (4 * 5 + 3) k 0 (us k s) 0 / hs k) s
  have e (u) : pu 20 k 0 u 0 = pu 15 k 0 u 0 := by simp only [pu, Nat.reduceDiv, (fDimT F k hk).2.2.1]; /-> ⊢ ch (dD 3 k) (fun a => co 20 k 0 a 0) u = ch (dD 3 k) (fun a => co 15 k 0 a 0) u -/ exact ch_congr (fG5 F k hk) _
  simp only [Nat.reduceMul, Nat.reduceAdd, e] at d3 d4 d5
  --> d3 : ∀ (s : ℝ), HasDerivAt (fun s => pu 12 k 0 (us k s) 0) (pu 15 k 0 (us k s) 0 / hs k) s
  --> d4 : ∀ (s : ℝ), HasDerivAt (fun s => pu 16 k 0 (us k s) 0) (pu 19 k 0 (us k s) 0 / hs k) s
  --> d5 : ∀ (s : ℝ), HasDerivAt (fun s => pu 15 k 0 (us k s) 0) (pu 23 k 0 (us k s) 0 / hs k) s
  have dγ (s) : HasDerivAt (γk k) ((pu 12 k 0 (us k s) 0 - pu 23 k 0 (us k s) 0 / hs k ^ 2) / (2 * rr s)) s :=
    ((((d3 s).fun_sub ((d5 s).div_const _)).div_const 2).fun_div (rr_deriv s) (rr_pos s).ne').congr_deriv
      (by have := rr_pos s; have := hs_pos F hk; field_simp; /-> s : ℝ;  this✝ : 0 < rr s;  this : 0 < hs k  ⊢ pu 15 k 0 (us k s) 0 * hs k - pu 23 k 0 (us k s) 0 - -(hs k * (hs k * pu 12 k 0 (us k s) 0 - pu 15 k 0 (us k s) 0)) = hs k ^ 2 * pu 12 k 0 (us k s) 0 - pu 23 k 0 (us k s) 0 -/ ring)
  have r0 {l} (hl : l < nK) : 0 < rate l := sum_pos (fun j hj => (fShare F).1 l hl j (mem_range.1 hj)) ⟨_, mem_range.2 J0⟩
  have r1 {l} (hl : l < nK) := (mul_pos (r0 hl) (sub_pos.2 (fSgrid F l hl).2.1)).le
  --> r1 : ∀ {l : ℕ}, l < nK → 0 ≤ rate l * (sE (l + 1) - sE l)
  have r2 := (sum_le_sum_of_subset_of_nonneg (range_mono (show k + 1 ≤ nK from hk)) fun l hl _ => r1 (mem_range.1 hl)).trans (fShare F).2
  --> r2 : ∑ i ∈ range (k + 1), rate i * (sE (i + 1) - sE i) ≤ 1 / 1400
  rw [sum_range_succ] at r2
  --> r2 : ∑ x ∈ range k, rate x * (sE (x + 1) - sE x) + rate k * (sE (k + 1) - sE k) ≤ 1 / 1400
  exact ⟨hA, e0, by linarith, s0, s1.le, s2, smΦ F hk h, smρ F h', by unfold Γk pu ch; /-> ⊢ ContDiff ℝ 2 fun s => rr s * ∑ b ∈ range (dD (12 / 4) k), (fun a => co 12 k 0 a 0) b * TC b (us k s) -/ fun_prop,
    fun s => ((rr_deriv s).fun_mul (d3 s)).congr_deriv (by have := rr_pos s; unfold γk gg; field_simp; ring), by unfold Jk pu ch; /-> ⊢ ContDiff ℝ 2 fun s => rr s ^ 3 * ∑ b ∈ range (dD (16 / 4) k), (fun a => co 16 k 0 a 0) b * TC b (us k s) -/ fun_prop,
    fun s => (((rr_deriv s).fun_pow 3).fun_mul (d4 s)).congr_deriv (by unfold Jk'; push_cast; /-> s : ℝ  ⊢ 3 * rr s ^ 2 * -rr s * pu 16 k 0 (us k s) 0 + rr s ^ 3 * (pu 19 k 0 (us k s) 0 / hs k) = rr s ^ 3 * (pu 19 k 0 (us k s) 0 / hs k - 3 * pu 16 k 0 (us k s) 0) -/ ring),
    monotoneOn_of_hasDerivWithinAt_nonneg (convex_Icc _ _) (fun s _ => (dγ s).continuousAt.continuousWithinAt) (fun s _ => (dγ s).hasDerivWithinAt)
      fun s hs => (div_pos (sub_pos.2 (series_le F hk (us_mem F hk (interior_subset hs))).2.2) (mul_pos two_pos (rr_pos s))).le,
    fun s hs => now F hk h h' hs, r0 hk, fun s d => by unfold Nk; ring, fun s hs =>
      ⟨add_nonneg (sum_nonneg fun l hl => r1 ((mem_range.1 hl).trans hk)) (mul_nonneg (r0 hk).le (sub_nonneg.2 hs.1)),
        by unfold Nk; /-> s : ℝ;  hs : s ∈ Set.Icc (sE k) (sE (k + 1))  ⊢ ∑ l ∈ range k, rate l * (sE (l + 1) - sE l) + rate k * (s - sE k) ≤ 1 / 1400 -/ linarith [mul_le_mul_of_nonneg_left hs.2 (r0 hk).le]⟩⟩

end SK
end

/-! ## The Gaussian start, and the conclusion -/
noncomputable section
namespace SK
open ProbabilityTheory Real Finset Numerics Filter Topology

attribute [local irreducible] stored sE coarse

@[fun_prop] lemma pdf_cont : Continuous pdf := by unfold pdf; fun_prop
lemma pdf_neg (x : ℝ) : pdf (-x) = pdf x := by simp [pdf]
lemma one_le_root : 1 ≤ √(2 * π) := one_le_sqrt.2 (by linarith [two_le_pi])

lemma mean_abs (a : ℝ) : ∫ g, |a + g| ∂G1 = 2 * pdf a + a * erf (a / √2) := by
  have i1 := hi_pdf.1; have i2 := integrable_G1 hi_id.1
  --> i1 : Integrable pdf ℙ;  i2 : Integrable (fun x => pdf x * x) ℙ
  have half : ∫ x in Set.Iic 0, pdf x = 1 / 2 := by
    have := integral_comp_neg_Iic 0 pdf
    --> this : ∫ (x : ℝ) in Set.Iic 0, pdf (-x) = ∫ (x : ℝ) in Set.Ioi (-0), pdf x
    simp only [pdf_neg, neg_zero] at this
    --> this : ∫ (x : ℝ) in Set.Iic 0, pdf x = ∫ (x : ℝ) in Set.Ioi 0, pdf x
    linarith [intervalIntegral.integral_Iic_add_Ioi (b := 0) i1.integrableOn i1.integrableOn, hi_pdf.2]
  have e : erf (a / √2) = 2 * ∫ x in 0..a, pdf x := by
    have := intervalIntegral.integral_comp_div (a := 0) (b := a) (fun t => exp (-t ^ 2)) (show √2 ≠ 0 by positivity)
    --> this : ∫ (x : ℝ) in 0..a, rexp (-(x / √2) ^ 2) = √2 • ∫ (x : ℝ) in 0 / √2..a / √2, rexp (-x ^ 2)
    simp only [div_pow, sq_sqrt zero_le_two, zero_div, smul_eq_mul, ← neg_div] at this
    --> this : ∫ (x : ℝ) in 0..a, rexp (-x ^ 2 / 2) = √2 * ∫ (x : ℝ) in 0..a / √2, rexp (-x ^ 2)
    simp only [pdf, intervalIntegral.integral_div, this, erf, sqrt_mul zero_le_two]; field_simp
  have d (x) : HasDerivAt (fun x => -pdf x) (pdf x * x) x := (pdf_deriv x).fun_neg.congr_deriv (by ring)
  have m := integral_Iic_of_hasDerivAt_of_tendsto' (a := a) (fun x _ => d x) i2.integrableOn
    (tendsto_zero_of_hasDerivAt_of_integrableOn_Iic (a := a) (fun x _ => d x) i2.integrableOn i1.neg.integrableOn)
  --> m : ∫ (x : ℝ) in Set.Iic a, pdf x * x = -pdf a - 0
  have p := ((HI.mk (i1.integrableOn (s := Set.Iic a)) rfl).mul a).sub ⟨i2.integrableOn, m⟩
  --> p : HI (ℙ.restrict (Set.Iic a)) (fun x => a * pdf x - pdf x * x) ((a * ∫ (x : ℝ) in Set.Iic a, pdf x) - (-pdf a - 0))
  have q := ((HI.mk (IntegrableOn.integrable_indicator p.1 measurableSet_Iic) ((integral_indicator measurableSet_Iic).trans p.2)).mul 2).sub
    ((hi_pdf.mul a).sub ⟨i2, (int_G1 _).symm.trans hi_id.2⟩)
  --> q : HI ℙ (fun x => 2 * (Set.Iic a).indicator (fun x => a * pdf x - pdf x * x) x - (a * pdf x - pdf x * x)) (2 * ((a * ∫ (x : ℝ) in Set.Iic a, pdf x) - (-pdf a - 0)) - (a * 1 - 0))
  rw [← int_neg, int_G1]
  --> ⊢ ∫ (x : ℝ), pdf x * |a + -x| = 2 * pdf a + a * erf (a / √2)
  refine (q.congr (fun x => ?_) ?_).2
  --> x : ℝ
  --> ⊢ pdf x * |a + -x| = 2 * (Set.Iic a).indicator (fun x => a * pdf x - pdf x * x) x - (a * pdf x - pdf x * x)
  · simp only [Set.indicator, Set.mem_Iic]; split_ifs with c
    --> c : x ≤ a  ⊢ pdf x * |a + -x| = 2 * (a * pdf x - pdf x * x) - (a * pdf x - pdf x * x)
    · rw [abs_of_nonneg (by linarith)]; /-> ⊢ pdf x * (a + -x) = 2 * (a * pdf x - pdf x * x) - (a * pdf x - pdf x * x) -/ ring
    --> c : ¬x ≤ a  ⊢ pdf x * |a + -x| = 2 * 0 - (a * pdf x - pdf x * x)
    · rw [abs_of_neg (by linarith)]; /-> ⊢ pdf x * -(a + -x) = 2 * 0 - (a * pdf x - pdf x * x) -/ ring
  --> ⊢ 2 * pdf a + a * erf (a / √2) = 2 * ((a * ∫ (x : ℝ) in Set.Iic a, pdf x) - (-pdf a - 0)) - (a * 1 - 0)
  · rw [e, ← intervalIntegral.integral_Iic_sub_Iic i1.integrableOn i1.integrableOn, half]; /-> ⊢ 2 * pdf a + a * (2 * (∫ (x : ℝ) in Set.Iic a, pdf x ∂ℙ - 1 / 2)) = … -/ ring

lemma density_eq (x : ℝ) : density x = (pdf ((x - xInit) / √qInit) + pdf ((-x - xInit) / √qInit)) / (2 * √qInit) := rfl
lemma density_even (x : ℝ) : density (-x) = density x := by simp [density, add_comm]
@[fun_prop] lemma density_cont : Continuous density := by unfold density bell; /-> ⊢ Continuous fun x => (rexp (-((x - xInit) / √qInit) ^ 2 / 2) / √(2 * π) + rexp (-((-x - xInit) / √qInit) ^ 2 / 2) / √(2 * π)) / (2 * √qInit) -/ fun_prop
lemma pu_end (f k j b : ℕ) : pu f k j 1 b = atEnd f k j b := by simp [pu, ch, TC_one, atEnd]
lemma pu_start (f k j b : ℕ) : pu f k j (-1) b = atStart f k j b := by simp [pu, ch, TC_neg, atStart, sg_eq]

variable (F : Facts) {j : ℕ} {Φ ρ : ℝ → ℝ → ℝ}
include F

lemma K0 : 0 < nK := (fGrid F).2.2.1
lemma q_pos : 0 < qInit := sub_pos.2 (pow_lt_one₀ (rr_pos _).le (rr_lt (fSgrid F 0 (K0 F)).1) two_ne_zero)
lemma x_nonneg : 0 ≤ xInit := add_nonneg (fInit F).1 (fInit F).2.1
lemma cheb0 (b i : ℕ) : cheb 0 b i = TC b (nd nInit i) := cheb_eq (Nat.zero_lt_of_lt ((fInit F).2.2 _ (nA_lt F)).1) b i
lemma initial_eq (f j i : ℕ) : initial f j i = pl (f * f) 0 j (-1) (nd nInit i) := by
  simp only [initial, initCo, cheb0 F, pl, ch, pu_start]
omit F in
lemma fejer0 {i : ℕ} (h : i ∈ range nInit) : fejer 0 i = fw nInit i := fejer_eq (m := 0) (mem_range.1 h)

lemma hi_density {f : ℝ → ℝ} (i : Integrable f (Gs xInit qInit)) (ev : ∀ x, f (-x) = f x) :
    HI volume (fun x => density x * f x) (∫ x, f x ∂Gs xInit qInit) := by
  have s := sqrt_pos.2 (q_pos F)
  --> s : 0 < √qInit
  have a := (HI.mk i rfl).comp (Gs_mp xInit (q_pos F).le)
  --> a : HI G1 (fun x => f (xInit + √qInit * x)) (∫ (x : ℝ), f x ∂Gs xInit qInit)
  let φ (g : ℝ) := pdf g * f (xInit + √qInit * g)
  have b : HI volume (fun x => φ ((x - xInit) / √qInit)) (√qInit * ∫ x, f x ∂Gs xInit qInit) :=
    ⟨((integrable_G1 a.1).comp_div s.ne').comp_sub_right xInit, by
      --> ⊢ ∫ (x : ℝ), φ ((x - xInit) / √qInit) = √qInit * ∫ (x : ℝ), f x ∂Gs xInit qInit
      rw [integral_sub_right_eq_self fun x => φ (x / √qInit), Measure.integral_comp_div, ← int_G1, a.2, abs_of_pos s, smul_eq_mul]⟩
  refine ((b.add (b.comp (Measure.measurePreserving_neg volume))).mul (2 * √qInit)⁻¹).congr (fun x => ?_) (by field_simp; /-> ⊢ (∫ (x : ℝ), f x ∂Gs xInit qInit) * 2 = (∫ (x : ℝ), f x ∂Gs xInit qInit) * (1 + 1) -/ ring)
  --> x : ℝ  ⊢ density x * f x = (2 * √qInit)⁻¹ * (φ ((x - xInit) / √qInit) + φ ((-x - xInit) / √qInit))
  simp only [φ, mul_div_cancel₀ _ s.ne', add_sub_cancel, ev, density_eq]; /-> ⊢ (pdf ((x - xInit) / √qInit) + pdf ((-x - xInit) / √qInit)) / (2 * √qInit) * f x = (2 * √qInit)⁻¹ * (pdf ((x - xInit) / √qInit) * f x + pdf ((-x - xInit) / √qInit) * f x) -/ ring

lemma density_poly (hj : j < nJ) : ∃ p, Pol (2 * nTaylor) p ∧ ∀ v, |v| ≤ 1 → |density (rInit * xiAt j v) - p v| ≤ taylor j := by
  have s := sqrt_pos.2 (q_pos F); have x0 := x_nonneg F; have r : 0 < rInit := rr_pos _
  --> s : 0 < √qInit;  x0 : 0 ≤ xInit
  have (σ : ℝ) (hσ : |σ| = 1) : ∃ p, Pol (2 * nTaylor) p ∧ ∀ v, |v| ≤ 1 →
      |exp (-((σ * (rInit * xiAt j v) - xInit) / √qInit) ^ 2 / 2) - p v| ≤ taylor j * √qInit := by
    have ab {v} (hv : |v| ≤ 1) : |σ * (rInit * xiAt j v)| = rInit * xiAt j v := by
      rw [abs_mul, hσ, one_mul, abs_of_nonneg (mul_nonneg r.le ((xE_nonneg F hj.le).trans (xi_mem F hj hv).1))]
    rw [Numerics.taylor, div_mul_cancel₀ _ s.ne']; split_ifs with c
    --> c : j < jTaylor ∧ 2 * reach j ≤ ↑nTaylor
    --> ⊢ ∃ p, Pol (2 * nTaylor) p ∧ ∀ (v : ℝ), |v| ≤ 1 → … ≤ reach j ^ nTaylor / ↑nTaylor.factorial * 2
    · refine ⟨fun v => ∑ m ∈ range nTaylor, (-1 * ((σ * (rInit * xiAt j v) - xInit) / √qInit) ^ 2 / 2) ^ m / m.factorial,
        .sum fun m hm => ((((((((((xi_v j).cmul _).cmul _).sub (.const _)).div _).pow 2).cmul _).div _).pow m).div _).up, fun v hv => ?_⟩
      --> v : ℝ;  hv : |v| ≤ 1
      --> ⊢ |… - (fun v => ∑ m ∈ range nTaylor, (-1 * ((σ * (rInit * xiAt j v) - xInit) / √qInit) ^ 2 / 2) ^ m / ↑m.factorial) v| ≤ …
      have b : |-((σ * (rInit * xiAt j v) - xInit) / √qInit) ^ 2 / 2| ≤ reach j := by
        rw [neg_div, abs_neg, abs_of_nonneg (by positivity), reach, div_pow, div_pow]; gcongr ?_ / _ / _
        --> ⊢ (σ * (rInit * xiAt j v) - xInit) ^ 2 ≤ (rInit * xE (j + 1) + xInit) ^ 2
        exact sq_le' ((abs_sub _ _).trans (by rw [ab hv, abs_of_nonneg x0]; gcongr; /-> ⊢ xiAt j v ≤ xE (j + 1) -/ exact (xi_mem F hj hv).2))
      simp only [neg_one_mul]
      --> ⊢ |… - ∑ x ∈ range nTaylor, (-… / 2) ^ x / ↑x.factorial| ≤ …
      generalize -((σ * (rInit * xiAt j v) - xInit) / √qInit) ^ 2 / 2 = y at b
      --> y : ℝ;  b : |y| ≤ reach j
      --> ⊢ |rexp y - ∑ x ∈ range nTaylor, y ^ x / ↑x.factorial| ≤ reach j ^ nTaylor / ↑nTaylor.factorial * 2
      have := Complex.exp_bound' (x := y) (n := nTaylor) (by simp; field_simp; /-> ⊢ |y| * 2 ≤ ↑nTaylor + 1 -/ linarith [c.2])
      --> this : ‖Complex.exp ↑y - ∑ m ∈ range nTaylor, ↑y ^ m / ↑m.factorial‖ ≤ ‖↑y‖ ^ nTaylor / ↑nTaylor.factorial * 2
      norm_cast at this
      --> this : ‖rexp y - ∑ i ∈ range nTaylor, y ^ i / ↑i.factorial‖ ≤ ‖y‖ ^ nTaylor / ↑nTaylor.factorial * 2
      exact this.trans (by gcongr; /-> ⊢ ‖y‖ ≤ reach j -/ exact b)
    --> c : ¬(j < jTaylor ∧ 2 * reach j ≤ ↑nTaylor)
    --> ⊢ ∃ p, Pol (2 * nTaylor) p ∧ ∀ (v : ℝ), |v| ≤ 1 → … ≤ rexp (-(max 0 (rInit * xE j - xInit) / √qInit) ^ 2 / 2)
    · refine ⟨fun _ => 0, .const 0, fun v hv => ?_⟩
      --> v : ℝ;  hv : |v| ≤ 1  ⊢ |… - (fun x => 0) v| ≤ …
      rw [sub_zero, abs_exp, div_pow, div_pow, ← sq_abs (σ * _ - _)]; gcongr
      --> ⊢ max 0 (rInit * xE j - xInit) ≤ |σ * (rInit * xiAt j v) - xInit|
      exact max_le (abs_nonneg _) (le_trans (by rw [ab hv, abs_of_nonneg x0]; gcongr; exact (xi_mem F hj hv).1) (abs_sub_abs_le_abs_sub _ _))
  obtain ⟨p, a, b⟩ := this 1 (by simp); obtain ⟨p', a', b'⟩ := this (-1) (by simp)
  --> p : ℝ → ℝ;  a : Pol (2 * nTaylor) p
  --> b : ∀ (v : ℝ), |v| ≤ 1 → |rexp (-((1 * (rInit * xiAt j v) - xInit) / √qInit) ^ 2 / 2) - p v| ≤ taylor j * √qInit
  --> p' : ℝ → ℝ;  a' : Pol (2 * nTaylor) p'
  --> b' : ∀ (v : ℝ), |v| ≤ 1 → |rexp (-((-1 * (rInit * xiAt j v) - xInit) / √qInit) ^ 2 / 2) - p' v| ≤ taylor j * √qInit
  refine ⟨fun v => (p v + p' v) / (2 * √qInit) / √(2 * π), ((a.add a').div _).div _, fun v hv => ?_⟩
  --> v : ℝ;  hv : |v| ≤ 1
  --> ⊢ |density (rInit * xiAt j v) - (fun v => (p v + p' v) / (2 * √qInit) / √(2 * π)) v| ≤ taylor j
  have := abs_mul_le' (abs_mul_le' ((abs_add_le _ _).trans (add_le_add (b v hv) (b' v hv))) (abs_of_pos (a := (2 * √qInit)⁻¹) (by positivity)).le)
    ((abs_of_pos (by positivity)).trans_le (inv_le_one_of_one_le₀ one_le_root))
  --> this : |(rexp (-((1 * (rInit * xiAt j v) - xInit) / √qInit) ^ 2 / 2) - p v + (rexp (-((-1 * (rInit * xiAt j v) - xInit) / √qInit) ^ 2 / 2) - p' v)) * (2 * √qInit)⁻¹ * (√(2 * π))⁻¹| ≤ (taylor j * √qInit + taylor j * √qInit) * (2 * √qInit)⁻¹ * 1
  refine le_trans (le_of_eq ?_) (this.trans_eq (by field_simp; /-> ⊢ taylor j * (1 + 1) = taylor j * 2 -/ ring))
  --> ⊢ … = |(rexp (-((1 * (rInit * xiAt j v) - xInit) / √qInit) ^ 2 / 2) - p v + (rexp (-((-1 * (rInit * xiAt j v) - xInit) / √qInit) ^ 2 / 2) - p' v)) * (2 * √qInit)⁻¹ * (√(2 * π))⁻¹|
  simp only [density_eq, pdf, one_mul, neg_one_mul]; congr 1; /-> ⊢ (rexp (-((rInit * xiAt j v - xInit) / √qInit) ^ 2 / 2) / √(2 * π) + rexp (-((-(rInit * xiAt j v) - xInit) / √qInit) ^ 2 / 2) / √(2 * π)) / (2 * √qInit) - … = (rexp (-((rInit * xiAt j v - xInit) / √qInit) ^ 2 / 2) - p v + (rexp (-((-(rInit * xiAt j v) - xInit) / √qInit) ^ 2 / 2) - p' v)) * (2 * √qInit)⁻¹ * (√(2 * π))⁻¹ -/ ring

lemma init_near (h : Sheet 1 0 ρ) : Near (xE nA) eps (sE 0) (Nk 0 (sE 0)) (ρ (sE 0)) (Gs xInit qInit) := by
  intro f B hf
  --> f : ℝ → ℝ;  B : ℝ;  hf : Cl (xE nA) (sE 0) B f
  --> ⊢ |∫ (x : ℝ), f x ∂Gs xInit qInit - ∫ (x : ℝ), ρ (sE 0) x * f x| ≤ eps * B * ((1 + sE 0) / 4000000 + Nk 0 (sE 0))
  rw [show Nk 0 (sE 0) = 0 by simp [Nk]]
  --> ⊢ |∫ (x : ℝ), f x ∂Gs xInit qInit - ∫ (x : ℝ), ρ (sE 0) x * f x| ≤ eps * B * ((1 + sE 0) / 4000000 + 0)
  have s0 := (fSgrid F 0 (K0 F)).1
  --> s0 : 0 < sE 0
  obtain ⟨C, hC⟩ := (smρ F h).bound (sE 0) (sE 0)
  --> C : ℝ;  hC : ∀ s ∈ Set.Icc (sE 0) (sE 0), 0 < sE 0 → ∀ (x : ℝ), |ρ s x| ≤ C
  have d0 (x) : 0 ≤ density x := by unfold density bell; /-> ⊢ 0 ≤ (rexp (-((x - xInit) / √qInit) ^ 2 / 2) / √(2 * π) + rexp (-((-x - xInit) / √qInit) ^ 2 / 2) / √(2 * π)) / (2 * √qInit) -/ positivity
  rw [← ((hi_density F (hf.bm.mom' _).int hf.ev).sub (BM.pair ⟨((smρ F h).cont _).measurable, hC _ (by simp) s0⟩ hf.int)).2]
  --> ⊢ |∫ (x : ℝ), density x * f x - ρ (sE 0) x * f x| ≤ eps * B * ((1 + sE 0) / 4000000 + 0)
  simp only [← sub_mul]
  --> ⊢ |∫ (x : ℝ), (density x - ρ (sE 0) x) * f x| ≤ eps * B * ((1 + sE 0) / 4000000 + 0)
  refine le_trans (b := initError * B) ?_ (by nlinarith [mul_le_mul_of_nonneg_right (fAbove F).1 hf.nonneg, mul_nonneg (fGrid F).1.le hf.nonneg, rr_lt s0])
  --> ⊢ |∫ (x : ℝ), (density x - ρ (sE 0) x) * f x| ≤ initError * B
  rw [initError, ← one_mul (_ / rInit)]
  --> ⊢ … ≤ (∑ j ∈ range nJ, (taylor j + √(2 * ∑ i ∈ range nInit, (|initDensity j i - rInit * initial 2 j i| + taylor j) ^ 2)) * weight j + 1 * (rexp ((xE nA ^ 2 - xE nJ ^ 2) / 2) / rInit)) * B
  refine pair_le F hf (by simp [density_even, h.even]) density_even (fun j hj v hv => ?_)
    (by simpa using hi_density F (integrable_const 1) (by simp)) d0 fun x hx => by simp [farρ F h _ x hx, abs_of_nonneg (d0 x)]
  --> j : ℕ;  hj : j < nJ;  v : ℝ;  hv : |v| ≤ 1
  --> ⊢ |density (rr (sE 0) * xiAt j v) - ρ (sE 0) (rr (sE 0) * xiAt j v)| ≤ taylor j + …
  obtain ⟨p, a, b⟩ := density_poly F hj
  --> p : ℝ → ℝ;  a : Pol (2 * nTaylor) p
  --> b : ∀ (v : ℝ), |v| ≤ 1 → |density (rInit * xiAt j v) - p v| ≤ taylor j
  have D := (fInit F).2.2 j hj
  --> D : 2 * nTaylor + dn 0 j < nInit ∧ dn 1 j + 2 * dn 0 j < nInit
  rw [(h.at hj hv _).1, us_left F (K0 F)]
  --> ⊢ |density (rr (sE 0) * xiAt j v) - rr (sE 0) * pl (4 * 1) 0 j (-1) v| ≤ …
  refine (abs_sub_le _ _ _).trans (add_le_add (b v hv) (abs_le_sqrt ?_))
  --> ⊢ (p v - rr (sE 0) * pl (4 * 1) 0 j (-1) v) ^ 2 ≤ 2 * …
  refine ((Pol.sub (n := nInit - 1) a.up ((pl_v 4 0 j (-1)).cmul rInit).up).sq_le (N := nInit) (by omega) hv).trans ?_
  --> ⊢ 2 * ∑ i ∈ range nInit, (p (nd nInit i) - rInit * pl 4 0 j (-1) (nd nInit i)) ^ 2 ≤ …
  gcongr 2 with i
  --> i : ℕ;  a✝ : i ∈ range nInit
  --> ⊢ (p (nd nInit i) - rInit * pl 4 0 j (-1) (nd nInit i)) ^ 2 ≤ (|initDensity j i - rInit * initial 2 j i| + taylor j) ^ 2
  simp only [initDensity, cheb0 F, TC1, initial_eq F]
  --> ⊢ … ≤ (|density (rInit * xiAt j (nd nInit i)) - rInit * pl (2 * 2) 0 j (-1) (nd nInit i)| + taylor j) ^ 2
  refine sq_le' ((abs_sub_le _ (density (rInit * xiAt j (nd nInit i))) _).trans ?_)
  --> ⊢ |p (nd nInit i) - …| + |density (rInit * xiAt j (nd nInit i)) - rInit * pl 4 0 j (-1) (nd nInit i)| ≤ |density (rInit * xiAt j (nd nInit i)) - …| + taylor j
  rw [abs_sub_comm, add_comm]; /-> ⊢ … + |… - p (nd nInit i)| ≤ |density (rInit * xiAt j (nd nInit i)) - …| + taylor j -/ exact add_le_add le_rfl (b _ (abs_cos_le_one _))

lemma init_value (h : Sheet 0 0 Φ) (h' : Sheet 1 0 ρ) : |∫ x, Φ (sE 0) x ∂Gs xInit qInit - initValue| ≤ initSlop := by
  have S := slab F (K0 F) h h'; have s := sqrt_pos.2 (q_pos F); have r : 0 < rInit := rr_pos _
  --> S : Slab (xE nA) eps (rate 0) (Nk 0) Φ ρ (γk 0) (Γk 0) (Jk 0) (Jk' 0) (sE 0) (sE (0 + 1))
  --> s : 0 < √qInit
  have hs : sE 0 ∈ Set.Icc (sE 0) (sE (0 + 1)) := ⟨le_rfl, S.le⟩
  have a : ∫ x, |x| ∂Gs xInit qInit = 2 * √qInit * bell (xInit / √qInit) + xInit * erf (xInit / √qInit / √2) := by
    rw [← int_comp (Gs_mp xInit (q_pos F).le) (by fun_prop)]
    --> ⊢ ∫ (x : ℝ), |xInit + √qInit * x| ∂G1 = 2 * √qInit * bell (xInit / √qInit) + xInit * erf (xInit / √qInit / √2)
    have this (g : ℝ) : |xInit + √qInit * g| = √qInit * |xInit / √qInit + g| := by
      rw [show xInit + √qInit * g = √qInit * (xInit / √qInit + g) by field_simp, abs_mul, abs_of_pos s]
    simp only [this, integral_const_mul, mean_abs, show bell = pdf from rfl]; /-> ⊢ √qInit * (2 * pdf (xInit / √qInit) + xInit / √qInit * erf (xInit / √qInit / √2)) = 2 * √qInit * pdf (xInit / √qInit) + xInit * erf (xInit / √qInit / √2) -/ field_simp
  have i := (hi _ _ ((S.lipΦ hs).mom (Gs_mom xInit qInit))).sub ⟨(Gs_mom xInit qInit).abs.int, a⟩
  --> i : HI (Gs xInit qInit) (fun x => Φ (sE 0) x - |x|) (∫ (x : ℝ), Φ (sE 0) x ∂Gs xInit qInit - (2 * √qInit * bell (xInit / √qInit) + xInit * erf (xInit / √qInit / √2)))
  have e := (hi_density F i.1 (by simp [h.even])).2.trans i.2
  --> e : ∫ (x : ℝ), density x * (Φ (sE 0) x - |x|) = ∫ (x : ℝ), Φ (sE 0) x ∂Gs xInit qInit - (2 * √qInit * bell (xInit / √qInit) + xInit * erf (xInit / √qInit / √2))
  have cΦ := S.sΦ.cont (sE 0)
  --> cΦ : Continuous (Φ (sE 0))
  rw [int_panels F (sE 0) (by fun_prop) (by simp [h.even, density_even]) fun x hx => by
    --> x : ℝ;  hx : xE nJ * rr (sE 0) < x  ⊢ density x * (Φ (sE 0) x - |x|) = 0
    simp [((S.now _ hs).out x (((mul_le_mul_of_nonneg_right (xE_le F (nA_lt F).le le_rfl) (rr_pos _).le).trans_lt hx).trans_le (le_abs_self x))).1]] at e
  --> e : 2 * rr (sE 0) * ∑ j ∈ range nJ, hw j * ∫ (v : ℝ) in -1..1, density (rr (sE 0) * xiAt j v) * (Φ (sE 0) (rr (sE 0) * xiAt j v) - |rr (sE 0) * xiAt j v|) = …
  rw [initValue, ← sub_sub, ← e, initSlop, mul_sum, mul_sum, mul_sum, ← sum_sub_distrib, show rr (sE 0) = rInit from rfl]
  --> ⊢ |∑ x ∈ range nJ, (2 * rInit * (hw x * ∫ (v : ℝ) in -1..1, density (rInit * xiAt x v) * (Φ (sE 0) (rInit * xiAt x v) - |rInit * xiAt x v|)) - 2 * rInit ^ 2 * (hw x * ∑ i ∈ range nInit, fejer 0 i * (initDensity x i * (initial 0 x i - xiAt x (cheb 0 1 i)))))| ≤ ∑ i ∈ range nJ, 2 * rInit ^ 2 * (hw i * (taylor i * 400 * (2 + ∑ i ∈ range nInit, |fejer 0 i|)))
  refine (abs_sum_le_sum_abs _ _).trans (sum_le_sum fun j hj => ?_)
  --> j : ℕ;  hj : j ∈ range nJ
  --> ⊢ |2 * rInit * (hw j * ∫ (v : ℝ) in -1..1, density (rInit * xiAt j v) * (Φ (sE 0) (rInit * xiAt j v) - |rInit * xiAt j v|)) - 2 * rInit ^ 2 * (hw j * ∑ i ∈ range nInit, fejer 0 i * (initDensity j i * (initial 0 j i - xiAt j (cheb 0 1 i))))| ≤ 2 * rInit ^ 2 * (hw j * (taylor j * 400 * …))
  rw [mem_range] at hj
  --> hj : j < nJ
  obtain ⟨p, pp, b⟩ := density_poly F hj
  --> p : ℝ → ℝ;  pp : Pol (2 * nTaylor) p
  --> b : ∀ (v : ℝ), |v| ≤ 1 → |density (rInit * xiAt j v) - p v| ≤ taylor j
  have D := (fInit F).2.2 j hj; have D' := fDimX F j hj; have w := hw_pos F hj
  --> D : 2 * nTaylor + dn 0 j < nInit ∧ dn 1 j + 2 * dn 0 j < nInit
  --> D' : 0 < dn 0 j ∧ 2 * dn 2 j < mX j * 128 ∧ dn 1 j + 2 * dn 0 j < mX j * 128;  w : 0 < hw j
  let Δ (v) := pl 0 0 j (-1) v - xiAt j v
  have pΔ : Pol (dn 0 j) Δ := (pl_v 0 0 j _).sub (xi_v j).up
  have eΔ {v} (hv : |v| ≤ 1) : Φ (sE 0) (rInit * xiAt j v) - |rInit * xiAt j v| = rInit * Δ v := by
    rw [abs_of_nonneg (mul_nonneg r.le ((xE_nonneg F hj.le).trans (xi_mem F hj hv).1)), mul_sub, ← us_left F (K0 F)]
    --> ⊢ Φ (sE 0) (rInit * xiAt j v) - rInit * xiAt j v = rInit * pl 0 0 j (us 0 (sE 0)) v - rInit * xiAt j v
    exact congrArg (· - _) (h.at hj hv _).1
  have bΔ {v} (hv : |v| ≤ 1) : |density (rInit * xiAt j v) * Δ v - p v * Δ v| ≤ taylor j * 400 := by
    have := S.near_abs hs (rInit * xiAt j v)
    --> this : |Φ (sE 0) (rInit * xiAt j v) - |rInit * xiAt j v|| ≤ 400 * rr (sE 0)
    rw [eΔ hv, abs_mul, abs_of_pos r, mul_comm] at this
    --> this : |Δ v| * rInit ≤ 400 * rr (sE 0)
    rw [← sub_mul]; /-> ⊢ |(density (rInit * xiAt j v) - p v) * Δ v| ≤ taylor j * 400 -/ exact abs_mul_le' (b v hv) (le_of_mul_le_mul_right this r)
  have k1 := intervalIntegral.norm_integral_le_of_norm_le_const (a := -1) (b := 1) (f := fun v => density (rInit * xiAt j v) * Δ v - p v * Δ v)
    fun v hv => bΔ (by simp at hv; /-> v : ℝ;  hv : -1 < v ∧ v ≤ 1  ⊢ |v| ≤ 1 -/ grind)
  --> k1 : ‖∫ (x : ℝ) in -1..1, density (rInit * xiAt j x) * Δ x - p x * Δ x‖ ≤ taylor j * 400 * |1 - -1|
  have := pp.cont; have := pΔ.cont; have := (xi_v j).cont
  --> this✝¹ : Continuous p;  this✝ : Continuous Δ;  this : Continuous (xiAt j)
  rw [intervalIntegral.integral_sub (Continuous.intervalIntegrable (by fun_prop) _ _) (Continuous.intervalIntegrable (by fun_prop) _ _), (pp.mul pΔ).quad D.1] at k1
  --> k1 : ‖(∫ (x : ℝ) in -1..1, density (rInit * xiAt j x) * Δ x) - ∑ i ∈ range nInit, fw nInit i * (p (nd nInit i) * Δ (nd nInit i))‖ ≤ taylor j * 400 * |1 - -1|
  have k2 := (abs_sum_le_sum_abs _ (range nInit)).trans (sum_le_sum fun i _ => abs_mul_le' (le_refl |fw nInit i|) (bΔ (v := nd nInit i) (abs_cos_le_one _)))
  --> k2 : |∑ i ∈ range nInit, fw nInit i * (density (rInit * xiAt j (nd nInit i)) * Δ (nd nInit i) - p (nd nInit i) * Δ (nd nInit i))| ≤ ∑ i ∈ range nInit, |fw nInit i| * (taylor j * 400)
  simp only [mul_sub (fw _ _), sum_sub_distrib, ← sum_mul] at k2
  --> k2 : |∑ x ∈ range nInit, fw nInit x * (density (rInit * xiAt j (nd nInit x)) * Δ (nd nInit x)) - ∑ x ∈ range nInit, fw nInit x * (p (nd nInit x) * Δ (nd nInit x))| ≤ (∑ i ∈ range nInit, |fw nInit i|) * (taylor j * 400)
  rw [intervalIntegral.integral_congr (g := fun v => rInit * (density (rInit * xiAt j v) * Δ v)) fun v hv => by
    --> v : ℝ;  hv : v ∈ Set.uIcc (-1) 1  ⊢ … = (fun v => rInit * (density (rInit * xiAt j v) * Δ v)) v
    simp only [eΔ (v := v) (by simpa [abs_le] using hv)]; ring, intervalIntegral.integral_const_mul]
  --> ⊢ |2 * rInit * (hw j * (rInit * ∫ (x : ℝ) in -1..1, density (rInit * xiAt j x) * Δ x)) - …| ≤ …
  simp +contextual only [fejer0, initDensity, cheb0 F, TC1, initial_eq F]
  --> ⊢ |… - 2 * rInit ^ 2 * (hw j * ∑ x ∈ range nInit, fw nInit x * (density (rInit * xiAt j (nd nInit x)) * (pl (0 * 0) 0 j (-1) (nd nInit x) - xiAt j (nd nInit x))))| ≤ 2 * rInit ^ 2 * (hw j * (taylor j * 400 * (2 + ∑ x ∈ range nInit, |fw nInit x|)))
  refine le_trans (le_of_eq ?_) ((abs_mul_le' (abs_of_pos (a := 2 * rInit ^ 2 * hw j) (by positivity)).le
    ((abs_add_le _ _).trans (add_le_add k1 ((abs_sub_comm _ _).trans_le k2)))).trans_eq (by norm_num; /-> ⊢ 2 * rInit ^ 2 * hw j * (taylor j * 400 * 2 + (∑ i ∈ range nInit, |fw nInit i|) * (taylor j * 400)) = 2 * rInit ^ 2 * (hw j * (taylor j * 400 * (2 + ∑ i ∈ range nInit, |fw nInit i|))) -/ ring))
  --> ⊢ … = |2 * rInit ^ 2 * hw j * ((∫ (x : ℝ) in -1..1, density (rInit * xiAt j x) * Δ x) - ∑ i ∈ range nInit, fw nInit i * (p (nd nInit i) * Δ (nd nInit i)) + (∑ x ∈ range nInit, fw nInit x * (p (nd nInit x) * Δ (nd nInit x)) - ∑ x ∈ range nInit, fw nInit x * (density (rInit * xiAt j (nd nInit x)) * Δ (nd nInit x))))|
  congr 1; simp only [Δ]; ring

lemma init_overlap (h : Sheet 0 0 Φ) (h' : Sheet 1 0 ρ) :
    (∫ x, ρ (sE 0) x * (1 - Dx Φ (sE 0) x ^ 2)) - rr (sE 0) ^ 2 = initOverlap := by
  have := (smρ F h').cont (sE 0); have := (smΦ F (K0 F) h).dx.cont (sE 0)
  --> this✝ : Continuous (ρ (sE 0));  this : Continuous (Dx Φ (sE 0))
  rw [int_panels F (sE 0) (by fun_prop) (by simp [h.even, h'.even]) fun x hx => by simp [farρ F h' _ x hx], initOverlap,
    show rInit = rr (sE 0) from rfl, sub_left_inj, mul_sum, mul_sum, mul_sum]
  --> ⊢ ∑ i ∈ range nJ, 2 * rr (sE 0) * (hw i * ∫ (v : ℝ) in -1..1, ρ (sE 0) (rr (sE 0) * xiAt i v) * (1 - Dx Φ (sE 0) (rr (sE 0) * xiAt i v) ^ 2)) = ∑ i ∈ range nJ, rr (sE 0) ^ 2 * (2 * (hw i * ∑ i_1 ∈ range nInit, fejer 0 i_1 * (initial 2 i i_1 * (1 - (initial 1 i i_1 / hw i) ^ 2))))
  refine sum_congr rfl fun j hj => ?_
  --> j : ℕ;  hj : j ∈ range nJ
  --> ⊢ 2 * rr (sE 0) * (hw j * ∫ (v : ℝ) in -1..1, ρ (sE 0) (rr (sE 0) * xiAt j v) * (1 - Dx Φ (sE 0) (rr (sE 0) * xiAt j v) ^ 2)) = rr (sE 0) ^ 2 * (2 * (hw j * ∑ i ∈ range nInit, fejer 0 i * (initial 2 j i * (1 - (initial 1 j i / hw j) ^ 2))))
  rw [mem_range] at hj
  --> hj : j < nJ
  simp +contextual only [fejer0, initial_eq F, Nat.reduceMul]
  --> ⊢ … = rr (sE 0) ^ 2 * (2 * (hw j * ∑ x ∈ range nInit, fw nInit x * (pl 4 0 j (-1) (nd nInit x) * (1 - (pl 1 0 j (-1) (nd nInit x) / hw j) ^ 2))))
  rw [← ((pl_v 4 0 j _).mul ((Pol.const 1).sub (((pl_v 1 0 j _).div _).pow 2))).quad (by have := (fInit F).2.2 j hj; simp only [Nat.reduceDiv]; /-> this : 2 * nTaylor + dn 0 j < nInit ∧ dn 1 j + 2 * dn 0 j < nInit  ⊢ dn 1 j + dn 0 j * 2 < nInit -/ omega),
    intervalIntegral.integral_congr (g := fun v => rr (sE 0) * (pl 4 0 j (-1) v * (1 - (pl 1 0 j (-1) v / hw j) ^ 2))) fun v hv => by
      --> v : ℝ;  hv : v ∈ Set.uIcc (-1) 1
      --> ⊢ … = (fun v => rr (sE 0) * (pl 4 0 j (-1) v * (1 - (pl 1 0 j (-1) v / hw j) ^ 2))) v
      have hv : |v| ≤ 1 := by simpa [abs_le] using hv
      simp only [h'.at hj hv, h.at hj hv, us_left F (K0 F)]; ring, intervalIntegral.integral_const_mul]; /-> ⊢ 2 * rr (sE 0) * (hw j * (rr (sE 0) * ∫ (x : ℝ) in -1..1, pl 4 0 j (-1) x * (1 - (pl 1 0 j (-1) x / hw j) ^ 2))) = rr (sE 0) ^ 2 * (2 * (hw j * ∫ (x : ℝ) in -1..1, pl 4 0 j (-1) x * (1 - (pl 1 0 j (-1) x / hw j) ^ 2))) -/ ring

lemma joined_eq {g k : ℕ} (hk : k + 1 < nK) (hg : g < 2) (h : Sheet g k Φ) (h' : Sheet g (k + 1) ρ)
    (out : ∀ x, xE nJ * rr (sE (k + 1)) < x → Φ (sE (k + 1)) x = ρ (sE (k + 1)) x) : Φ (sE (k + 1)) = ρ (sE (k + 1)) := by
  refine funext (by_panels F _ (by simp [h.even, h'.even]) (fun j hj v hv => ?_) out)
  --> j : ℕ;  hj : j < nJ;  v : ℝ;  hv : |v| ≤ 1
  --> ⊢ Φ (sE (k + 1)) (rr (sE (k + 1)) * xiAt j v) = ρ (sE (k + 1)) (rr (sE (k + 1)) * xiAt j v)
  rw [(h.at hj hv _).1, (h'.at hj hv _).1, us_left F hk, us_right F (by omega)]
  --> ⊢ rr (sE (k + 1)) * pl (4 * g) k j 1 v = rr (sE (k + 1)) * pl (4 * g) (k + 1) j (-1) v
  refine congrArg _ (ch_congr (fun b hb => ?_) _)
  --> b : ℕ;  hb : b < dn (4 * g / 4) j  ⊢ pu (4 * g) k j 1 b = pu (4 * g) (k + 1) j (-1) b
  rw [pu_end, pu_start]; /-> ⊢ atEnd (4 * g) k j b = atStart (4 * g) (k + 1) j b -/ exact (fJoinT F k (by omega) g (by omega) j hj b (by simpa using hb)).resolve_left (by omega)

lemma all_slabs (n k : ℕ) (hn : nK = k + n + 1) (h : Sheet 0 k Φ) (h' : Sheet 1 k ρ) :
    InvU (xE nA) eps (sE k) (Φ (sE k)) (ρ (sE k)) (γk k (sE k)) (Jk k (sE k)) (Nk k (sE k)) ∧
    InvL (xE nA) eps (sE k) (Φ (sE k)) (Dx Φ (sE k)) (ρ (sE k)) (Γk k (sE k)) (Jk k (sE k)) (Nk k (sE k)) := by
  have J0 := Nat.zero_lt_of_lt (nA_lt F)
  --> J0 : 0 < nJ
  induction n generalizing k Φ ρ with
  | zero =>
    --> hn : nK = k + 0 + 1
    have hk : k < nK := by omega
    have S := slab F hk h h'
    --> S : Slab (xE nA) eps (rate k) (Nk k) Φ ρ (γk k) (Γk k) (Jk k) (Jk' k) (sE k) (sE (k + 1))
    obtain ⟨a, b⟩ := fEndS F; have c := fEndP F
    --> a : rexp (-sE nK) ≤ eps ^ 2 / 20000;  b : |atEnd 16 (nK - 1) 0 0| ≤ 1
    --> c : ∀ j < nJ, ∀ b < dn 1 j, atEnd 4 (nK - 1) j b = 0
    simp only [hn, add_zero, Nat.add_sub_cancel] at a b c
    --> a : rexp (-sE (k + 1)) ≤ eps ^ 2 / 20000;  b : |atEnd 16 k 0 0| ≤ 1
    --> c : ∀ j < nJ, ∀ b < dn 1 j, atEnd 4 k j b = 0
    refine (S.finish a ?_ ?_).imp S.upper S.lower
    --> ⊢ |Jk k (sE (k + 1))| ≤ eps ^ 2
    · rw [Jk, us_right F hk, pu_end]
      --> ⊢ |rr (sE (k + 1)) ^ 3 * atEnd 16 k 0 0| ≤ eps ^ 2
      refine (abs_mul_le' ((abs_of_pos (pow_pos (rr_pos _) 3)).trans_le
        ((pow_le_of_le_one (rr_pos _).le (rr_lt (S.pos.trans_le S.le)).le three_ne_zero).trans a)) b).trans (by linarith [sq_nonneg eps])
    --> ⊢ ∀ (x : ℝ), ρ (sE (k + 1)) x = 0
    · refine by_panels F _ (by simp [h'.even]) (fun j hj v hv => ?_) fun x hx => (farρ F h' _ x hx).1
      --> j : ℕ;  hj : j < nJ;  v : ℝ;  hv : |v| ≤ 1  ⊢ ρ (sE (k + 1)) (rr (sE (k + 1)) * xiAt j v) = 0
      rw [(h'.at hj hv _).1, us_right F hk, pl, ch]
      --> ⊢ rr (sE (k + 1)) * ∑ b ∈ range (dn (4 * 1 / 4) j), pu (4 * 1) k j 1 b * TC b v = 0
      exact mul_eq_zero_of_right _ (Finset.sum_eq_zero (M := ℝ) fun b hb => by simp [pu_end, c j hj b (mem_range.1 hb)])
  | succ n ih =>
    --> ih : ∀ {Φ ρ : ℝ → ℝ → ℝ} (k : ℕ), nK = k + n + 1 → Sheet 0 k Φ → Sheet 1 k ρ → InvU (xE nA) eps (sE k) (Φ (sE k)) (ρ (sE k)) (γk k (sE k)) (Jk k (sE k)) (Nk k (sE k)) ∧ InvL (xE nA) eps (sE k) (Φ (sE k)) (Dx Φ (sE k)) (ρ (sE k)) (Γk k (sE k)) (Jk k (sE k)) (Nk k (sE k))
    --> hn : nK = k + (n + 1) + 1
    have hk : k < nK := by omega
    have hk' : k + 1 < nK := by omega
    obtain ⟨Φ', g⟩ := sheet F hk' 0 (by omega); obtain ⟨ρ', g'⟩ := sheet F hk' 1 (by omega)
    --> Φ' : ℝ → ℝ → ℝ;  g : Sheet 0 (k + 1) Φ';  ρ' : ℝ → ℝ → ℝ;  g' : Sheet 1 (k + 1) ρ'
    have S := slab F hk h h'; have S' := slab F hk' g g'
    --> S : Slab (xE nA) eps (rate k) (Nk k) Φ ρ (γk k) (Γk k) (Jk k) (Jk' k) (sE k) (sE (k + 1))
    --> S' : Slab (xE nA) eps (rate (k + 1)) (Nk (k + 1)) Φ' ρ' (γk (k + 1)) (Γk (k + 1)) (Jk (k + 1)) (Jk' (k + 1)) (sE (k + 1)) (sE (k + 1 + 1))
    obtain ⟨U, L⟩ := ih (k + 1) (by omega) g g'
    --> U : InvU (xE nA) eps (sE (k + 1)) (Φ' (sE (k + 1))) (ρ' (sE (k + 1))) (γk (k + 1) (sE (k + 1))) (Jk (k + 1) (sE (k + 1))) (Nk (k + 1) (sE (k + 1)))
    --> L : InvL (xE nA) eps (sE (k + 1)) (Φ' (sE (k + 1))) (Dx Φ' (sE (k + 1))) (ρ' (sE (k + 1))) (Γk (k + 1) (sE (k + 1))) (Jk (k + 1) (sE (k + 1))) (Nk (k + 1) (sE (k + 1)))
    have e0 := joined_eq F hk' (by omega) h g fun x hx => by
      --> x : ℝ;  hx : xE nJ * rr (sE (k + 1)) < x  ⊢ Φ (sE (k + 1)) x = Φ' (sE (k + 1)) x
      have := (mul_le_mul_of_nonneg_right (xE_le F (nA_lt F).le le_rfl) (rr_pos _).le).trans_lt hx
      --> this : xE nA * rr (sE (k + 1)) < x
      rw [(farΦ F hk h _ x this).1, (farΦ F hk' g _ x this).1]
    --> e0 : Φ (sE (k + 1)) = Φ' (sE (k + 1))
    have e1 := joined_eq F hk' (by omega) h' g' fun x hx => by rw [(farρ F h' _ x hx).1, (farρ F g' _ x hx).1]
    --> e1 : ρ (sE (k + 1)) = ρ' (sE (k + 1))
    have e2 : Dx Φ (sE (k + 1)) = Dx Φ' (sE (k + 1)) := funext fun x => (S.sΦ.hx _ x).unique (e0 ▸ S'.sΦ.hx _ x)
    have e (g) (a : 2 < g) (b : g < 5) : pu (4 * g) k 0 1 0 = pu (4 * g) (k + 1) 0 (-1) 0 := by
      by_cases! c : dn g 0 ≤ 0
      --> c : dn g 0 ≤ 0
      · rw [pu_zero (by simpa using c), pu_zero (by simpa using c)]
      --> c : 0 < dn g 0
      rw [pu_end, pu_start]; /-> ⊢ atEnd (4 * g) k 0 0 = atStart (4 * g) (k + 1) 0 0 -/ exact (fJoinT F k (by omega) g b 0 J0 0 c).resolve_left (by omega)
    have e3 := e 3 (by omega) (by omega); have e4 := e 4 (by omega) (by omega)
    --> e3 : pu (4 * 3) k 0 1 0 = pu (4 * 3) (k + 1) 0 (-1) 0
    --> e4 : pu (4 * 4) k 0 1 0 = pu (4 * 4) (k + 1) 0 (-1) 0
    simp only [Nat.reduceMul] at e3 e4
    --> e3 : pu 12 k 0 1 0 = pu 12 (k + 1) 0 (-1) 0;  e4 : pu 16 k 0 1 0 = pu 16 (k + 1) 0 (-1) 0
    have eΓ : Γk k (sE (k + 1)) = Γk (k + 1) (sE (k + 1)) := by simp only [Γk, us_left F hk', us_right F hk, e3]
    have eJ : Jk k (sE (k + 1)) = Jk (k + 1) (sE (k + 1)) := by simp only [Jk, us_left F hk', us_right F hk, e4]
    have eN : Nk k (sE (k + 1)) = Nk (k + 1) (sE (k + 1)) := by simp [Nk, sum_range_succ]
    refine ⟨S.upper ?_, S.lower (by rwa [e0, e1, e2, eΓ, eJ, eN])⟩
    --> ⊢ InvU (xE nA) eps (sE (k + 1)) (Φ (sE (k + 1))) (ρ (sE (k + 1))) (γk k (sE (k + 1))) (Jk k (sE (k + 1))) (Nk k (sE (k + 1)))
    rw [e0, e1, eJ, eN]
    --> ⊢ InvU (xE nA) eps (sE (k + 1)) (Φ' (sE (k + 1))) (ρ' (sE (k + 1))) (γk k (sE (k + 1))) (Jk (k + 1) (sE (k + 1))) (Nk (k + 1) (sE (k + 1)))
    refine U.lower (S.now _ ⟨S.le, le_rfl⟩).γ0 ?_ (S'.now _ ⟨le_rfl, S'.le⟩).γ1 S.e1
    --> ⊢ γk k (sE (k + 1)) ≤ γk (k + 1) (sE (k + 1))
    simp only [γk, us_left F hk', us_right F hk, gg, e3, div_le_div_iff_of_pos_right (rr_pos _)]
    --> ⊢ (pu 12 (k + 1) 0 (-1) 0 - pu 15 k 0 1 0 / hs k) / 2 ≤ (pu 12 (k + 1) 0 (-1) 0 - pu 15 (k + 1) 0 (-1) 0 / hs (k + 1)) / 2
    rw [pu_end, pu_start 15]; /-> ⊢ (pu 12 (k + 1) 0 (-1) 0 - atEnd 15 k 0 0 / hs k) / 2 ≤ (pu 12 (k + 1) 0 (-1) 0 - atStart 15 (k + 1) 0 0 / hs (k + 1)) / 2 -/ linarith [fJump F k (by omega)]

theorem conclusion (hf : field = hField) : Claim (-aboveP) ∧ (twoSided ≠ 0 → ¬Claim (-belowP)) := by
  obtain ⟨Φ, h⟩ := sheet F (K0 F) 0 (by omega); obtain ⟨ρ, h'⟩ := sheet F (K0 F) 1 (by omega)
  --> Φ : ℝ → ℝ → ℝ;  h : Sheet 0 0 Φ;  ρ : ℝ → ℝ → ℝ;  h' : Sheet 1 0 ρ
  have S := slab F (K0 F) h h'
  --> S : Slab (xE nA) eps (rate 0) (Nk 0) Φ ρ (γk 0) (Γk 0) (Jk 0) (Jk' 0) (sE 0) (sE (0 + 1))
  obtain ⟨U, L⟩ := all_slabs F (nK - 1) 0 (by have := K0 F; omega) h h'
  --> U : InvU (xE nA) eps (sE 0) (Φ (sE 0)) (ρ (sE 0)) (γk 0 (sE 0)) (Jk 0 (sE 0)) (Nk 0 (sE 0))
  --> L : InvL (xE nA) eps (sE 0) (Φ (sE 0)) (Dx Φ (sE 0)) (ρ (sE 0)) (Γk 0 (sE 0)) (Jk 0 (sE 0)) (Nk 0 (sE 0))
  have N := init_near F h'; have V := abs_le.1 (init_value F h h')
  --> N : Near (xE nA) eps (sE 0) (Nk 0 (sE 0)) (ρ (sE 0)) (Gs xInit qInit)
  --> V : -initSlop ≤ ∫ (x : ℝ), Φ (sE 0) x ∂Gs xInit qInit - initValue ∧ ∫ (x : ℝ), Φ (sE 0) x ∂Gs xInit qInit - initValue ≤ initSlop
  have eP : parisi = initValue + Jk 0 (sE 0) := by rw [Jk, us_left F (K0 F), pu_start]; /-> ⊢ parisi = initValue + rr (sE 0) ^ 3 * atStart 16 0 0 0 -/ rfl
  obtain ⟨f0, f1, _⟩ := fInit F
  --> f0 : 0 ≤ hField;  f1 : 0 ≤ hShift
  --> right✝ : ∀ j < nJ, 2 * nTaylor + dn 0 j < nInit ∧ dn 1 j + 2 * dn 0 j < nInit
  simp only [Claim, gs_eq, hf, mul_neg, neg_le_neg_iff]
  --> ⊢ (∀ᶠ (N : ℕ) in atTop, gs hField N ≤ ↑N * aboveP) ∧ (twoSided ≠ 0 → ¬∀ᶠ (N : ℕ) in atTop, gs hField N ≤ ↑N * belowP)
  refine ⟨S.startU U N (by rw [abs_of_nonneg f0, xInit]; /-> ⊢ hField ≤ hField + hShift -/ linarith)
    (show ∫ x, Φ (sE 0) x ∂Gs xInit qInit + _ + _ < _ by linarith [V.2, (fAbove F).2]), fun t C => ?_⟩
  --> t : twoSided ≠ 0;  C : ∀ᶠ (N : ℕ) in atTop, gs hField N ≤ ↑N * belowP  ⊢ False
  obtain ⟨a1, a2, a3, a4, a5, a6, a7, a8, a9, a10⟩ := (fBelow F).resolve_left t
  --> a1 : |initOverlap| ≤ eps / 10;  a2 : 12 * drift ≤ tRamp;  a3 : tRamp ≤ qInit
  --> a4 : -1024 ≤ log (drift ^ 2);  a5 : drift ≤ rInit * atStart 12 0 0 0
  --> a6 : rInit * xiAt 0 (cheb 0 1 iMean) ≤ xInit;  a7 : 0 ≤ bMean;  a8 : √qInit * bMean ≤ xInit
  --> a9 : √(2 * tRamp) + eps + xInit / rInit / 10 ^ 8 ≤ bMean * bell bMean * initMean
  --> a10 : belowP < parisi - initSlop - drift ^ 2 * (810 + (rInit * atStart 12 0 0 0 + drift) * (1030 + 16 / tRamp)) - hShift * (eps + 2 / rInit * xInit)
  have J0 := Nat.zero_lt_of_lt (nA_lt F)
  --> J0 : 0 < nJ
  have hv : |nd nInit iMean| ≤ 1 := abs_cos_le_one _
  rw [cheb0 F, TC1] at a6
  --> a6 : rInit * xiAt 0 (nd nInit iMean) ≤ xInit
  obtain ⟨n, a, b⟩ := (C.and (S.startL (P := belowP) (x1 := hField) (q := qInit) (ε := drift) L rfl N (init_overlap F h h' ▸ a1) le_rfl a2 a3 a4
    (by rwa [Γk, us_left F (K0 F), pu_start]) (mul_nonneg (rr_pos (sE 0)).le ((xE_nonneg F J0.le).trans (xi_mem F J0 hv).1)) a6 a7 a8
    (by rw [(h.at J0 hv _).2.1, us_left F (K0 F)]; /-> ⊢ √(2 * tRamp) + eps + xInit / rr (sE 0) / 10 ^ 8 ≤ bMean * pdf bMean * (pl (4 * 0 + 1) 0 0 (-1) (nd nInit iMean) / hw 0) -/ rwa [initMean, initial_eq F] at a9)
    (by rw [show |hField - xInit| = hShift by simpa [xInit] using f1, Γk, us_left F (K0 F), pu_start, show rr (sE 0) = rInit from rfl]; linarith [V.1]))).exists
  --> n : ℕ;  a : gs hField n ≤ ↑n * belowP;  b : ↑n * belowP < gs hField n
  linarith

end SK
end

lemma field_eq : field = Numerics.hField := by norm_num [field, Numerics.hField]

theorem main : Facts → Claim (-0.80541681426032864158943739792289580868022882674473933821091441423279991431932230645713989926475251491773751779505188079972555156589279443044631184752017114654837789655612924854308083941188493017904867335209545784887355185753465935293633755642925609057692682766329527648010687628635885908399213629841297984464610591085376410960700708378593) ∧ ¬Claim (-0.80541681426032864158943739792289580868022882674473933821091441423279991431932230645713989926475251491773751779505188079972555156589279443044631184752017114654837789655612924854308083941188493017904867335209545784887355185753465935293633755642925609057692682766329527648010687628635885908399213629841297984464610591085376410960700708082884) :=
  fun F => (SK.conclusion F field_eq).imp id fun h => h Nat.one_ne_zero
```
